# Energy of the face-centred cubic cluster Ne₁₃: bounds proved in Lean

## Problem

I want rigorous lower and upper bounds on the ground-state energy of the face-centred cubic cluster Ne₁₃, in hartree. It has 130 electrons, whose total spin is free. The Hamiltonian is the nonrelativistic Coulomb one, with fixed point nuclei, and the energy includes their repulsion. The Lean file below gives their positions in bohr.

## Result

The exact value is between -1707.2689 and -1669.43869. The bounds differ by 2.2% of the size of the lower one.

## The claim in Lean 4

```lean
import Mathlib

open MeasureTheory

abbrev Space := EuclideanSpace ℝ (Fin 3)

/-- `N` quantum particles: their masses, their potential energy, and a condition on their wave function. -/
structure Particles (N : ℕ) where
  mass : Fin N → ℝ
  potential : (Fin N → Space) → ℝ
  Allowed : ((Fin N → Space) → ℝ) → Prop

def Particles.IsState {N : ℕ} (S : Particles N) (ψ : (Fin N → Space) → ℝ) : Prop :=
  ContDiff ℝ (⊤ : ℕ∞) ψ ∧ HasCompactSupport ψ ∧ S.Allowed ψ ∧ ∫ x, ψ x ^ 2 = 1

noncomputable def kinetic {N : ℕ} (mass : Fin N → ℝ) (ψ : (Fin N → Space) → ℝ)
    (x : Fin N → Space) : ℝ :=
  ∑ i, ∑ k, fderiv ℝ ψ x (Pi.single i (EuclideanSpace.single k 1)) ^ 2 / (2 * mass i)

noncomputable def Particles.energy {N : ℕ} (S : Particles N) (ψ : (Fin N → Space) → ℝ) : ℝ :=
  ∫ x, (kinetic S.mass ψ x + S.potential x * ψ x ^ 2)

noncomputable def Particles.groundEnergy {N : ℕ} (S : Particles N) : ℝ :=
  sInf (S.energy '' {ψ | S.IsState ψ})

/-- The Pauli principle for electrons, of which the first `up` have spin up and the rest spin down. -/
def Pauli {N : ℕ} (up : ℕ) (ψ : (Fin N → Space) → ℝ) : Prop :=
  ∀ i j : Fin N, i ≠ j → (i.val < up ↔ j.val < up) → ∀ x, ψ (x ∘ Equiv.swap i j) = -ψ x

/-- The Coulomb energy of electrons at `x`, among nuclei given as (charge, position). -/
noncomputable def coulomb {N : ℕ} (nuclei : List (ℝ × Space)) (x : Fin N → Space) : ℝ :=
  ∑ i, ((∑ j ∈ Finset.Iio i, 1 / ‖x i - x j‖) - (nuclei.map fun n => n.1 / ‖x i - n.2‖).sum)

/-- The Coulomb repulsion of the nuclei, with each pair counted once. -/
noncomputable def nuclearRepulsion : List (ℝ × Space) → ℝ
  | [] => 0
  | n :: rest => (rest.map fun m => n.1 * m.1 / ‖n.2 - m.2‖).sum + nuclearRepulsion rest

/-- `N` electrons, `up` of them with spin up, among fixed nuclei. -/
noncomputable def molecule (N up : ℕ) (nuclei : List (ℝ × Space)) : Particles N where
  mass _ := 1
  potential x := coulomb nuclei x + nuclearRepulsion nuclei
  Allowed := Pauli up

/-- The same particles, with a further condition on their wave function. -/
def Particles.restrict {N : ℕ} (S : Particles N) (P : ((Fin N → Space) → ℝ) → Prop) : Particles N :=
  { S with Allowed := fun ψ => S.Allowed ψ ∧ P ψ }

/-- The same particles, with `V` added to their potential energy. -/
def Particles.perturb {N : ℕ} (S : Particles N) (V : (Fin N → Space) → ℝ) : Particles N :=
  { S with potential := fun x => S.potential x + V x }

/-- The energy levels, by the min-max principle. They are counted from 0, with multiplicity. -/
noncomputable def Particles.level {N : ℕ} (S : Particles N) (k : ℕ) : ℝ :=
  sInf {E | ∃ ψ : Fin (k + 1) → (Fin N → Space) → ℝ, ∀ c : Fin (k + 1) → ℝ, ∑ a, c a ^ 2 = 1 →
    S.IsState (∑ a, c a • ψ a) ∧ S.energy (∑ a, c a • ψ a) ≤ E}

noncomputable def mean {N : ℕ} (f ψ : (Fin N → Space) → ℝ) : ℝ :=
  ∫ x, f x * ψ x ^ 2

/-- The value of `A` in the ground state, or its least value if there are several: the lower limit of
`A ψ` as the energy of `ψ` tends to the lowest. -/
noncomputable def Particles.groundValue {N : ℕ} (S : Particles N) (A : ((Fin N → Space) → ℝ) → ℝ) : ℝ :=
  sSup {a | ∃ ε > 0, ∀ ψ, S.IsState ψ → S.energy ψ ≤ S.groundEnergy + ε → a ≤ A ψ}

noncomputable def nuclei : List (ℝ × Space) :=
  [(10, !₂[0, 4.172, -4.172]), (10, !₂[4.172, 4.172, 0]), (10, !₂[-4.172, 4.172, 0]),
   (10, !₂[0, 4.172, 4.172]), (10, !₂[4.172, 0, -4.172]), (10, !₂[-4.172, 0, -4.172]),
   (10, !₂[0, -4.172, -4.172]), (10, !₂[4.172, 0, 4.172]), (10, !₂[4.172, -4.172, 0]),
   (10, !₂[0, 0, 0]), (10, !₂[-4.172, 0, 4.172]), (10, !₂[-4.172, -4.172, 0]),
   (10, !₂[0, -4.172, 4.172])]

noncomputable def quantity : ℝ :=
  (molecule 130 65 nuclei).groundEnergy

def Claim (bound : ℝ) : Prop :=
  bound ≤ quantity
```

## Numerical facts

These assertions were checked in ball arithmetic. The proof assumes them, as the proposition `Facts` about exact real numbers, with their definitions in the namespace `Numerics`. A body of `...` stands for an array in the certificate.

```python
# Left out here: 53 repetitive lines, which define qm_cell, qm_below_gaussian, qm_below_shell, qm_below_soft, qm_below_power, qm_below_poles, qm_gauss_derivative, qm_gauss_coefficient, qm_boys_down, qm_hermite_coulomb, lo_N.

def lo_t(k: Nat) -> Real: ...
def lo_J() -> Nat: ...
def lo_G() -> Nat: ...
def lo_L(j: Nat) -> Real: ...
def lo_s(j: Nat) -> Real: ...
def lo_q(j: Nat, g: Nat) -> Real: ...
def lo_v(j: Nat, g: Nat) -> Real: ...
def lo_mu() -> Real: ...
def lo_eta() -> Real: ...
def lo_P() -> Nat: ...
def lo_ad(l: Nat, j: Nat) -> Real: ...
def lo_M() -> Nat: ...
def lo_C(l: Nat, i: Nat, j: Nat) -> Real: ...
def lo_Lam(l: Nat) -> Real: ...
def lo_S(l: Nat, i: Nat, j: Nat) -> Real: ...
def lo_T(l: Nat, i: Nat, j: Nat) -> Real: ...

def lo_a(l: Nat, j: Nat) -> Real:
    return max(0, lo_ad(l, j))

assert 0 < lo_N()
assert all(0 <= lo_L(j) for j in range(lo_J()))
assert all(0 < lo_s(j) for j in range(lo_J()))
assert all(0 < lo_v(j, g) for j in range(lo_J()) for g in range(lo_G()))
assert all(0 <= lo_a(0, j) for j in range(lo_P()))
assert 0 < lo_eta()
assert lo_t(0) == 0
assert all(lo_t(k) < lo_t(k + 1) for k in range(lo_N()))
assert 10 * lo_t(1) <= 1 / 2

def lo_nu(j: Nat, g: Nat) -> Real:
    return 1 / sqrt(lo_s(j) + lo_v(j, g))

def lo_scr(x: Real) -> Real:
    return sum(lo_L(j) * sum(lo_q(j, g) * (2 * lo_nu(j, g) / sqrt(pi) * boys(0, lo_nu(j, g) ** 2 * x ** 2)) for g in range(lo_G())) for j in range(lo_J()))

# A bound on the second derivative of lo_scr.
lo_curv = sum(lo_L(j) * sum(abs(lo_q(j, g)) * (4 / (3 * sqrt(pi)) * lo_nu(j, g) ** 3) for g in range(lo_G())) for j in range(lo_J()))

@table(lo_N() + 1)
def lo_sn(k: Nat) -> Real:
    return lo_scr(lo_t(k)) - lo_mu()

@table(lo_N())
def lo_h(k: Nat) -> Real:
    return lo_t(k + 1) - lo_t(k)

def lo_kap(k: Nat) -> Real:
    return 1 / 2 - 10 * lo_t(1) if k == 0 else 1 / 2

# The potential's lower bound at the ends of cell k.
@table(4, lo_N(), 2)
def lo_qv(l: Nat, k: Nat, e: Nat) -> Real:
    m = (lo_t(k) + lo_t(k + 1)) / 2
    s = lo_sn(k + e) - lo_curv * lo_h(k) ** 2 / 8 - lo_eta()
    return s if k == 0 else s - 10 / lo_t(k + e) + real(l) * (l + 1) / 2 * (1 / m ** 2 + (lo_h(k) if e == 0 else -lo_h(k)) / m ** 3)

@table(3, lo_N())
def lo_B(l: Nat, k: Nat) -> Real:
    return 9 * lo_kap(k) / lo_h(k) ** 2 + min(lo_qv(l, k, 0), lo_qv(l, k, 1))

def lo_Q(l: Nat, k: Nat) -> Real:
    return max(lo_qv(l, k, 0) ** 2, lo_qv(l, k, 1) ** 2)

assert all(0 < lo_B(l, k) for l in range(3) for k in range(lo_N()))

# The modes, times r.
@table(3, lo_M(), lo_N() + 1)
def lo_f(l: Nat, i: Nat, k: Nat) -> Real:
    return lo_t(k) ** (l + 1) * sum(lo_C(l, i, j) * exp(-lo_a(l, j) * lo_t(k) ** 2) for j in range(lo_P()))

# A bound on their second derivatives in cell k.
def lo_f2(l: Nat, i: Nat, k: Nat) -> Real:
    return sum(abs(lo_C(l, i, j)) * exp(-lo_a(l, j) * lo_t(k) ** 2) * (real(l) * (l + 1) * lo_t(k + 1) ** (l - 1) +
        2 * lo_a(l, j) * (2 * l + 3) * lo_t(k + 1) ** (l + 1) + 4 * lo_a(l, j) ** 2 * lo_t(k + 1) ** (l + 3)) for j in range(lo_P()))

@table(3, lo_N())
def lo_E(l: Nat, k: Nat) -> Real:
    return sum((lo_f2(l, i, k) * lo_h(k) ** 2 / 8) ** 2 for i in range(lo_M()))

@table(3)
def lo_eps(l: Nat) -> Real:
    return sum(lo_h(k) * (lo_E(l, k) / lo_eta()) for k in range(lo_N()))

@table(3, lo_M(), lo_M())
def lo_Gm(l: Nat, i: Nat, j: Nat) -> Real:
    return sum(lo_h(k) / lo_B(l, k) * (lo_f(l, i, k) * lo_f(l, j, k) + lo_f(l, i, k + 1) * lo_f(l, j, k + 1)) for k in range(lo_N())) + (
        lo_eps(l) if i == j else 0)

# Coefficients of the values at both ends of cell k.
def lo_aa(l: Nat, k: Nat) -> Real:
    return lo_kap(k) / lo_h(k) + lo_h(k) * (lo_qv(l, k, 0) / 4 + lo_qv(l, k, 1) / 12) - lo_h(k) / lo_B(l, k) * lo_Q(l, k)

def lo_bb(l: Nat, k: Nat) -> Real:
    return lo_kap(k) / lo_h(k) + lo_h(k) * (lo_qv(l, k, 0) / 12 + lo_qv(l, k, 1) / 4) - lo_h(k) / lo_B(l, k) * lo_Q(l, k)

def lo_ab(l: Nat, k: Nat) -> Real:
    return -lo_kap(k) / lo_h(k) + lo_h(k) * (lo_qv(l, k, 0) + lo_qv(l, k, 1)) / 12

# Row a is the value at node a + 1, up to N, and then come the multipliers.
def lo_tri(l: Nat, a: Nat, b: Nat) -> Real:
    return (lo_bb(l, a) + (lo_aa(l, a + 1) if a + 1 < lo_N() else -1 / (2 * lo_t(lo_N()))) if a == b else
        lo_ab(l, b) if b == a + 1 else lo_ab(l, a) if a == b + 1 else 0) if a < lo_N() and b < lo_N() else 0

@table(3, lo_M(), lo_N() + lo_M())
def lo_k(l: Nat, i: Nat, a: Nat) -> Real:
    return lo_h(a) / 6 * (lo_f(l, i, a) + 2 * lo_f(l, i, a + 1)) + (
        lo_h(a + 1) / 6 * (2 * lo_f(l, i, a + 1) + lo_f(l, i, a + 2)) if a + 1 < lo_N() else 0) if a < lo_N() else 0

def lo_y(i: Nat, a: Nat) -> Real:
    return 1 if a == lo_N() + i else 0

@table(3, lo_M(), lo_N() + lo_M())
def lo_z(l: Nat, i: Nat, a: Nat) -> Real:
    return lo_Lam(l) * lo_k(l, i, a) - lo_y(i, a)

@table(3, lo_M(), lo_N() + lo_M())
def lo_Gz(l: Nat, i: Nat, a: Nat) -> Real:
    return sum(lo_Gm(l, i, j) * lo_z(l, j, a) for j in range(lo_M()))

@table(3, lo_M(), lo_N() + lo_M())
def lo_Sy(l: Nat, i: Nat, a: Nat) -> Real:
    return sum(lo_S(l, i, j) * lo_y(j, a) for j in range(lo_M()))

@table(3, lo_N() + lo_M(), lo_N() + lo_M())
def lo_W(l: Nat, a: Nat, b: Nat) -> Real:
    return lo_tri(l, a, b) + sum(lo_Lam(l) * lo_k(l, i, a) * lo_k(l, i, b) - lo_y(i, a) * lo_k(l, i, b) - lo_k(l, i, a) * lo_y(i, b) +
        lo_y(i, a) * lo_Sy(l, i, b) - lo_z(l, i, a) * lo_Gz(l, i, b) for i in range(lo_M()))

assert all(0 <= lo_Lam(l) for l in range(3))
assert psd(lo_N() + lo_M(), lambda a, b: lo_W(0, a, b))
assert psd(lo_N() + lo_M(), lambda a, b: lo_W(1, a, b))
assert psd(lo_N() + lo_M(), lambda a, b: lo_W(2, a, b))

@table(3, lo_M(), lo_M())
def lo_TST(l: Nat, i: Nat, j: Nat) -> Real:
    return sum(lo_T(l, a, i) * sum(lo_S(l, a, b) * lo_T(l, b, j) for b in range(lo_M())) for a in range(lo_M()))

assert psd(lo_M(), lambda i, j: lo_T(0, i, j) - lo_TST(0, i, j))
assert psd(lo_M(), lambda i, j: lo_T(1, i, j) - lo_TST(1, i, j))
assert psd(lo_M(), lambda i, j: lo_T(2, i, j) - lo_TST(2, i, j))

def lo_D() -> Nat: ...
def lo_nl(l: Nat) -> Nat: ...
def lo_md(l: Nat, m: Nat, i: Nat) -> Nat: ...
def lo_pl(p: Nat) -> Nat: ...
def lo_pm(p: Nat) -> Nat: ...
def lo_pi(p: Nat) -> Nat: ...
def lo_del() -> Real: ...
def lo_gn() -> Nat: ...
def lo_g(i: Nat) -> Real: ...

def lo_far(r: Real, R: Real, k: Nat) -> Real:
    return sum(sum(qm_below_soft(lo_L(j) * lo_q(j, g), lo_nu(j, g), 3, r, R, k) for g in range(lo_G())) for j in range(lo_J())) + (
        qm_below_power(-10, 1, 3, r, R, k))

assert 0 < lo_gn()
assert lo_g(0) == lo_t(lo_N())
assert lo_g(lo_gn()) == 0
assert all(-lo_del() <= lo_far(lo_g(i), lo_g(i + 1), 0) + sum(min(0, lo_far(lo_g(i), lo_g(i + 1), k + 1)) for k in range(3)) for i in range(lo_gn()))
assert lo_t(lo_N()) <= 2.95
assert 0 <= lo_del()
assert lo_mu() + lo_del() <= 0
assert all(0 <= lo_qv(3, k, 0) for k in range(lo_N()))
assert all(0 <= lo_qv(3, k, 1) for k in range(lo_N()))
assert all(lo_nl(l) <= lo_M() for l in range(3))
assert all(lo_C(l, i, j) == 0 or i < lo_nl(l) for l in range(3) for i in range(lo_M()) for j in range(lo_P()))
assert all(lo_md(l, m, i) < lo_D() for l in range(3) for m in range(2 * l + 1) for i in range(lo_nl(l)))
assert all(lo_pl(lo_md(l, m, i)) == l for l in range(3) for m in range(2 * l + 1) for i in range(lo_nl(l)))
assert all(lo_pm(lo_md(l, m, i)) == m for l in range(3) for m in range(2 * l + 1) for i in range(lo_nl(l)))
assert all(lo_pi(lo_md(l, m, i)) == i for l in range(3) for m in range(2 * l + 1) for i in range(lo_nl(l)))

# The one-body energies of the modes.
@table(lo_D(), lo_D())
def lo_Tm(p: Nat, q: Nat) -> Real:
    return sum(lo_T(l, i, j) - (lo_Lam(l) if i == j else 0) if lo_md(l, m, i) == p and lo_md(l, m, j) == q else 0
        for l in range(3) for m in range(2 * l + 1) for i in range(lo_nl(l)) for j in range(lo_nl(l)))
assert all(lo_pm(p) <= 2 * lo_pl(p) for p in range(lo_D()))

def lo_U() -> Nat: ...
def lo_uc(u: Nat) -> Real: ...
def lo_ud(u: Nat) -> Real: ...

def lo_ua(u: Nat) -> Real:
    return max(0, lo_ud(u))

assert all(0 < lo_a(lo_pl(p), lo_pi(p)) for p in range(lo_D()))
assert all(lo_pl(p) < 3 for p in range(lo_D()))
assert all(lo_C(l, i, j) == 0 or j < lo_nl(l) for l in range(3) for i in range(lo_M()) for j in range(lo_P()))
assert all(lo_nl(l) <= lo_P() for l in range(3))
assert all(lo_pi(p) < lo_M() for p in range(lo_D()))

# The spherical harmonics as sums of monomials.
def lo_co(l: Nat, m: Nat, s: Nat) -> Real:
    return (1 if l == 0 else sqrt(3) if l == 1 else (-sqrt(5) / 2) if m == 2 else sqrt(15) / 2 if m == 4 else sqrt(15)) / sqrt(4 * pi) if s == 0 else (
        (-sqrt(5) / 2 if s == 1 else sqrt(5)) if m == 2 else -sqrt(15) / 2) / sqrt(4 * pi)

def lo_ns(l: Nat, m: Nat) -> Nat:
    return (3 if m == 2 else 2 if m == 4 else 1) if l == 2 else 1

def lo_ex(l: Nat, m: Nat, s: Nat, k: Nat) -> Nat:
    return 0 if l == 0 else (1 if (k == 1 if m == 0 else k == 2 if m == 1 else k == 0) else 0) if l == 1 else (
        (1 if k < 2 else 0) if m == 0 else (1 if 0 < k else 0) if m == 1 else (2 if k == s else 0) if m == 2 else
        (0 if k == 1 else 1) if m == 3 else (2 if k == s else 0))

def lo_m0(c: Real, m: Nat) -> Real:
    return 1 if m == 0 else 0 if m == 1 else real(m - 1) * c / 2 * lo_m0(c, m - 2)

def lo_mom(a: Real, b: Real, c: Real, n: Nat, m: Nat) -> Real:
    return lo_m0(c, m) if n == 0 else (
        (0 if n == 1 else real(n - 1) * a / 2 * lo_mom(a, b, c, n - 2, m)) + (0 if m == 0 else real(m) * b / 2 * lo_mom(a, b, c, n - 1, m - 1)))

def lo_al(p: Nat) -> Real:
    return lo_a(lo_pl(p), lo_pi(p))

def lo_pe(p: Nat, s: Nat, k: Nat) -> Nat:
    return lo_ex(lo_pl(p), lo_pm(p), s, k)

@table(lo_D(), 3)
def lo_pc(p: Nat, s: Nat) -> Real:
    return lo_co(lo_pl(p), lo_pm(p), s)

def lo_pn(p: Nat) -> Nat:
    return lo_ns(lo_pl(p), lo_pm(p))

# The integral of four primitives and one Gaussian.
def lo_g1(p: Nat, q: Nat, r: Nat, t: Nat, a: Real) -> Real:
    P = lo_al(p) + lo_al(r)
    Q = lo_al(q) + lo_al(t)
    d = P * Q + a * (P + Q)
    return sqrt(pi ** 2 / d) ** 3 * sum(lo_pc(p, i) * lo_pc(r, j) * sum(lo_pc(q, k) * lo_pc(t, l) * prod(
        lo_mom((Q + a) / d, a / d, (P + a) / d, lo_pe(p, i, x) + lo_pe(r, j, x), lo_pe(q, k, x) + lo_pe(t, l, x)) for x in range(3))
        for k in range(lo_pn(q)) for l in range(lo_pn(t))) for i in range(lo_pn(p)) for j in range(lo_pn(r)))

# The sum of squares that bounds an atom's energy. Row q D + p stands for moving an electron from mode p to q.
def lo_Z(i: Nat, j: Nat) -> Real: ...
def lo_Y(i: Nat, j: Nat) -> Real: ...
def lo_V(i: Nat, j: Nat) -> Real: ...

assert psd(lo_D() * lo_D() + 1, lambda i, j: lo_Z(i, j))
assert psd(lo_D() * lo_D(), lambda i, j: lo_Y(i, j))
assert psd(lo_D(), lambda i, j: lo_V(i, j))

def lo_ix(q: Nat, p: Nat) -> Nat:
    return q * lo_D() + p

# The coefficients of the two-body density matrix.
def lo_R0(a: Nat, b: Nat, c: Nat, d: Nat) -> Real:
    return lo_Z(lo_ix(c, a), lo_ix(b, d)) - lo_Y(lo_ix(c, a), lo_ix(b, d)) / 2 - lo_Y(lo_ix(d, a), lo_ix(b, c))

def lo_R(a: Nat, b: Nat, c: Nat, d: Nat) -> Real:
    return (lo_R0(a, b, c, d) + lo_R0(b, a, d, c)) / 2

# The coefficients of the one-body density matrix.
@table(lo_D(), lo_D())
def lo_H(p: Nat, r: Nat) -> Real:
    return sum(lo_Z(lo_ix(q, p), lo_ix(q, r)) + 3 / 2 * lo_Y(lo_ix(q, p), lo_ix(q, r)) for q in range(lo_D())) + (
        lo_Z(lo_D() * lo_D(), lo_ix(p, r)) + lo_Z(lo_ix(p, r), lo_D() * lo_D()) - lo_V(p, r))

assert psd(lo_D(), lambda i, j: lo_Tm(i, j) - lo_H(i, j))

# The bound on the energy.
lo_low = -lo_Z(lo_D() * lo_D(), lo_D() * lo_D()) - 2 * sum(lo_V(p, p) for p in range(lo_D()))

@table(lo_D(), lo_D(), lo_D(), lo_D())
def lo_A0(p: Nat, q: Nat, r: Nat, t: Nat) -> Real:
    return sum(lo_uc(u) * lo_g1(p, q, r, t, lo_ua(u)) for u in range(lo_U()))

def lo_cm(p: Nat, j: Nat) -> Real:
    return lo_C(lo_pl(p), lo_pi(p), j)

def lo_mj(p: Nat, j: Nat) -> Nat:
    return lo_md(lo_pl(p), lo_pm(p), j)

def lo_nj(p: Nat) -> Nat:
    return lo_nl(lo_pl(p))

@table(lo_D(), lo_D(), lo_D(), lo_D())
def lo_A1(p: Nat, q: Nat, r: Nat, t: Nat) -> Real:
    return sum(lo_cm(p, j) * lo_A0(lo_mj(p, j), q, r, t) for j in range(lo_nj(p)))

@table(lo_D(), lo_D(), lo_D(), lo_D())
def lo_A2(p: Nat, q: Nat, r: Nat, t: Nat) -> Real:
    return sum(lo_cm(q, j) * lo_A1(p, lo_mj(q, j), r, t) for j in range(lo_nj(q)))

@table(lo_D(), lo_D(), lo_D(), lo_D())
def lo_A3(p: Nat, q: Nat, r: Nat, t: Nat) -> Real:
    return sum(lo_cm(r, j) * lo_A2(p, q, lo_mj(r, j), t) for j in range(lo_nj(r)))

@table(lo_D(), lo_D(), lo_D(), lo_D())
def lo_A4(p: Nat, q: Nat, r: Nat, t: Nat) -> Real:
    return sum(lo_cm(t, j) * lo_A3(p, q, r, lo_mj(t, j)) for j in range(lo_nj(t)))

def lo_A(i: Nat, j: Nat) -> Real:
    return lo_A4(i // lo_D(), i % lo_D(), j // lo_D(), j % lo_D())

@table(lo_D() * lo_D(), lo_D() * lo_D())
def lo_RR(i: Nat, j: Nat) -> Real:
    return 2 * lo_R(i // lo_D(), i % lo_D(), j // lo_D(), j % lo_D())

@table(lo_D() * lo_D(), lo_D() * lo_D())
def lo_RA(i: Nat, j: Nat) -> Real:
    return sum(lo_RR(i, k) * lo_A(k, j) for k in range(lo_D() * lo_D()))

@table(lo_D() * lo_D(), lo_D() * lo_D())
def lo_ARA(i: Nat, j: Nat) -> Real:
    return sum(lo_A(k, i) * lo_RA(k, j) for k in range(lo_D() * lo_D()))

assert psd(lo_D() * lo_D(), lambda i, j: lo_A(i, j) - (0.001 if i == j else 0))
assert psd(lo_D() * lo_D(), lambda i, j: lo_A(i, j) - lo_ARA(i, j))

# The weight of the functions lies above the inverse of the remaining repulsion.
def lo_um() -> Nat: ...
def lo_ug(i: Nat) -> Real: ...
def lo_hm() -> Nat: ...
def lo_hg(i: Nat) -> Real: ...

def lo_up(r: Real, R: Real, k: Nat) -> Real:
    return sum(qm_below_gaussian(lo_uc(u), lo_ua(u), 3, r, R, k) for u in range(lo_U()))

# The same without the constant.
def lo_vp(r: Real, R: Real, k: Nat) -> Real:
    return sum(qm_below_gaussian(lo_uc(u + 1), lo_ua(u + 1), 3, r, R, k) for u in range(lo_U() - 1))

def lo_mp(r: Real, R: Real, k: Nat) -> Real:
    return qm_below_poles(0, 1, 3, r, R, k) + sum(qm_below_soft(-lo_L(j), 1 / sqrt(lo_s(j) + lo_s(j)), 3, r, R, k) for j in range(lo_J()))

def lo_ul(i: Nat) -> Real:
    return lo_up(lo_ug(i), lo_ug(i + 1), 0) + sum(min(0, lo_up(lo_ug(i), lo_ug(i + 1), k + 1)) for k in range(3))

def lo_ml(i: Nat) -> Real:
    return lo_mp(lo_ug(i), lo_ug(i + 1), 0) + sum(min(0, lo_mp(lo_ug(i), lo_ug(i + 1), k + 1)) for k in range(3))

assert 0 < lo_um()
assert lo_ug(0) == 0
assert 5.9 <= lo_ug(lo_um())
assert all(0 <= lo_ug(i) for i in range(lo_um()))
assert all(0 < lo_ml(i) for i in range(lo_um()))
assert all(1 <= lo_ul(i) * lo_ml(i) for i in range(lo_um()))
assert 0 < lo_hm()
assert lo_hg(0) == 5.5
assert lo_hg(lo_hm()) == 0
assert all(-lo_uc(0) <= lo_vp(lo_hg(i), lo_hg(i + 1), 0) + sum(min(0, lo_vp(lo_hg(i), lo_hg(i + 1), k + 1)) for k in range(3)) for i in range(lo_hm()))
assert sum(lo_L(j) for j in range(lo_J())) <= 1
assert lo_ud(0) == 0
assert 0 < lo_U()

def lo_jr(l: Nat, b: Real) -> Real:
    return sqrt(pi / b) ** 3 / (4 * pi) * (1 if l == 0 else 3 / (2 * b) if l == 1 else 15 / (4 * b ** 2))

@table(3, lo_M(), lo_M())
def lo_ov(l: Nat, i: Nat, j: Nat) -> Real:
    return sum(lo_C(l, i, a) * lo_C(l, j, b) * lo_jr(l, lo_a(l, a) + lo_a(l, b)) for a in range(lo_nl(l)) for b in range(lo_nl(l)))

assert psd(lo_D(), lambda p, q: (1 if p == q else 0) - (lo_ov(lo_pl(p), lo_pi(p), lo_pi(q)) if lo_pl(p) == lo_pl(q) and lo_pm(p) == lo_pm(q) else 0))

def lo_X(a: Nat, k: Nat) -> Real:
    return (4.172 if a == 1 or a == 4 or a == 7 or a == 8 else -4.172 if a == 2 or a == 5 or a == 10 or a == 11 else 0) if k == 0 else (
        4.172 if a == 0 or a == 1 or a == 2 or a == 3 else -4.172 if a == 6 or a == 8 or a == 11 or a == 12 else 0) if k == 1 else (
        4.172 if a == 3 or a == 7 or a == 10 or a == 12 else -4.172 if a == 0 or a == 4 or a == 5 or a == 6 else 0)

def lo_dist(a: Nat, b: Nat) -> Real:
    return sqrt(sum((lo_X(a, k) - lo_X(b, k)) ** 2 for k in range(3)))

def lo_rf(r: Real) -> Real:
    return sum(lo_L(j) * sum(lo_q(j, g) * (2 * (1 / sqrt(lo_v(j, g) + lo_v(j, h))) / sqrt(pi) * boys(0, (1 / sqrt(lo_v(j, g) + lo_v(j, h))) ** 2 * r ** 2)) * lo_q(j, h)
        for g in range(lo_G()) for h in range(lo_G())) for j in range(lo_J()))

lo_const = sum(10 * 10 / lo_dist(a, b) for a in range(13) for b in range(a)) - (
    130 * sum(lo_L(j) * (1 / sqrt(2 * pi * lo_s(j))) for j in range(lo_J()))) - sum(lo_rf(lo_dist(a, b)) for a in range(13) for b in range(13)) / 2

lo_total = lo_const + 130 * (lo_mu() - 12 * lo_del()) + 13 * lo_low

def up_m() -> Nat: ...
def up_e(j: Nat) -> Nat: ...
def up_a(k: Nat, j: Nat) -> Real: ...

up_R = 2.95

def up_Ig(c: Nat, n: Nat) -> Real:
    return sum((-1) ** j * choose(c, j) * up_R ** (c + 1) / (n + j + 1) for j in range(c + 1))

@table(12, 300)
def up_J(c: Nat, n: Nat) -> Real:
    return up_Ig(c, n)

def up_TT(a: Nat, m: Nat, c: Nat, n: Nat) -> Real:
    return sum((-1) ** j * choose(c, j) * up_R ** (c + 1) / (n + j + 1) * up_J(a, m + n + j + 1) for j in range(c + 1))

def up_sq(p: Nat, q: Nat, a: Nat, m: Nat, b: Nat, n: Nat) -> Real:
    return up_J(b + p, n) * up_J(a + q, m) - up_TT(a + q, m, b + p, n) + up_TT(a + p, m, b + q, n)

up_g0 = sum(up_a(0, i) * up_a(0, j) * up_J(2, up_e(i) + up_e(j)) for i in range(up_m()) for j in range(up_m()))
up_o = sum(up_a(0, i) * up_a(1, j) * up_J(2, up_e(i) + up_e(j)) for i in range(up_m()) for j in range(up_m())) / up_g0

def up_v(j: Nat) -> Real:
    return up_a(1, j) - up_o * up_a(0, j)

up_g1 = sum(up_v(i) * up_v(j) * up_J(2, up_e(i) + up_e(j)) for i in range(up_m()) for j in range(up_m()))
up_g2 = sum(up_a(2, i) * up_a(2, j) * up_J(4, up_e(i) + up_e(j)) for i in range(up_m()) for j in range(up_m()))
assert 0 < up_g0
assert 0 < up_g1
assert 0 < up_g2
assert all(2 <= up_e(j) for j in range(up_m()))

@table(3, up_m())
def up_c(k: Nat, j: Nat) -> Real:
    return up_a(0, j) / sqrt(up_g0) if k == 0 else up_v(j) / sqrt(up_g1) if k == 1 else up_a(2, j) / sqrt(up_g2)

def up_S(k: Nat, l: Nat, h: Nat) -> Real:
    return sum(up_c(k, i) * up_c(l, j) * up_J(h, up_e(i) + up_e(j)) for i in range(up_m()) for j in range(up_m()))

def up_D(k: Nat, l: Nat, h: Nat) -> Real:
    return sum(up_c(k, i) * up_c(l, j) * (real(up_e(i)) * up_e(j) / up_R ** 2) * up_J(h + 2, up_e(i) + up_e(j) - 2)
        for i in range(up_m()) for j in range(up_m()))

def up_F(k: Nat, l: Nat, h: Nat) -> Real:
    return sum(up_c(k, i) * up_c(l, j) * (-real(up_e(j)) / up_R) * up_J(h + 1, up_e(i) + up_e(j) - 1)
        for i in range(up_m()) for j in range(up_m()))

def up_T(p: Nat, q: Nat, i: Nat, j: Nat, h: Nat, a: Nat, b: Nat, g: Nat) -> Real:
    return sum(up_c(i, s) * up_c(j, t) * sum(up_c(a, u) * up_c(b, v) *
        up_sq(p, q, h + 1, up_e(s) + up_e(t), g + 1, up_e(u) + up_e(v)) for u in range(up_m()) for v in range(up_m()))
        for s in range(up_m()) for t in range(up_m()))

def up_C(k: Nat, i: Nat, j: Nat, h: Nat, a: Nat, b: Nat, g: Nat) -> Real:
    return 2 * up_T(1, 0, i, j, h, a, b, g) if k == 0 else 2 / 3 * up_T(3, 0, i, j, h, a, b, g) if k == 1 else (
        2 / 3 * up_T(3, 2, i, j, h, a, b, g) + 4 / 15 * up_T(5, 0, i, j, h, a, b, g))

up_V = (2 * (up_C(0, 0, 0, 0, 0, 0, 0) + up_C(0, 1, 1, 0, 1, 1, 0) + 9 * up_C(0, 2, 2, 2, 2, 2, 2) + (up_C(0, 0, 0, 0, 1, 1, 0) + up_C(0, 1, 1, 0, 0, 0, 0)) + 3 * (up_C(0, 0, 0, 0, 2, 2, 2) + up_C(0, 2, 2, 2, 0, 0, 0)) + 3 * (up_C(0, 1, 1, 0, 2, 2, 2) + up_C(0, 2, 2, 2, 1, 1, 0))) - (up_C(0, 0, 0, 0, 0, 0, 0) + 2 * up_C(0, 0, 1, 0, 0, 1, 0) + up_C(0, 1, 1, 0, 1, 1, 0) + 6 * up_C(1, 0, 2, 0, 0, 2, 0) + 6 * up_C(1, 1, 2, 0, 1, 2, 0) + 9 * up_C(2, 2, 2, 0, 2, 2, 0))) / 2

up_total = up_D(0, 0, 0) + up_D(1, 1, 0) + 3 * (3 * up_S(2, 2, 2) + 2 * up_F(2, 2, 2) + up_D(2, 2, 2)) - 20 * (up_S(0, 0, 1) + up_S(1, 1, 1) + 3 * up_S(2, 2, 3)) + up_V
assert 13 * show(up_total) < -1669.43869

assert -1707.2689 <= show(lo_total)
```

The certificate's arrays, by value or by size: up_m = 10; up_e = [2, 3, 4, 6, 9, 13, 18, 26, 36, 52]; up_a: 3 × 10; lo_N = 2400; lo_t: 2401; lo_J = 2; lo_G = 4; lo_L = [0.15, 0.85]; lo_s = [4.591368227731864, 1.3888888888888888]; lo_q: 2 × 4; lo_v: 2 × 4; lo_mu = -0.1; lo_eta = 0.002; lo_P = 7; lo_M = 7; lo_Lam = [70.66441932524032, 14.639170257119014, 5.142623621963642]; lo_ad: 3 × 7; lo_C: 3 × 7 × 7; lo_S: 3 × 7 × 7; lo_T: 3 × 7 × 7; lo_D = 45; lo_nl = [7, 6, 4]; lo_md: 3 × 5 × 7; lo_pl: 45; lo_pm: 45; lo_pi: 45; lo_del = 6e-05; lo_gn = 2298; lo_g: 2299; lo_U = 21; lo_uc: 21; lo_ud: 21; lo_um = 78772; lo_ug: 78773; lo_hm = 330; lo_hg: 331; lo_Z: 2026 × 2026; lo_Y: 2025 × 2025; lo_V: 45 × 45.

The calls to `show` printed:

```text
[-128.4183611935466218940251 +/- 4.78e-23]
[-1707.268788440798718331910 +/- 5.88e-23]
```

## Proof

Comments that start with `-->` or `/->` are Lean's own output: what is new in the first goal and its hypotheses before the next tactic, apart from very long entries. In them, … is a subterm that hasn't changed since that goal or hypothesis was last shown.

```lean
-- Left out here: 1317 repetitive declarations (Config, unit, unitOf, …, hermiteGauss_repulsion).
section
open MeasureTheory Set Real
noncomputable section
namespace Low

theorem cubic (a b c0 c1 c2 c3 : ℝ) : ∫ x in a..b, (c0 + c1 * (x - a) + c2 * (x - a) ^ 2 + c3 * (x - a) ^ 3) =
    c0 * (b - a) + c1 * (b - a) ^ 2 / 2 + c2 * (b - a) ^ 3 / 3 + c3 * (b - a) ^ 4 / 4 := by
  have h : ∀ x ∈ uIcc a b, HasDerivAt (fun x => c0 * (x - a) + c1 * (x - a) ^ 2 / 2 + c2 * (x - a) ^ 3 / 3 + c3 * (x - a) ^ 4 / 4)
      (c0 + c1 * (x - a) + c2 * (x - a) ^ 2 + c3 * (x - a) ^ 3) x := by
    intro x _
    --> x : ℝ;  a✝ : x ∈ uIcc a b
    have d := (hasDerivAt_id x).sub_const a
    --> d : HasDerivAt (fun x => id x - a) 1 x
    have := (((d.const_mul c0).add (((d.pow 2).const_mul c1).div_const 2)).add (((d.pow 3).const_mul c2).div_const 3)).add (((d.pow 4).const_mul c3).div_const 4)
    --> this : HasDerivAt ((((fun y => c0 * (id y - a)) + fun x => c1 * ((fun x => id x - a) ^ 2) x / 2) + fun x => c2 * ((fun x => id x - a) ^ 3) x / 3) + fun x => c3 * ((fun x => id x - a) ^ 4) x / 4) (c0 * 1 + c1 * (↑2 * (id x - a) ^ (2 - 1) * 1) / 2 + c2 * (↑3 * (id x - a) ^ (3 - 1) * 1) / 3 + c3 * (↑4 * (id x - a) ^ (4 - 1) * 1) / 4) x
    exact this.congr_deriv (by simp; /-> ⊢ c0 + c1 * (2 * (x - a)) / 2 + c2 * (3 * (x - a) ^ 2) / 3 + c3 * (4 * (x - a) ^ 3) / 4 = … + c3 * (x - a) ^ 3 -/ ring)
  rw [intervalIntegral.integral_eq_sub_of_hasDerivAt h (Continuous.intervalIntegrable (by fun_prop) _ _)]
  --> ⊢ … - (c0 * (a - a) + c1 * (a - a) ^ 2 / 2 + c2 * (a - a) ^ 3 / 3 + c3 * (a - a) ^ 4 / 4) = c0 * (b - a) + c1 * (b - a) ^ 2 / 2 + c2 * (b - a) ^ 3 / 3 + c3 * (b - a) ^ 4 / 4
  simp

theorem poincare {a b : ℝ} (hab : a < b) {w w' : ℝ → ℝ} (hw : ∀ x, HasDerivAt w (w' x) x) (cw : Continuous w')
    (wa : w a = 0) (wb : w b = 0) : 9 / (b - a) ^ 2 * ∫ x in a..b, w x ^ 2 ≤ ∫ x in a..b, w' x ^ 2 := by
  have hh : 0 < b - a := by linarith
  set k := 3 / (b - a) with hk
  have cc : Continuous w := continuous_iff_continuousAt.2 fun x => (hw x).continuousAt
  have cos_pos : ∀ x ∈ Icc a b, 0 < cos (k * (x - (a + b) / 2)) := by
    intro x hx
    --> x : ℝ;  hx : x ∈ Icc a b
    have e : k * (x - (a + b) / 2) = 3 * ((x - (a + b) / 2) / (b - a)) := by rw [hk]; /-> ⊢ 3 / (b - a) * (x - (a + b) / 2) = 3 * ((x - (a + b) / 2) / (b - a)) -/ ring
    have h1 : -(1 / 2) ≤ (x - (a + b) / 2) / (b - a) := by rw [le_div_iff₀ hh]; /-> ⊢ -(1 / 2) * (b - a) ≤ x - (a + b) / 2 -/ linarith [hx.1]
    have h2 : (x - (a + b) / 2) / (b - a) ≤ 1 / 2 := by rw [div_le_iff₀ hh]; /-> ⊢ x - (a + b) / 2 ≤ 1 / 2 * (b - a) -/ linarith [hx.2]
    have := Real.pi_gt_three
    --> this : 3 < π
    exact cos_pos_of_mem_Ioo ⟨by rw [e]; linarith, by rw [e]; /-> ⊢ 3 * ((x - (a + b) / 2) / (b - a)) < π / 2 -/ linarith⟩
  have d : ∀ x ∈ Icc a b, HasDerivAt (fun x => -k * tan (k * (x - (a + b) / 2)) * w x ^ 2)
      (-k * (1 / cos (k * (x - (a + b) / 2)) ^ 2 * k) * w x ^ 2 + -k * tan (k * (x - (a + b) / 2)) * (2 * w x * w' x)) x := by
    intro x hx
    --> x : ℝ;  hx : x ∈ Icc a b
    have t := (hasDerivAt_tan (cos_pos x hx).ne').comp x (((hasDerivAt_id x).sub_const ((a + b) / 2)).const_mul k)
    --> t : HasDerivAt (tan ∘ fun y => k * (id y - (a + b) / 2)) (1 / cos (k * (x - (a + b) / 2)) ^ 2 * (k * 1)) x
    have := (t.const_mul (-k)).mul ((hw x).pow 2)
    --> this : HasDerivAt ((fun y => -k * (tan ∘ fun y => k * (id y - (a + b) / 2)) y) * w ^ 2) (-k * (1 / cos (k * (x - (a + b) / 2)) ^ 2 * (k * 1)) * (w ^ 2) x + -k * (tan ∘ fun y => k * (id y - (a + b) / 2)) x * (↑2 * w x ^ (2 - 1) * w' x)) x
    refine this.congr_deriv ?_
    --> ⊢ -k * (1 / cos (k * (x - (a + b) / 2)) ^ 2 * (k * 1)) * (w ^ 2) x + -k * (tan ∘ fun y => k * (id y - (a + b) / 2)) x * (↑2 * w x ^ (2 - 1) * w' x) = … + …
    simp
  have ct : ContinuousOn (fun x => tan (k * (x - (a + b) / 2))) (Icc a b) := fun x hx =>
    (ContinuousAt.comp (f := fun x => k * (x - (a + b) / 2)) (continuousAt_tan.2 (cos_pos x hx).ne') (by fun_prop)).continuousWithinAt
  have ci : ContinuousOn (fun x => -k * (1 / cos (k * (x - (a + b) / 2)) ^ 2 * k) * w x ^ 2 + -k * tan (k * (x - (a + b) / 2)) * (2 * w x * w' x)) (Icc a b) := by
    refine ContinuousOn.add (ContinuousOn.mul (ContinuousOn.mul continuousOn_const (ContinuousOn.mul (ContinuousOn.div continuousOn_const (by fun_prop) fun x hx => pow_ne_zero _ (cos_pos x hx).ne') continuousOn_const)) (by fun_prop))
      ((continuousOn_const.mul ct).mul (by fun_prop))
  have ii : IntervalIntegrable _ volume a b := (ci.mono (by rw [uIcc_of_le hab.le])).intervalIntegrable
  --> ii : IntervalIntegrable (fun x => -k * (1 / cos (k * (x - (a + b) / 2)) ^ 2 * k) * w x ^ 2 + -k * tan (k * (x - (a + b) / 2)) * (2 * w x * w' x)) volume a b
  have z := intervalIntegral.integral_eq_sub_of_hasDerivAt (a := a) (b := b) (fun x hx => d x (by rwa [uIcc_of_le hab.le] at hx)) ii
  --> z : ∫ (y : ℝ) in a..b, -k * (1 / cos (k * (y - (a + b) / 2)) ^ 2 * k) * w y ^ 2 + -k * tan (k * (y - (a + b) / 2)) * (2 * w y * w' y) = -k * tan (k * (b - (a + b) / 2)) * w b ^ 2 - -k * tan (k * (a - (a + b) / 2)) * w a ^ 2
  simp only [wa, wb] at z
  --> z : … = -k * tan (k * (b - (a + b) / 2)) * 0 ^ 2 - -k * tan (k * (a - (a + b) / 2)) * 0 ^ 2
  have i2 : IntervalIntegrable (fun x => w' x ^ 2 - k ^ 2 * w x ^ 2) volume a b := Continuous.intervalIntegrable (by fun_prop) _ _
  have m := intervalIntegral.integral_mono_on hab.le ii i2 (fun x hx => by
    --> x : ℝ;  hx : x ∈ Icc a b
    --> ⊢ -k * (1 / cos (k * (x - (a + b) / 2)) ^ 2 * k) * w x ^ 2 + -k * tan (k * (x - (a + b) / 2)) * (2 * w x * w' x) ≤ w' x ^ 2 - k ^ 2 * w x ^ 2
    have c := (cos_pos x hx)
    --> c : 0 < cos (k * (x - (a + b) / 2))
    have t : tan (k * (x - (a + b) / 2)) ^ 2 = 1 / cos (k * (x - (a + b) / 2)) ^ 2 - 1 := by
      rw [tan_eq_sin_div_cos, div_pow, sin_sq, sub_div, div_self (pow_ne_zero 2 c.ne')]
    nlinarith [sq_nonneg (w' x + k * tan (k * (x - (a + b) / 2)) * w x), mul_nonneg (sq_nonneg k) (sq_nonneg (w x))])
  --> m : ∫ (u : ℝ) in a..b, -k * (1 / cos (k * (u - (a + b) / 2)) ^ 2 * k) * w u ^ 2 + -k * tan (k * (u - (a + b) / 2)) * (2 * w u * w' u) ≤ ∫ (u : ℝ) in a..b, w' u ^ 2 - k ^ 2 * w u ^ 2
  rw [z, intervalIntegral.integral_sub (Continuous.intervalIntegrable (by fun_prop) _ _) (Continuous.intervalIntegrable (by fun_prop) _ _),
    intervalIntegral.integral_const_mul, hk, div_pow] at m
  --> m : -(3 / (b - a)) * tan (3 / (b - a) * (b - (a + b) / 2)) * 0 ^ 2 - -(3 / (b - a)) * tan (3 / (b - a) * (a - (a + b) / 2)) * 0 ^ 2 ≤ (∫ (x : ℝ) in a..b, w' x ^ 2) - 3 ^ 2 / (b - a) ^ 2 * ∫ (x : ℝ) in a..b, w x ^ 2
  norm_num at m ⊢
  --> m : 9 / (b - a) ^ 2 * ∫ (x : ℝ) in a..b, w x ^ 2 ≤ ∫ (x : ℝ) in a..b, w' x ^ 2
  linarith

/-- The line through two values. -/
def line (a b p q x : ℝ) : ℝ := p + (q - p) / (b - a) * (x - a)

/-- The bound for one cell. -/
def cellForm (h κ qa qb B Q za zb ua ub : ℝ) : ℝ :=
  κ * (ub - ua) ^ 2 / h + h * ((qa / 4 + qb / 12) * ua ^ 2 + (qa + qb) / 6 * (ua * ub) + (qa / 12 + qb / 4) * ub ^ 2) +
    h / 3 * (2 * za * ua + za * ub + zb * ua + 2 * zb * ub) - h / B * (Q * (ua ^ 2 + ub ^ 2) + (za ^ 2 + zb ^ 2))

theorem cell {a b : ℝ} (hab : a < b) {u u' q g : ℝ → ℝ} (hu : ∀ x, HasDerivAt u (u' x) x) (cu : Continuous u')
    {κ qa qb B Q za zb η E : ℝ} (hκ : 0 ≤ κ) (hη : 0 < η) (hB : 0 < B)
    (cq : IntervalIntegrable (fun x => q x * u x ^ 2) volume a b) (cg : IntervalIntegrable (fun x => 2 * g x * u x) volume a b)
    (hq : ∀ x ∈ Ioo a b, line a b qa qb x + η ≤ q x) (hg : ∀ x ∈ Ioo a b, (g x - line a b za zb x) ^ 2 ≤ E)
    (ha : B ≤ 9 * κ / (b - a) ^ 2 + qa) (hb : B ≤ 9 * κ / (b - a) ^ 2 + qb) (Qa : qa ^ 2 ≤ Q) (Qb : qb ^ 2 ≤ Q) :
    cellForm (b - a) κ qa qb B Q za zb (u a) (u b) - (b - a) * (E / η) ≤
      κ * (∫ x in a..b, u' x ^ 2) + (∫ x in a..b, q x * u x ^ 2) + ∫ x in a..b, 2 * g x * u x := by
  have hh : 0 < b - a := by linarith
  set h := b - a with hdef
  --> ⊢ cellForm h κ qa qb B Q za zb (u a) (u b) - h * (E / η) ≤ …
  set s := (u b - u a) / h with hs
  have cc : Continuous u := continuous_iff_continuousAt.2 fun x => (hu x).continuousAt
  have dl : ∀ p q x, HasDerivAt (line a b p q) ((q - p) / (b - a)) x := by
    intro p q x
    --> cq : IntervalIntegrable (fun x => q✝ x * u x ^ 2) volume a b
    --> hq : ∀ x ∈ Ioo a b, line a b qa qb x + η ≤ q✝ x;  p q x : ℝ
    have := (((hasDerivAt_id x).sub_const a).const_mul ((q - p) / (b - a))).const_add p
    --> this : HasDerivAt (fun x => p + (q - p) / (b - a) * (id x - a)) ((q - p) / (b - a) * 1) x
    exact this.congr_deriv (by simp)
  have cl : ∀ p q, Continuous (line a b p q) := fun p q => by unfold line; /-> cq : IntervalIntegrable (fun x => q✝ x * u x ^ 2) volume a b;  hq : ∀ x ∈ Ioo a b, line a b qa qb x + η ≤ q✝ x;  p q : ℝ  ⊢ Continuous fun x => p + (q - p) / (b - a) * (x - a) -/ fun_prop
  have la : ∀ p q, line a b p q a = p := by intro p q; /-> cq : IntervalIntegrable (fun x => q✝ x * u x ^ 2) volume a b;  hq : ∀ x ∈ Ioo a b, line a b qa qb x + η ≤ q✝ x;  p q : ℝ -/ simp [line]
  have lb : ∀ p q, line a b p q b = q := by intro p q; simp only [line, ← hdef]; rw [div_mul_cancel₀ _ hh.ne']; /-> cq : IntervalIntegrable (fun x => q✝ x * u x ^ 2) volume a b;  hq : ∀ x ∈ Ioo a b, line a b qa qb x + η ≤ q✝ x;  p q : ℝ  ⊢ p + (q - p) = q -/ ring
  let w := fun x => u x - line a b (u a) (u b) x
  have P := poincare hab (w := w) (w' := fun x => u' x - s) (fun x => (hu x).sub (dl _ _ x)) (by fun_prop)
    (by simp [w, la]) (by simp [w, lb])
  --> P : 9 / (b - a) ^ 2 * ∫ (x : ℝ) in a..b, w x ^ 2 ≤ ∫ (x : ℝ) in a..b, (u' x - s) ^ 2
  have kin : ∫ x in a..b, (u' x - s) ^ 2 = (∫ x in a..b, u' x ^ 2) - s ^ 2 * h := by
    have e : ∀ x, (u' x - s) ^ 2 = u' x ^ 2 - 2 * s * u' x + s ^ 2 := by intro x; /-> x : ℝ -/ ring
    have f := intervalIntegral.integral_eq_sub_of_hasDerivAt (a := a) (b := b) (fun x _ => hu x) (cu.intervalIntegrable _ _)
    --> f : ∫ (y : ℝ) in a..b, u' y = u b - u a
    simp only [e]
    --> ⊢ ∫ (x : ℝ) in a..b, u' x ^ 2 - 2 * s * u' x + s ^ 2 = (∫ (x : ℝ) in a..b, u' x ^ 2) - s ^ 2 * h
    rw [intervalIntegral.integral_add (Continuous.intervalIntegrable (by fun_prop) _ _) (Continuous.intervalIntegrable (by fun_prop) _ _),
      intervalIntegral.integral_sub (Continuous.intervalIntegrable (by fun_prop) _ _) (Continuous.intervalIntegrable (by fun_prop) _ _),
      intervalIntegral.integral_const_mul, f, intervalIntegral.integral_const, smul_eq_mul, ← hdef]
    --> ⊢ (∫ (x : ℝ) in a..b, u' x ^ 2) - 2 * s * (u b - u a) + h * s ^ 2 = (∫ (x : ℝ) in a..b, u' x ^ 2) - s ^ 2 * h
    have : u b - u a = s * h := by rw [hs]; /-> ⊢ u b - u a = (u b - u a) / h * h -/ field_simp
    rw [this]; /-> ⊢ (∫ (x : ℝ) in a..b, u' x ^ 2) - 2 * s * (s * h) + h * s ^ 2 = (∫ (x : ℝ) in a..b, u' x ^ 2) - s ^ 2 * h -/ ring
  rw [kin] at P
  --> P : 9 / (b - a) ^ 2 * ∫ (x : ℝ) in a..b, w x ^ 2 ≤ (∫ (x : ℝ) in a..b, u' x ^ 2) - s ^ 2 * h
  have K := mul_le_mul_of_nonneg_left P hκ
  -- the pointwise bound
  --> K : κ * (9 / (b - a) ^ 2 * ∫ (x : ℝ) in a..b, w x ^ 2) ≤ κ * ((∫ (x : ℝ) in a..b, u' x ^ 2) - s ^ 2 * h)
  let L := fun x => line a b qa qb x * line a b (u a) (u b) x ^ 2 + 2 * line a b za zb x * line a b (u a) (u b) x -
    2 / B * (Q * line a b (u a ^ 2) (u b ^ 2) x + line a b (za ^ 2) (zb ^ 2) x) - E / η
  have cL : Continuous L := by
    have := cl
    --> this : ∀ (p q : ℝ), Continuous (line a b p q)
    simp only [L]; /-> ⊢ Continuous fun x => line a b qa qb x * line a b (u a) (u b) x ^ 2 + 2 * line a b za zb x * line a b (u a) (u b) x - 2 / B * (Q * line a b (u a ^ 2) (u b ^ 2) x + line a b (za ^ 2) (zb ^ 2) x) - E / η -/ fun_prop
  have mono : ∫ x in a..b, L x ≤ ∫ x in a..b, (κ * (9 / h ^ 2) * w x ^ 2 + (q x * u x ^ 2 + 2 * g x * u x)) := by
    have cw : Continuous w := cc.sub (cl _ _)
    refine intervalIntegral.integral_mono_on_of_le_Ioo hab.le (cL.intervalIntegrable _ _)
      ((Continuous.intervalIntegrable (by fun_prop) _ _).add (cq.add cg)) fun x hx => ?_
    --> x : ℝ;  hx : x ∈ Ioo a b  ⊢ L x ≤ κ * (9 / h ^ 2) * w x ^ 2 + (q x * u x ^ 2 + 2 * g x * u x)
    have t0 : 0 ≤ (x - a) / h := div_nonneg (by linarith [hx.1]) hh.le
    have t1 : (x - a) / h ≤ 1 := by rw [div_le_one hh]; simp only [hdef]; /-> ⊢ x - a ≤ b - a -/ linarith [hx.2]
    have ex : ∀ p q, line a b p q x = (1 - (x - a) / h) * p + (x - a) / h * q := by
      intro p q; simp only [line, ← hdef]; /-> cq : IntervalIntegrable (fun x => q✝ x * u x ^ 2) volume a b;  hq : ∀ x ∈ Ioo a b, line a b qa qb x + η ≤ q✝ x;  p q : ℝ  ⊢ p + (q - p) / h * (x - a) = (1 - (x - a) / h) * p + (x - a) / h * q -/ ring
    have hq' := hq x hx
    --> hq' : line a b qa qb x + η ≤ q x
    have hg' := hg x hx
    --> hg' : (g x - line a b za zb x) ^ 2 ≤ E
    have conv : ∀ p q : ℝ, line a b p q x ^ 2 ≤ line a b (p ^ 2) (q ^ 2) x := by
      intro p q
      --> cq : IntervalIntegrable (fun x => q✝ x * u x ^ 2) volume a b
      --> hq : ∀ x ∈ Ioo a b, line a b qa qb x + η ≤ q✝ x;  hq' : line a b qa qb x + η ≤ q✝ x;  p q : ℝ
      rw [ex, ex]
      --> ⊢ ((1 - (x - a) / h) * p + (x - a) / h * q) ^ 2 ≤ (1 - (x - a) / h) * p ^ 2 + (x - a) / h * q ^ 2
      nlinarith [mul_nonneg (mul_nonneg t0 (sub_nonneg.2 t1)) (sq_nonneg (p - q))]
    have cI := conv (u a) (u b)
    --> cI : line a b (u a) (u b) x ^ 2 ≤ line a b (u a ^ 2) (u b ^ 2) x
    have cZ := conv za zb
    --> cZ : line a b za zb x ^ 2 ≤ line a b (za ^ 2) (zb ^ 2) x
    have cQ : line a b qa qb x ^ 2 ≤ Q := (conv qa qb).trans (by
      --> ⊢ line a b (qa ^ 2) (qb ^ 2) x ≤ Q
      rw [ex]; /-> ⊢ (1 - (x - a) / h) * qa ^ 2 + (x - a) / h * qb ^ 2 ≤ Q -/ nlinarith [mul_le_mul_of_nonneg_left Qb t0, mul_le_mul_of_nonneg_left Qa (sub_nonneg.2 t1)])
    have bB : B ≤ κ * (9 / h ^ 2) + line a b qa qb x := by
      have e : κ * (9 / h ^ 2) = 9 * κ / h ^ 2 := by ring
      rw [ex, e]
      --> ⊢ B ≤ 9 * κ / h ^ 2 + ((1 - (x - a) / h) * qa + (x - a) / h * qb)
      nlinarith [mul_le_mul_of_nonneg_left hb t0, mul_le_mul_of_nonneg_left ha (sub_nonneg.2 t1)]
    have ux : u x = line a b (u a) (u b) x + w x := by simp [w]
    simp only [L]
    --> ⊢ line a b qa qb x * line a b (u a) (u b) x ^ 2 + 2 * line a b za zb x * line a b (u a) (u b) x - 2 / B * (Q * line a b (u a ^ 2) (u b ^ 2) x + line a b (za ^ 2) (zb ^ 2) x) - E / η ≤ …
    generalize line a b qa qb x = Q1 at *
    --> Q1 : ℝ;  hq' : Q1 + η ≤ q x;  cQ : Q1 ^ 2 ≤ Q;  bB : B ≤ κ * (9 / h ^ 2) + Q1
    --> ⊢ Q1 * line a b (u a) (u b) x ^ 2 + … - … - E / η ≤ …
    generalize line a b (u a) (u b) x = I at *
    --> I : ℝ;  cI : I ^ 2 ≤ line a b (u a ^ 2) (u b ^ 2) x;  ux : u x = I + w x
    --> ⊢ Q1 * I ^ 2 + 2 * line a b za zb x * I - … - E / η ≤ …
    generalize line a b za zb x = Z at *
    --> Z : ℝ;  hg' : (g x - Z) ^ 2 ≤ E;  cZ : Z ^ 2 ≤ line a b (za ^ 2) (zb ^ 2) x
    --> ⊢ Q1 * I ^ 2 + 2 * Z * I - … - E / η ≤ …
    generalize line a b (u a ^ 2) (u b ^ 2) x = I2 at *
    --> I2 : ℝ;  cI : I ^ 2 ≤ I2
    --> ⊢ Q1 * I ^ 2 + 2 * Z * I - 2 / B * (Q * I2 + line a b (za ^ 2) (zb ^ 2) x) - E / η ≤ …
    generalize line a b (za ^ 2) (zb ^ 2) x = Z2 at *
    --> Z2 : ℝ;  cZ : Z ^ 2 ≤ Z2  ⊢ Q1 * I ^ 2 + 2 * Z * I - 2 / B * (Q * I2 + Z2) - E / η ≤ …
    generalize κ * (9 / h ^ 2) = β at *
    --> β : ℝ;  bB : B ≤ β + Q1
    --> ⊢ Q1 * I ^ 2 + 2 * Z * I - 2 / B * (Q * I2 + Z2) - E / η ≤ β * w x ^ 2 + (q x * u x ^ 2 + 2 * g x * u x)
    generalize w x = W at *
    --> W : ℝ;  ux : u x = I + W
    --> ⊢ Q1 * I ^ 2 + 2 * Z * I - 2 / B * (Q * I2 + Z2) - E / η ≤ β * W ^ 2 + (q x * u x ^ 2 + 2 * g x * u x)
    rw [ux]
    --> ⊢ Q1 * I ^ 2 + 2 * Z * I - 2 / B * (Q * I2 + Z2) - E / η ≤ β * W ^ 2 + (q x * (I + W) ^ 2 + 2 * g x * (I + W))
    generalize g x = G at *
    --> G : ℝ;  hg' : (G - Z) ^ 2 ≤ E
    --> ⊢ Q1 * I ^ 2 + 2 * Z * I - 2 / B * (Q * I2 + Z2) - E / η ≤ β * W ^ 2 + (q x * (I + W) ^ 2 + 2 * G * (I + W))
    generalize q x = q0 at *
    --> q0 : ℝ;  hq' : Q1 + η ≤ q0
    --> ⊢ Q1 * I ^ 2 + 2 * Z * I - 2 / B * (Q * I2 + Z2) - E / η ≤ β * W ^ 2 + (q0 * (I + W) ^ 2 + 2 * G * (I + W))
    have s1 : (Q1 + η) * (I + W) ^ 2 ≤ q0 * (I + W) ^ 2 := mul_le_mul_of_nonneg_right hq' (sq_nonneg _)
    have s2 : -(E / η) ≤ η * (I + W) ^ 2 + 2 * (G - Z) * (I + W) := by
      have : 0 ≤ η * ((I + W) + (G - Z) / η) ^ 2 := by positivity
      have e : η * ((I + W) + (G - Z) / η) ^ 2 = η * (I + W) ^ 2 + 2 * (G - Z) * (I + W) + (G - Z) ^ 2 / η := by field_simp; /-> ⊢ (η * (I + W) + (G - Z)) ^ 2 = η * (I + W) * (η * (I + W) + (G - Z) * 2) + (G - Z) ^ 2 -/ ring
      have : (G - Z) ^ 2 / η ≤ E / η := div_le_div_of_nonneg_right hg' hη.le
      linarith
    have s3 : -(2 / B * (Q * I2 + Z2)) ≤ (β + Q1) * W ^ 2 + 2 * (Q1 * I + Z) * W := by
      have h1 : B * W ^ 2 ≤ (β + Q1) * W ^ 2 := mul_le_mul_of_nonneg_right bB (sq_nonneg _)
      have h2 : 0 ≤ B * (W + (Q1 * I + Z) / B) ^ 2 := by positivity
      have e : B * (W + (Q1 * I + Z) / B) ^ 2 = B * W ^ 2 + 2 * (Q1 * I + Z) * W + (Q1 * I + Z) ^ 2 / B := by field_simp; /-> ⊢ (B * W + (Q1 * I + Z)) ^ 2 = B * W * (B * W + (Q1 * I + Z) * 2) + (Q1 * I + Z) ^ 2 -/ ring
      have h3 : (Q1 * I + Z) ^ 2 ≤ 2 * (Q * I2 + Z2) := by
        have : (Q1 * I) ^ 2 ≤ Q * I2 := by
          rw [mul_pow]; /-> ⊢ Q1 ^ 2 * I ^ 2 ≤ Q * I2 -/ exact mul_le_mul cQ cI (sq_nonneg _) ((sq_nonneg _).trans cQ)
        nlinarith [sq_nonneg (Q1 * I - Z)]
      have : (Q1 * I + Z) ^ 2 / B ≤ 2 * (Q * I2 + Z2) / B := div_le_div_of_nonneg_right h3 hB.le
      have e2 : 2 / B * (Q * I2 + Z2) = 2 * (Q * I2 + Z2) / B := by ring
      linarith
    nlinarith
  have cw : Continuous w := cc.sub (cl _ _)
  rw [intervalIntegral.integral_add (Continuous.intervalIntegrable (by fun_prop) _ _) (cq.add cg),
    intervalIntegral.integral_add cq cg, intervalIntegral.integral_const_mul] at mono
  --> mono : ∫ (x : ℝ) in a..b, L x ≤ (κ * (9 / h ^ 2) * ∫ (x : ℝ) in a..b, w x ^ 2) + ((∫ (x : ℝ) in a..b, q x * u x ^ 2) + ∫ (x : ℝ) in a..b, 2 * g x * u x)
  have val : ∫ x in a..b, L x = cellForm h κ qa qb B Q za zb (u a) (u b) - h * (E / η) - κ * (s ^ 2 * h) := by
    have e : ∀ x, L x = (qa * u a ^ 2 + 2 * za * u a - 2 / B * (Q * u a ^ 2 + za ^ 2) - E / η) +
        ((qb - qa) / h * u a ^ 2 + 2 * qa * u a * s + 2 * ((zb - za) / h * u a + za * s) - 2 / B * (Q * ((u b ^ 2 - u a ^ 2) / h) + (zb ^ 2 - za ^ 2) / h)) * (x - a) +
        (2 * ((qb - qa) / h) * u a * s + qa * s ^ 2 + 2 * ((zb - za) / h) * s) * (x - a) ^ 2 + (qb - qa) / h * s ^ 2 * (x - a) ^ 3 := by
      intro x; simp only [L, line, ← hdef, hs]; /-> x : ℝ  ⊢ (long) -/ ring
    simp only [e]
    --> ⊢ ∫ (x : ℝ) in a..b, qa * u a ^ 2 + 2 * za * u a - 2 / B * (Q * u a ^ 2 + za ^ 2) - E / η + ((qb - qa) / h * u a ^ 2 + 2 * qa * u a * s + 2 * ((zb - za) / h * u a + za * s) - 2 / B * (Q * ((u b ^ 2 - u a ^ 2) / h) + (zb ^ 2 - za ^ 2) / h)) * (x - a) + (2 * ((qb - qa) / h) * u a * s + qa * s ^ 2 + 2 * ((zb - za) / h) * s) * (x - a) ^ 2 + (qb - qa) / h * s ^ 2 * (x - a) ^ 3 = …
    rw [cubic, ← hdef, cellForm, hs]
    field_simp
    ring
  rw [val] at mono
  --> mono : cellForm h κ qa qb B Q za zb (u a) (u b) - h * (E / η) - κ * (s ^ 2 * h) ≤ …
  have e1 : κ * (9 / h ^ 2 * ∫ x in a..b, w x ^ 2) = κ * (9 / h ^ 2) * ∫ x in a..b, w x ^ 2 := by ring
  rw [e1] at K
  --> K : κ * (9 / h ^ 2) * ∫ (x : ℝ) in a..b, w x ^ 2 ≤ κ * ((∫ (x : ℝ) in a..b, u' x ^ 2) - s ^ 2 * h)
  nlinarith

end Low
end
end

-- Module LowFE
section
open MeasureTheory Set Real QM
noncomputable section
namespace Low

/-- The Coulomb singularity in the first cell. -/
theorem first {h : ℝ} (hh : 0 < h) {R R' : ℝ → ℝ} (hR : ∀ x, HasDerivAt R (R' x) x) (cR' : Continuous R') :
    ∫ x in (0)..h, x * R x ^ 2 ≤ h * ∫ x in (0)..h, (R x + x * R' x) ^ 2 := by
  have cR : Continuous R := continuous_iff_continuousAt.2 fun x => (hR x).continuousAt
  have d : ∀ x ∈ uIcc 0 h, HasDerivAt (fun x => (1 - x / h) * x * R x ^ 2)
      ((-(1 / h) * x + (1 - x / h)) * R x ^ 2 + (1 - x / h) * x * (2 * R x * R' x)) x := by
    intro x _
    --> x : ℝ;  a✝ : x ∈ uIcc 0 h
    have := ((((hasDerivAt_id x).div_const h).const_sub 1).mul (hasDerivAt_id x)).mul ((hR x).pow 2)
    --> this : HasDerivAt ((fun x => 1 - id x / h) * id * R ^ 2) ((-(1 / h) * id x + (1 - id x / h) * 1) * (R ^ 2) x + ((fun x => 1 - id x / h) * id) x * (↑2 * R x ^ (2 - 1) * R' x)) x
    refine this.congr_deriv ?_
    --> ⊢ (-(1 / h) * id x + (1 - id x / h) * 1) * (R ^ 2) x + ((fun x => 1 - id x / h) * id) x * (↑2 * R x ^ (2 - 1) * R' x) = … + (1 - x / h) * x * (2 * R x * R' x)
    simp
  have z := intervalIntegral.integral_eq_sub_of_hasDerivAt d (Continuous.intervalIntegrable (by fun_prop) _ _)
  --> z : ∫ (y : ℝ) in 0..h, (-(1 / h) * y + (1 - y / h)) * R y ^ 2 + (1 - y / h) * y * (2 * R y * R' y) = (1 - h / h) * h * R h ^ 2 - (1 - 0 / h) * 0 * R 0 ^ 2
  have e : (1 - h / h) * h * R h ^ 2 - (1 - 0 / h) * 0 * R 0 ^ 2 = 0 := by field_simp; /-> ⊢ h ^ 2 * (1 - 1) * R h ^ 2 - 0 * (h - 0) * R 0 ^ 2 = h * 0 -/ ring
  rw [e] at z
  --> z : ∫ (y : ℝ) in 0..h, (-(1 / h) * y + (1 - y / h)) * R y ^ 2 + (1 - y / h) * y * (2 * R y * R' y) = 0
  have m := intervalIntegral.integral_mono_on hh.le (μ := volume)
    (f := fun x => ((-(1 / h) * x + (1 - x / h)) * R x ^ 2 + (1 - x / h) * x * (2 * R x * R' x)) + 1 / h * (x * R x ^ 2)) (g := fun x => (R x + x * R' x) ^ 2)
    (Continuous.intervalIntegrable (by fun_prop) _ _) (Continuous.intervalIntegrable (by fun_prop) _ _) (fun x hx => by
      --> x : ℝ;  hx : x ∈ Icc 0 h
      --> ⊢ (-(1 / h) * x + (1 - x / h)) * R x ^ 2 + (1 - x / h) * x * (2 * R x * R' x) + 1 / h * (x * R x ^ 2) ≤ (R x + x * R' x) ^ 2
      have : 0 ≤ x * R x ^ 2 / h * (1 - x / h) := by
        have : 0 ≤ 1 - x / h := by rw [sub_nonneg, div_le_one hh]; /-> ⊢ x ≤ h -/ exact hx.2
        have := hx.1
        --> this : 0 ≤ x
        positivity
      have e : (R x + x * R' x) ^ 2 - (((-(1 / h) * x + (1 - x / h)) * R x ^ 2 + (1 - x / h) * x * (2 * R x * R' x)) + 1 / h * (x * R x ^ 2)) =
        x ^ 2 * (R' x + R x / h) ^ 2 + x * R x ^ 2 / h * (1 - x / h) := by field_simp; /-> ⊢ h * ((R x + x * R' x) ^ 2 * h - R x * (R x * (-x + (h - x)) + x * R' x * (h - x) * 2 + R x * x)) = x * (x * (R' x * h + R x) ^ 2 + R x ^ 2 * (h - x)) -/ ring
      nlinarith [mul_nonneg (sq_nonneg x) (sq_nonneg (R' x + R x / h))])
  --> m : ∫ (u : ℝ) in 0..h, (-(1 / h) * u + (1 - u / h)) * R u ^ 2 + (1 - u / h) * u * (2 * R u * R' u) + 1 / h * (u * R u ^ 2) ≤ ∫ (u : ℝ) in 0..h, (R u + u * R' u) ^ 2
  rw [intervalIntegral.integral_add (Continuous.intervalIntegrable (by fun_prop) _ _) (Continuous.intervalIntegrable (by fun_prop) _ _), z,
    intervalIntegral.integral_const_mul, zero_add, div_mul_eq_mul_div, one_mul, div_le_iff₀ hh] at m
  --> m : ∫ (x : ℝ) in 0..h, x * R x ^ 2 ≤ (∫ (u : ℝ) in 0..h, (R u + u * R' u) ^ 2) * h
  linarith

/-- The mesh and the coefficients of the lower bound. -/
structure Mesh where
  N : ℕ
  t : ℕ → ℝ
  qa : ℕ → ℝ
  qb : ℕ → ℝ
  B : ℕ → ℝ
  Q : ℕ → ℝ
  η : ℝ

def kap (t : ℕ → ℝ) (k : ℕ) : ℝ := if k = 0 then 1 / 2 - 10 * t 1 else 1 / 2

structure Mesh.Ok (m : Mesh) (l : ℕ) (S : ℝ → ℝ) : Prop where
  cont : Continuous S
  N : 0 < m.N
  zero : m.t 0 = 0
  mono : ∀ k < m.N, m.t k < m.t (k + 1)
  η : 0 < m.η
  first : 10 * m.t 1 ≤ 1 / 2
  B : ∀ k < m.N, 0 < m.B k
  Ba : ∀ k < m.N, m.B k ≤ 9 * kap m.t k / (m.t (k + 1) - m.t k) ^ 2 + m.qa k
  Bb : ∀ k < m.N, m.B k ≤ 9 * kap m.t k / (m.t (k + 1) - m.t k) ^ 2 + m.qb k
  Qa : ∀ k < m.N, m.qa k ^ 2 ≤ m.Q k
  Qb : ∀ k < m.N, m.qb k ^ 2 ≤ m.Q k
  q0 : ∀ x ∈ Ioo 0 (m.t 1), line 0 (m.t 1) (m.qa 0) (m.qb 0) x + m.η ≤ S x
  q : ∀ k < m.N, 0 < k → ∀ x ∈ Ioo (m.t k) (m.t (k + 1)),
    line (m.t k) (m.t (k + 1)) (m.qa k) (m.qb k) x + m.η ≤ S x - 10 / x + l * (l + 1) / 2 / x ^ 2

theorem Mesh.Ok.pos {m : Mesh} {l : ℕ} {S : ℝ → ℝ} (h : m.Ok l S) {k : ℕ} (hk : k ≤ m.N) (h0 : 0 < k) : 0 < m.t k := by
  induction k with
  --> hk : 0 ≤ m.N;  h0 : 0 < 0  ⊢ 0 < m.t 0
  | zero => omega
  | succ k ih =>
    --> ih : k ≤ m.N → 0 < k → 0 < m.t k;  hk : k + 1 ≤ m.N;  h0 : 0 < k + 1  ⊢ 0 < m.t (k + 1)
    rcases Nat.eq_zero_or_pos k with h' | h'
    --> h' : k = 0
    · subst h'; have := h.mono 0 (by omega); /-> ih : 0 ≤ m.N → 0 < 0 → 0 < m.t 0;  hk : 0 + 1 ≤ m.N;  h0 : 0 < 0 + 1;  this : m.t 0 < m.t (0 + 1)  ⊢ 0 < m.t (0 + 1) -/ rwa [h.zero] at this
    --> h' : k > 0
    · exact (ih (by omega) h').trans (h.mono k (by omega))

theorem Mesh.Ok.bound {m : Mesh} {l : ℕ} {S : ℝ → ℝ} (h : m.Ok l S) {R : ℝ → ℝ} (hR : Test R) {g : ℝ → ℝ} (cg : Continuous g)
    {E : ℕ → ℝ} (hE : ∀ k < m.N, ∀ x ∈ Ioo (m.t k) (m.t (k + 1)), (g x - line (m.t k) (m.t (k + 1)) (g (m.t k)) (g (m.t (k + 1))) x) ^ 2 ≤ E k) :
    (∑ k ∈ Finset.range m.N, (cellForm (m.t (k + 1) - m.t k) (kap m.t k) (m.qa k) (m.qb k) (m.B k) (m.Q k) (g (m.t k)) (g (m.t (k + 1)))
      (m.t k * R (m.t k)) (m.t (k + 1) * R (m.t (k + 1))) - (m.t (k + 1) - m.t k) * (E k / m.η))) - m.t m.N * R (m.t m.N) ^ 2 / 2 ≤
    radialEnergy (fun r => if r < m.t m.N then 1 else 0) (fun r => if r < m.t m.N then S r - 10 / r else 0) l R +
      ∫ r in (0)..m.t m.N, 2 * g r * (r * R r) := by
  have cS := h.cont
  --> cS : Continuous S
  have dR : ∀ x, HasDerivAt R (deriv R x) x := fun x => (hR.smooth.differentiable (by simp)).differentiableAt.hasDerivAt
  have cR' : Continuous (deriv R) := hR.smooth.continuous_deriv (by simp)
  have cR : Continuous R := hR.smooth.continuous
  have hN := h.pos le_rfl h.N
  --> hN : 0 < m.t m.N
  have du : ∀ x, HasDerivAt (fun x => x * R x) (R x + x * deriv R x) x := by
    intro x; exact ((hasDerivAt_id x).mul (dR x)).congr_deriv (by simp)
  -- the continuous integrand
  let F := fun r => (r ^ 2 * deriv R r ^ 2 + l * (l + 1) * R r ^ 2) / 2 + (r ^ 2 * S r - 10 * r) * R r ^ 2
  have cF : Continuous F := by simp only [F]; /-> ⊢ Continuous fun r => (r ^ 2 * deriv R r ^ 2 + ↑l * (↑l + 1) * R r ^ 2) / 2 + (r ^ 2 * S r - 10 * r) * R r ^ 2 -/ fun_prop
  have rad : radialEnergy (fun r => if r < m.t m.N then 1 else 0) (fun r => if r < m.t m.N then S r - 10 / r else 0) l R = ∫ r in (0)..m.t m.N, F r := by
    rw [radialEnergy, intervalIntegral.integral_of_le hN.le, integral_Ioc_eq_integral_Ioo, ← integral_indicator measurableSet_Ioi, ← integral_indicator measurableSet_Ioo]
    --> ⊢ ∫ (x : ℝ), (Ioi 0).indicator (fun r => (if r < m.t m.N then 1 else 0) * ((r ^ 2 * deriv R r ^ 2 + ↑l * (↑l + 1) * R r ^ 2) / 2) + (r ^ 2 * …) * R r ^ 2) x = ∫ (x : ℝ), (Ioo 0 (m.t m.N)).indicator F x ∂volume
    congr 1; funext r
    --> r : ℝ  ⊢ (Ioi 0).indicator … r = (Ioo 0 (m.t m.N)).indicator F r
    simp only [indicator, mem_Ioi, mem_Ioo, F]
    --> ⊢ (if 0 < r then … else 0) = if 0 < r ∧ r < m.t m.N then (r ^ 2 * deriv R r ^ 2 + ↑l * (↑l + 1) * R r ^ 2) / 2 + (r ^ 2 * S r - 10 * r) * R r ^ 2 else 0
    by_cases h0 : 0 < r <;> by_cases h1 : r < m.t m.N <;> simp only [h0, h1, if_true, if_false, and_true, and_false, and_self]
    --> h0 : 0 < r;  h1 : r < m.t m.N  ⊢ 1 * … + r ^ 2 * (S r - 10 / r) * R r ^ 2 = …
    · have := h0.ne'
      --> this : r ≠ 0
      field_simp
    --> h0 : 0 < r;  h1 : ¬r < m.t m.N
    --> ⊢ 0 * ((r ^ 2 * deriv R r ^ 2 + ↑l * (↑l + 1) * R r ^ 2) / 2) + r ^ 2 * 0 * R r ^ 2 = 0
    · ring
  have parts : ∫ r in (0)..m.t m.N, ((R r ^ 2 + 2 * r * R r * deriv R r) / 2) = m.t m.N * R (m.t m.N) ^ 2 / 2 := by
    have d : ∀ x ∈ uIcc 0 (m.t m.N), HasDerivAt (fun x => x * R x ^ 2 / 2) ((R x ^ 2 + 2 * x * R x * deriv R x) / 2) x := by
      intro x _
      --> x : ℝ;  a✝ : x ∈ uIcc 0 (m.t m.N)
      have := ((hasDerivAt_id x).mul ((dR x).pow 2)).div_const 2
      --> this : HasDerivAt (fun x => (id * R ^ 2) x / 2) ((1 * (R ^ 2) x + id x * (↑2 * R x ^ (2 - 1) * deriv R x)) / 2) x
      refine this.congr_deriv ?_
      --> ⊢ (1 * (R ^ 2) x + id x * (↑2 * R x ^ (2 - 1) * deriv R x)) / 2 = (R x ^ 2 + 2 * x * R x * deriv R x) / 2
      simp; /-> ⊢ x * (2 * R x * deriv R x) = 2 * x * R x * deriv R x -/ ring
    rw [intervalIntegral.integral_eq_sub_of_hasDerivAt d (Continuous.intervalIntegrable (by fun_prop) _ _)]
    --> ⊢ m.t m.N * R (m.t m.N) ^ 2 / 2 - 0 * R 0 ^ 2 / 2 = m.t m.N * R (m.t m.N) ^ 2 / 2
    ring
  let G := fun r => F r + 2 * g r * (r * R r) + (R r ^ 2 + 2 * r * R r * deriv R r) / 2
  have cG : Continuous G := by simp only [G]; /-> ⊢ Continuous fun r => F r + 2 * g r * (r * R r) + (R r ^ 2 + 2 * r * R r * deriv R r) / 2 -/ fun_prop
  have tot : ∑ k ∈ Finset.range m.N, ∫ r in (m.t k)..(m.t (k + 1)), G r = (∫ r in (0)..m.t m.N, F r) + (∫ r in (0)..m.t m.N, 2 * g r * (r * R r)) + m.t m.N * R (m.t m.N) ^ 2 / 2 := by
    rw [intervalIntegral.sum_integral_adjacent_intervals fun k _ => cG.intervalIntegrable _ _, h.zero, ← parts,
      ← intervalIntegral.integral_add (Continuous.intervalIntegrable (by fun_prop) _ _) (Continuous.intervalIntegrable (by fun_prop) _ _),
      ← intervalIntegral.integral_add (Continuous.intervalIntegrable (by fun_prop) _ _) (Continuous.intervalIntegrable (by fun_prop) _ _)]
  have key : ∀ k ∈ Finset.range m.N, cellForm (m.t (k + 1) - m.t k) (kap m.t k) (m.qa k) (m.qb k) (m.B k) (m.Q k) (g (m.t k)) (g (m.t (k + 1)))
      (m.t k * R (m.t k)) (m.t (k + 1) * R (m.t (k + 1))) - (m.t (k + 1) - m.t k) * (E k / m.η) ≤ ∫ r in (m.t k)..(m.t (k + 1)), G r := by
    intro k hk
    --> k : ℕ;  hk : k ∈ Finset.range m.N
    have hk := Finset.mem_range.1 hk
    --> hk : k < m.N
    have lt := h.mono k hk
    --> lt : m.t k < m.t (k + 1)
    have kp : 0 ≤ kap m.t k := by unfold kap; /-> ⊢ 0 ≤ if k = 0 then 1 / 2 - 10 * m.t 1 else 1 / 2 -/ split_ifs <;> linarith [h.first]
    have i1 : IntervalIntegrable (fun x => (R x + x * deriv R x) ^ 2) volume (m.t k) (m.t (k + 1)) := Continuous.intervalIntegrable (by fun_prop) _ _
    have ig : IntervalIntegrable (fun x => 2 * g x * (x * R x)) volume (m.t k) (m.t (k + 1)) := Continuous.intervalIntegrable (by fun_prop) _ _
    rcases Nat.eq_zero_or_pos k with h0 | h0
    --> h0 : k = 0
    · subst h0
      --> hk✝ : 0 ∈ Finset.range m.N;  hk : 0 < m.N;  lt : m.t 0 < m.t (0 + 1);  kp : 0 ≤ kap m.t 0
      --> i1 : IntervalIntegrable (fun x => (R x + x * deriv R x) ^ 2) volume (m.t 0) (m.t (0 + 1))
      --> ig : IntervalIntegrable (fun x => 2 * g x * (x * R x)) volume (m.t 0) (m.t (0 + 1))
      --> ⊢ cellForm (m.t (0 + 1) - m.t 0) (kap m.t 0) (m.qa 0) (m.qb 0) (m.B 0) (m.Q 0) (g (m.t 0)) (g (m.t (0 + 1))) (m.t 0 * R (m.t 0)) (m.t (0 + 1) * R (m.t (0 + 1))) - (m.t (0 + 1) - m.t 0) * (E 0 / m.η) ≤ ∫ (r : ℝ) in m.t 0..m.t (0 + 1), G r
      have q0 := h.q0
      --> q0 : ∀ x ∈ Ioo 0 (m.t 1), line 0 (m.t 1) (m.qa 0) (m.qb 0) x + m.η ≤ S x
      have iq : IntervalIntegrable (fun x => S x * (x * R x) ^ 2) volume (m.t 0) (m.t (0 + 1)) := Continuous.intervalIntegrable (by fun_prop) _ _
      have c := cell lt du (by fun_prop) (q := S) (g := g) kp h.η (h.B 0 hk) iq ig (by rw [h.zero]; exact q0) (hE 0 hk) (h.Ba 0 hk) (h.Bb 0 hk) (h.Qa 0 hk) (h.Qb 0 hk)
      --> c : cellForm (m.t (0 + 1) - m.t 0) (kap m.t 0) (m.qa 0) (m.qb 0) (m.B 0) (m.Q 0) (g (m.t 0)) (g (m.t (0 + 1))) (m.t 0 * R (m.t 0)) (m.t (0 + 1) * R (m.t (0 + 1))) - (m.t (0 + 1) - m.t 0) * (E 0 / m.η) ≤ ((kap m.t 0 * ∫ (x : ℝ) in m.t 0..m.t (0 + 1), (R x + x * deriv R x) ^ 2) + ∫ (x : ℝ) in m.t 0..m.t (0 + 1), S x * (x * R x) ^ 2) + ∫ (x : ℝ) in m.t 0..m.t (0 + 1), 2 * g x * (x * R x)
      refine c.trans ?_
      --> ⊢ ((kap m.t 0 * ∫ (x : ℝ) in m.t 0..m.t (0 + 1), (R x + x * deriv R x) ^ 2) + ∫ (x : ℝ) in m.t 0..m.t (0 + 1), S x * (x * R x) ^ 2) + ∫ (x : ℝ) in m.t 0..m.t (0 + 1), 2 * g x * (x * R x) ≤ …
      have f := Low.first (h.pos (by omega) one_pos) dR cR'
      --> f : ∫ (x : ℝ) in 0..m.t 1, x * R x ^ 2 ≤ m.t 1 * ∫ (x : ℝ) in 0..m.t 1, (R x + x * deriv R x) ^ 2
      simp only [zero_add, h.zero] at *
      --> lt : 0 < m.t 1;  i1 : IntervalIntegrable (fun x => (R x + x * deriv R x) ^ 2) volume 0 (m.t 1)
      --> ig : IntervalIntegrable (fun x => 2 * g x * (x * R x)) volume 0 (m.t 1)
      --> iq : IntervalIntegrable (fun x => S x * (x * R x) ^ 2) volume 0 (m.t 1)
      --> c : cellForm (m.t 1 - 0) (kap m.t 0) (m.qa 0) (m.qb 0) (m.B 0) (m.Q 0) (g 0) (g (m.t 1)) (0 * R 0) (m.t 1 * R (m.t 1)) - (m.t 1 - 0) * (E 0 / m.η) ≤ ((kap m.t 0 * ∫ (x : ℝ) in 0..m.t 1, (R x + x * deriv R x) ^ 2) + ∫ (x : ℝ) in 0..m.t 1, S x * (x * R x) ^ 2) + ∫ (x : ℝ) in 0..m.t 1, 2 * g x * (x * R x)
      --> ⊢ ((kap m.t 0 * ∫ (x : ℝ) in 0..m.t 1, (R x + x * deriv R x) ^ 2) + ∫ (x : ℝ) in 0..m.t 1, S x * (x * R x) ^ 2) + ∫ (x : ℝ) in 0..m.t 1, 2 * g x * (x * R x) ≤ ∫ (r : ℝ) in 0..m.t 1, G r
      have e : ∫ r in (0)..m.t 1, G r = (1 / 2) * (∫ x in (0)..m.t 1, (R x + x * deriv R x) ^ 2) + (∫ x in (0)..m.t 1, S x * (x * R x) ^ 2) + (∫ x in (0)..m.t 1, 2 * g x * (x * R x)) -
          10 * (∫ x in (0)..m.t 1, x * R x ^ 2) + ∫ x in (0)..m.t 1, l * (l + 1) / 2 * R x ^ 2 := by
        rw [← intervalIntegral.integral_const_mul, ← intervalIntegral.integral_const_mul, ← intervalIntegral.integral_add (i1.const_mul _) iq,
          ← intervalIntegral.integral_add ((i1.const_mul _).add iq) ig, ← intervalIntegral.integral_sub (((i1.const_mul _).add iq).add ig) (Continuous.intervalIntegrable (by fun_prop) _ _),
          ← intervalIntegral.integral_add ((((i1.const_mul _).add iq).add ig).sub (Continuous.intervalIntegrable (by fun_prop) _ _)) (Continuous.intervalIntegrable (by fun_prop) _ _)]
        --> ⊢ ∫ (r : ℝ) in 0..m.t 1, G r = ∫ (x : ℝ) in 0..m.t 1, 1 / 2 * (R x + x * deriv R x) ^ 2 + S x * (x * R x) ^ 2 + 2 * g x * (x * R x) - 10 * (x * R x ^ 2) + ↑l * (↑l + 1) / 2 * R x ^ 2
        congr 1; funext r; simp only [G, F]; /-> r : ℝ  ⊢ (r ^ 2 * deriv R r ^ 2 + ↑l * (↑l + 1) * R r ^ 2) / 2 + (r ^ 2 * S r - 10 * r) * R r ^ 2 + 2 * g r * (r * R r) + (R r ^ 2 + 2 * r * R r * deriv R r) / 2 = 1 / 2 * (R r + r * deriv R r) ^ 2 + S r * (r * R r) ^ 2 + 2 * g r * (r * R r) - 10 * (r * R r ^ 2) + ↑l * (↑l + 1) / 2 * R r ^ 2 -/ ring
      have p : 0 ≤ ∫ x in (0)..m.t 1, l * (l + 1) / 2 * R x ^ 2 := intervalIntegral.integral_nonneg lt.le fun x _ => by positivity
      rw [e]
      --> ⊢ … ≤ ((((1 / 2 * ∫ (x : ℝ) in 0..m.t 1, (R x + x * deriv R x) ^ 2) + ∫ (x : ℝ) in 0..m.t 1, S x * (x * R x) ^ 2) + ∫ (x : ℝ) in 0..m.t 1, 2 * g x * (x * R x)) - 10 * ∫ (x : ℝ) in 0..m.t 1, x * R x ^ 2) + ∫ (x : ℝ) in 0..m.t 1, ↑l * (↑l + 1) / 2 * R x ^ 2
      simp only [kap, if_true]
      --> ⊢ (((1 / 2 - 10 * m.t 1) * …) + …) + … ≤ …
      linarith
    --> h0 : k > 0
    · have tk := h.pos hk.le h0
      --> tk : 0 < m.t k
      have e0 : ∀ x ∈ Ioc (m.t k) (m.t (k + 1)), (S x * x ^ 2 - 10 * x + l * (l + 1) / 2) * R x ^ 2 = (S x - 10 / x + l * (l + 1) / 2 / x ^ 2) * (x * R x) ^ 2 := by
        intro x hx
        --> x : ℝ;  hx : x ∈ Ioc (m.t k) (m.t (k + 1))
        have : x ≠ 0 := (tk.trans hx.1).ne'
        field_simp
      have iq0 : IntervalIntegrable (fun x => (S x * x ^ 2 - 10 * x + l * (l + 1) / 2) * R x ^ 2) volume (m.t k) (m.t (k + 1)) := Continuous.intervalIntegrable (by fun_prop) _ _
      have iq : IntervalIntegrable (fun x => (S x - 10 / x + l * (l + 1) / 2 / x ^ 2) * (x * R x) ^ 2) volume (m.t k) (m.t (k + 1)) :=
        iq0.congr (fun x hx => e0 x (by rwa [uIoc_of_le lt.le] at hx))
      have c := cell lt du (by fun_prop) (q := fun x => S x - 10 / x + l * (l + 1) / 2 / x ^ 2) (g := g) kp h.η (h.B k hk) iq ig (h.q k hk h0) (hE k hk) (h.Ba k hk) (h.Bb k hk) (h.Qa k hk) (h.Qb k hk)
      refine c.trans (le_of_eq ?_)
      --> ⊢ ((kap m.t k * ∫ (x : ℝ) in m.t k..m.t (k + 1), (R x + x * deriv R x) ^ 2) + ∫ (x : ℝ) in m.t k..m.t (k + 1), (S x - 10 / x + ↑l * (↑l + 1) / 2 / x ^ 2) * (x * R x) ^ 2) + ∫ (x : ℝ) in m.t k..m.t (k + 1), 2 * g x * (x * R x) = …
      have e1 : ∫ x in (m.t k)..(m.t (k + 1)), (S x - 10 / x + l * (l + 1) / 2 / x ^ 2) * (x * R x) ^ 2 = ∫ x in (m.t k)..(m.t (k + 1)), (S x * x ^ 2 - 10 * x + l * (l + 1) / 2) * R x ^ 2 := by
        refine intervalIntegral.integral_congr_ae (.of_forall fun x hx => (e0 x (by rwa [uIoc_of_le lt.le] at hx)).symm)
      rw [e1, kap, if_neg h0.ne', ← intervalIntegral.integral_const_mul, ← intervalIntegral.integral_add (i1.const_mul _) iq0, ← intervalIntegral.integral_add ((i1.const_mul _).add iq0) ig]
      --> ⊢ ∫ (x : ℝ) in m.t k..m.t (k + 1), 1 / 2 * (R x + x * deriv R x) ^ 2 + (S x * x ^ 2 - 10 * x + ↑l * (↑l + 1) / 2) * R x ^ 2 + 2 * g x * (x * R x) = …
      congr 1; funext r; simp only [G, F]; /-> r : ℝ  ⊢ 1 / 2 * (R r + r * deriv R r) ^ 2 + (S r * r ^ 2 - 10 * r + ↑l * (↑l + 1) / 2) * R r ^ 2 + 2 * g r * (r * R r) = (r ^ 2 * deriv R r ^ 2 + ↑l * (↑l + 1) * R r ^ 2) / 2 + (r ^ 2 * S r - 10 * r) * R r ^ 2 + 2 * g r * (r * R r) + (R r ^ 2 + 2 * r * R r * deriv R r) / 2 -/ ring
  have := Finset.sum_le_sum key
  --> this : ∑ i ∈ Finset.range m.N, (cellForm (m.t (i + 1) - m.t i) (kap m.t i) (m.qa i) (m.qb i) (m.B i) (m.Q i) (g (m.t i)) (g (m.t (i + 1))) (m.t i * R (m.t i)) (m.t (i + 1) * R (m.t (i + 1))) - (m.t (i + 1) - m.t i) * (E i / m.η)) ≤ ∑ i ∈ Finset.range m.N, ∫ (r : ℝ) in m.t i..m.t (i + 1), G r
  rw [tot] at this
  --> this : … ≤ ((∫ (r : ℝ) in 0..m.t m.N, F r) + ∫ (r : ℝ) in 0..m.t m.N, 2 * g r * (r * R r)) + m.t m.N * R (m.t m.N) ^ 2 / 2
  rw [rad]
  --> ⊢ … ≤ (∫ (r : ℝ) in 0..m.t m.N, F r) + …
  linarith

end Low
end
end

-- Module LowInterp
section
open MeasureTheory Set Real QM
noncomputable section
namespace Low

theorem interp {f f' f'' : ℝ → ℝ} {a b M : ℝ} (hab : a < b)
    (h : ∀ x ∈ Icc a b, HasDerivAt f (f' x) x ∧ HasDerivAt f' (f'' x) x ∧ |f'' x| ≤ M) {x : ℝ} (hx : x ∈ Icc a b) :
    |f x - line a b (f a) (f b) x| ≤ M * (b - a) ^ 2 / 8 := by
  have hM : 0 ≤ M := (abs_nonneg _).trans (h a ⟨le_rfl, hab.le⟩).2.2
  have hh : b - a ≠ 0 := by linarith
  have dl : ∀ x, HasDerivAt (line a b (f a) (f b)) ((f b - f a) / (b - a)) x := by
    intro x
    --> hx : x✝ ∈ Icc a b
    have := (((hasDerivAt_id x).sub_const a).const_mul ((f b - f a) / (b - a))).const_add (f a)
    --> this : HasDerivAt (fun x => f a + (f b - f a) / (b - a) * (id x - a)) ((f b - f a) / (b - a) * 1) x
    exact this.congr_deriv (by simp)
  have la : line a b (f a) (f b) a = f a := by simp [line]
  have lb : line a b (f a) (f b) b = f b := by simp only [line]; rw [div_mul_cancel₀ _ hh]; /-> ⊢ f a + (f b - f a) = f b -/ ring
  have h1 := min_ends_sub_le (f := fun x => f x - line a b (f a) (f b) x) (f' := fun x => f' x - (f b - f a) / (b - a)) (f'' := f'') (M := M)
    (fun x hx => ⟨(h x hx).1.sub (dl x), (h x hx).2.1.sub_const _, (le_abs_self _).trans (h x hx).2.2⟩) hM hx
  --> h1 : min (f a - line a b (f a) (f b) a) (f b - line a b (f a) (f b) b) - M * (b - a) ^ 2 / 8 ≤ f x - line a b (f a) (f b) x
  have h2 := min_ends_sub_le (f := fun x => -(f x - line a b (f a) (f b) x)) (f' := fun x => -(f' x - (f b - f a) / (b - a))) (f'' := fun x => -f'' x) (M := M)
    (fun x hx => ⟨((h x hx).1.sub (dl x)).neg, ((h x hx).2.1.sub_const _).neg, (neg_le_abs _).trans (h x hx).2.2⟩) hM hx
  --> h2 : min (-(f a - line a b (f a) (f b) a)) (-(f b - line a b (f a) (f b) b)) - M * (b - a) ^ 2 / 8 ≤ -(f x - line a b (f a) (f b) x)
  simp only [la, lb, sub_self, min_self, neg_zero, zero_sub] at h1 h2
  --> h1 : -(M * (b - a) ^ 2 / 8) ≤ f x - line a b (f a) (f b) x
  --> h2 : -(M * (b - a) ^ 2 / 8) ≤ -(f x - line a b (f a) (f b) x)
  rw [abs_le]
  --> ⊢ -(M * (b - a) ^ 2 / 8) ≤ f x - line a b (f a) (f b) x ∧ f x - line a b (f a) (f b) x ≤ M * (b - a) ^ 2 / 8
  constructor <;> linarith

theorem line_add (a b p q p' q' x : ℝ) : line a b (p + p') (q + q') x = line a b p q x + line a b p' q' x := by
  simp only [line]; /-> ⊢ p + p' + (q + q' - (p + p')) / (b - a) * (x - a) = p + (q - p) / (b - a) * (x - a) + (p' + (q' - p') / (b - a) * (x - a)) -/ ring
theorem line_mul (a b c p q x : ℝ) : line a b (c * p) (c * q) x = c * line a b p q x := by
  simp only [line]; /-> ⊢ c * p + (c * q - c * p) / (b - a) * (x - a) = c * (p + (q - p) / (b - a) * (x - a)) -/ ring
theorem line_sum {ι : Type*} (s : Finset ι) (a b : ℝ) (p q : ι → ℝ) (x : ℝ) :
    line a b (∑ i ∈ s, p i) (∑ i ∈ s, q i) x = ∑ i ∈ s, line a b (p i) (q i) x := by
  simp only [line, Finset.sum_add_distrib, ← Finset.sum_mul, ← Finset.sum_div, Finset.sum_sub_distrib]

theorem interp_gauss (t : ℝ) {a b x : ℝ} (hab : a < b) (hx : x ∈ Icc a b) :
    |exp (-t ^ 2 * x ^ 2) - line a b (exp (-t ^ 2 * a ^ 2)) (exp (-t ^ 2 * b ^ 2)) x| ≤ 2 * t ^ 2 * (b - a) ^ 2 / 8 := by
  refine interp (f := fun x => exp (-t ^ 2 * x ^ 2)) (f' := fun x => -2 * t ^ 2 * x * exp (-t ^ 2 * x ^ 2))
    (f'' := fun x => (4 * t ^ 4 * x ^ 2 - 2 * t ^ 2) * exp (-t ^ 2 * x ^ 2)) hab (fun y _ => ?_) hx
  --> y : ℝ;  x✝ : y ∈ Icc a b
  --> ⊢ HasDerivAt (fun x => rexp (-t ^ 2 * x ^ 2)) (-2 * t ^ 2 * y * rexp (-t ^ 2 * y ^ 2)) y ∧ HasDerivAt (fun x => -2 * t ^ 2 * x * rexp (-t ^ 2 * x ^ 2)) ((4 * t ^ 4 * y ^ 2 - 2 * t ^ 2) * rexp (-t ^ 2 * y ^ 2)) y ∧ |(4 * t ^ 4 * y ^ 2 - 2 * t ^ 2) * rexp (-t ^ 2 * y ^ 2)| ≤ 2 * t ^ 2
  have d := ((hasDerivAt_pow 2 y).const_mul (-t ^ 2)).exp
  --> d : HasDerivAt (fun x => rexp (-t ^ 2 * x ^ 2)) (rexp (-t ^ 2 * y ^ 2) * (-t ^ 2 * (↑2 * y ^ (2 - 1)))) y
  refine ⟨d.congr_deriv (by simp; ring), (((hasDerivAt_id y).const_mul (-2 * t ^ 2)).mul d).congr_deriv (by simp; ring), ?_⟩
  --> ⊢ |(4 * t ^ 4 * y ^ 2 - 2 * t ^ 2) * rexp (-t ^ 2 * y ^ 2)| ≤ 2 * t ^ 2
  have e1 : 0 < exp (-t ^ 2 * y ^ 2) := exp_pos _
  have e2 : exp (-t ^ 2 * y ^ 2) ≤ 1 := exp_le_one_iff.2 (by nlinarith [mul_nonneg (sq_nonneg t) (sq_nonneg y)])
  have e3 : t ^ 2 * y ^ 2 * exp (-t ^ 2 * y ^ 2) ≤ 1 / 2 := by
    have h : 1 + t ^ 2 * y ^ 2 / 1 ≤ exp (t ^ 2 * y ^ 2) := by have := add_one_le_exp (t ^ 2 * y ^ 2); /-> this : t ^ 2 * y ^ 2 + 1 ≤ rexp (t ^ 2 * y ^ 2) -/ linarith
    have h2 : 2 * (t ^ 2 * y ^ 2) ≤ exp (t ^ 2 * y ^ 2) := by
      have q := quadratic_le_exp_of_nonneg (mul_nonneg (sq_nonneg t) (sq_nonneg y))
      --> q : 1 + t ^ 2 * y ^ 2 + (t ^ 2 * y ^ 2) ^ 2 / 2 ≤ rexp (t ^ 2 * y ^ 2)
      nlinarith [sq_nonneg (t ^ 2 * y ^ 2 - 1)]
    rw [show -t ^ 2 * y ^ 2 = -(t ^ 2 * y ^ 2) by ring, exp_neg, ← div_eq_mul_inv, div_le_iff₀ (exp_pos _)]
    --> ⊢ t ^ 2 * y ^ 2 ≤ 1 / 2 * rexp (t ^ 2 * y ^ 2)
    linarith
  have e0 : 0 ≤ t ^ 2 * y ^ 2 * exp (-t ^ 2 * y ^ 2) := by positivity
  rw [abs_le]
  --> ⊢ -(2 * t ^ 2) ≤ … ∧ (4 * t ^ 4 * y ^ 2 - 2 * t ^ 2) * rexp (-t ^ 2 * y ^ 2) ≤ 2 * t ^ 2
  have t2 := sq_nonneg t
  --> t2 : 0 ≤ t ^ 2
  constructor
  --> ⊢ -(2 * t ^ 2) ≤ (4 * t ^ 4 * y ^ 2 - 2 * t ^ 2) * rexp (-t ^ 2 * y ^ 2)
  · nlinarith [mul_nonneg t2 (sub_nonneg.2 e2), mul_nonneg t2 e0]
  --> ⊢ (4 * t ^ 4 * y ^ 2 - 2 * t ^ 2) * rexp (-t ^ 2 * y ^ 2) ≤ 2 * t ^ 2
  · nlinarith [mul_nonneg t2 (sub_nonneg.2 e3), mul_nonneg t2 e1.le]

theorem interp_soft {ν : ℝ} (hν : 0 ≤ ν) {a b x : ℝ} (hab : a < b) (hx : x ∈ Icc a b) :
    |softCoulomb ν x - line a b (softCoulomb ν a) (softCoulomb ν b) x| ≤ 4 / (3 * √π) * ν ^ 3 * (b - a) ^ 2 / 8 := by
  have e : softCoulomb ν x - line a b (softCoulomb ν a) (softCoulomb ν b) x =
      2 / √π * ∫ t in (0)..ν, (exp (-t ^ 2 * x ^ 2) - line a b (exp (-t ^ 2 * a ^ 2)) (exp (-t ^ 2 * b ^ 2)) x) := by
    have i : ∀ y : ℝ, IntervalIntegrable (fun t => exp (-t ^ 2 * y ^ 2)) volume 0 ν := fun y => Continuous.intervalIntegrable (by fun_prop) _ _
    simp only [line]
    --> ⊢ softCoulomb ν x - (softCoulomb ν a + (softCoulomb ν b - softCoulomb ν a) / (b - a) * (x - a)) = 2 / √π * ∫ (t : ℝ) in 0..ν, rexp (-t ^ 2 * x ^ 2) - (rexp (-t ^ 2 * a ^ 2) + (rexp (-t ^ 2 * b ^ 2) - rexp (-t ^ 2 * a ^ 2)) / (b - a) * (x - a))
    rw [intervalIntegral.integral_sub (i x) ((i a).add ((((i b).sub (i a)).div_const _).mul_const _)), intervalIntegral.integral_add (i a) ((((i b).sub (i a)).div_const _).mul_const _),
      intervalIntegral.integral_mul_const, intervalIntegral.integral_div, intervalIntegral.integral_sub (i b) (i a)]
    --> ⊢ … = 2 / √π * ((∫ (x_1 : ℝ) in 0..ν, rexp (-x_1 ^ 2 * x ^ 2)) - ((∫ (x : ℝ) in 0..ν, rexp (-x ^ 2 * a ^ 2)) + ((∫ (x : ℝ) in 0..ν, rexp (-x ^ 2 * b ^ 2)) - ∫ (x : ℝ) in 0..ν, rexp (-x ^ 2 * a ^ 2)) / (b - a) * (x - a)))
    simp only [softCoulomb]; ring
  rw [e, abs_mul, abs_of_nonneg (by positivity)]
  --> ⊢ 2 / √π * |∫ (t : ℝ) in 0..ν, rexp (-t ^ 2 * x ^ 2) - line a b (rexp (-t ^ 2 * a ^ 2)) (rexp (-t ^ 2 * b ^ 2)) x| ≤ …
  have := intervalIntegral.abs_integral_le_integral_abs (f := fun t => exp (-t ^ 2 * x ^ 2) - line a b (exp (-t ^ 2 * a ^ 2)) (exp (-t ^ 2 * b ^ 2)) x) (μ := volume) hν
  --> this : |∫ (x_1 : ℝ) in 0..ν, rexp (-x_1 ^ 2 * x ^ 2) - line a b (rexp (-x_1 ^ 2 * a ^ 2)) (rexp (-x_1 ^ 2 * b ^ 2)) x| ≤ ∫ (x_1 : ℝ) in 0..ν, |rexp (-x_1 ^ 2 * x ^ 2) - line a b (rexp (-x_1 ^ 2 * a ^ 2)) (rexp (-x_1 ^ 2 * b ^ 2)) x|
  have m : ∫ t in (0)..ν, |exp (-t ^ 2 * x ^ 2) - line a b (exp (-t ^ 2 * a ^ 2)) (exp (-t ^ 2 * b ^ 2)) x| ≤ ∫ t in (0)..ν, 2 * (b - a) ^ 2 / 8 * t ^ 2 := by
    refine intervalIntegral.integral_mono_on hν (Continuous.intervalIntegrable (by unfold line; fun_prop) _ _) (Continuous.intervalIntegrable (by fun_prop) _ _) fun t _ => ?_
    --> t : ℝ;  x✝ : t ∈ Icc 0 ν  ⊢ … ≤ 2 * (b - a) ^ 2 / 8 * t ^ 2
    exact (interp_gauss t hab hx).trans (le_of_eq (by ring))
  rw [intervalIntegral.integral_const_mul, integral_pow] at m
  --> m : … ≤ 2 * (b - a) ^ 2 / 8 * ((ν ^ (2 + 1) - 0 ^ (2 + 1)) / (↑2 + 1))
  have := mul_le_mul_of_nonneg_left (this.trans m) (show 0 ≤ 2 / √π by positivity)
  --> this : 2 / √π * … ≤ 2 / √π * (2 * (b - a) ^ 2 / 8 * ((ν ^ (2 + 1) - 0 ^ (2 + 1)) / (↑2 + 1)))
  refine this.trans (le_of_eq ?_)
  --> ⊢ 2 / √π * (2 * (b - a) ^ 2 / 8 * ((ν ^ (2 + 1) - 0 ^ (2 + 1)) / (↑2 + 1))) = …
  field_simp
  --> ⊢ 2 ^ 2 * (b - a) ^ 2 * (ν ^ (2 + 1) - 0 ^ (2 + 1)) * 3 = (b - a) ^ 2 * (↑2 + 1) * 4 * ν ^ 3
  norm_num
  --> ⊢ 4 * (b - a) ^ 2 * ν ^ 3 * 3 = (b - a) ^ 2 * 3 * 4 * ν ^ 3
  try ring

theorem interp_mode (l : ℕ) (α : ℝ) (hα : 0 ≤ α) {a b x : ℝ} (h0 : 0 ≤ a) (hab : a < b) (hx : x ∈ Icc a b) :
    |x ^ (l + 1) * exp (-α * x ^ 2) - line a b (a ^ (l + 1) * exp (-α * a ^ 2)) (b ^ (l + 1) * exp (-α * b ^ 2)) x| ≤
      exp (-α * a ^ 2) * (l * (l + 1) * b ^ (l - 1) + 2 * α * (2 * l + 3) * b ^ (l + 1) + 4 * α ^ 2 * b ^ (l + 3)) * (b - a) ^ 2 / 8 := by
  refine interp (f := fun x => x ^ (l + 1) * exp (-α * x ^ 2)) (f' := fun x => ((l + 1) * x ^ l - 2 * α * x ^ (l + 2)) * exp (-α * x ^ 2))
    (f'' := fun x => (l * (l + 1) * x ^ (l - 1) - 2 * α * (2 * l + 3) * x ^ (l + 1) + 4 * α ^ 2 * x ^ (l + 3)) * exp (-α * x ^ 2)) hab (fun y hy => ?_) hx
  --> y : ℝ;  hy : y ∈ Icc a b  ⊢ (long)
  have d := ((hasDerivAt_pow 2 y).const_mul (-α)).exp
  --> d : HasDerivAt (fun x => rexp (-α * x ^ 2)) (rexp (-α * y ^ 2) * (-α * (↑2 * y ^ (2 - 1)))) y
  --> ⊢ (long)
  refine ⟨((hasDerivAt_pow (l + 1) y).mul d).congr_deriv (by simp; ring), ?_, ?_⟩
  --> ⊢ HasDerivAt (fun x => ((↑l + 1) * x ^ l - 2 * α * x ^ (l + 2)) * rexp (-α * x ^ 2)) ((↑l * (↑l + 1) * y ^ (l - 1) - 2 * α * (2 * ↑l + 3) * y ^ (l + 1) + 4 * α ^ 2 * y ^ (l + 3)) * rexp (-α * y ^ 2)) y
  · have := (((hasDerivAt_pow l y).const_mul (l + 1 : ℝ)).sub ((hasDerivAt_pow (l + 2) y).const_mul (2 * α))).mul d
    --> this : HasDerivAt (((fun y => (↑l + 1) * y ^ l) - fun y => 2 * α * y ^ (l + 2)) * fun x => rexp (-α * x ^ 2)) (((↑l + 1) * (↑l * y ^ (l - 1)) - 2 * α * (↑(l + 2) * y ^ (l + 2 - 1))) * rexp (-α * y ^ 2) + ((fun y => (↑l + 1) * y ^ l) - fun y => 2 * α * y ^ (l + 2)) y * (rexp (-α * y ^ 2) * (-α * (↑2 * y ^ (2 - 1))))) y
    refine this.congr_deriv ?_
    --> ⊢ ((↑l + 1) * (↑l * y ^ (l - 1)) - 2 * α * (↑(l + 2) * y ^ (l + 2 - 1))) * rexp (-α * y ^ 2) + ((fun y => (↑l + 1) * y ^ l) - fun y => 2 * α * y ^ (l + 2)) y * (rexp (-α * y ^ 2) * (-α * (↑2 * y ^ (2 - 1)))) = … * rexp (-α * y ^ 2)
    simp; /-> ⊢ ((↑l + 1) * (↑l * y ^ (l - 1)) - 2 * α * ((↑l + 2) * y ^ (l + 1))) * rexp (-(α * y ^ 2)) + -(((↑l + 1) * y ^ l - 2 * α * y ^ (l + 2)) * (rexp (-(α * y ^ 2)) * (α * (2 * y)))) = … * rexp (-(α * y ^ 2)) -/ ring
  --> ⊢ |(↑l * (↑l + 1) * y ^ (l - 1) - 2 * α * (2 * ↑l + 3) * y ^ (l + 1) + 4 * α ^ 2 * y ^ (l + 3)) * rexp (-α * y ^ 2)| ≤ …
  · have y0 : 0 ≤ y := h0.trans hy.1
    have b0 : 0 ≤ b := h0.trans hab.le
    have p : ∀ n : ℕ, y ^ n ≤ b ^ n := fun n => pow_le_pow_left₀ y0 hy.2 n
    have ee : exp (-α * y ^ 2) ≤ exp (-α * a ^ 2) := by
      apply exp_le_exp.2
      --> ⊢ -α * y ^ 2 ≤ -α * a ^ 2
      nlinarith [mul_le_mul_of_nonneg_left (pow_le_pow_left₀ h0 hy.1 2) hα]
    rw [abs_mul, abs_of_pos (exp_pos _), mul_comm]
    --> ⊢ rexp (-α * y ^ 2) * |… + 4 * α ^ 2 * y ^ (l + 3)| ≤ …
    refine mul_le_mul ee ?_ (abs_nonneg _) (exp_pos _).le
    --> ⊢ … ≤ … + 4 * α ^ 2 * b ^ (l + 3)
    refine (abs_add_le _ _).trans (add_le_add ((abs_sub _ _).trans (add_le_add ?_ ?_)) ?_)
    --> ⊢ |↑l * (↑l + 1) * y ^ (l - 1)| ≤ ↑l * (↑l + 1) * b ^ (l - 1)
    · rw [abs_of_nonneg (by positivity)]; /-> ⊢ ↑l * (↑l + 1) * y ^ (l - 1) ≤ ↑l * (↑l + 1) * b ^ (l - 1) -/ exact mul_le_mul_of_nonneg_left (p _) (by positivity)
    --> ⊢ |2 * α * (2 * ↑l + 3) * y ^ (l + 1)| ≤ 2 * α * (2 * ↑l + 3) * b ^ (l + 1)
    · rw [abs_of_nonneg (by positivity)]; /-> ⊢ 2 * α * (2 * ↑l + 3) * y ^ (l + 1) ≤ 2 * α * (2 * ↑l + 3) * b ^ (l + 1) -/ exact mul_le_mul_of_nonneg_left (p _) (by positivity)
    --> ⊢ |4 * α ^ 2 * y ^ (l + 3)| ≤ 4 * α ^ 2 * b ^ (l + 3)
    · rw [abs_of_nonneg (by positivity)]; /-> ⊢ 4 * α ^ 2 * y ^ (l + 3) ≤ 4 * α ^ 2 * b ^ (l + 3) -/ exact mul_le_mul_of_nonneg_left (p _) (by positivity)

theorem inv_ge {a b x : ℝ} (ha : 0 < a) (hx : x ∈ Ioo a b) : line a b (-10 / a) (-10 / b) x ≤ -10 / x := by
  have hx0 : 0 < x := ha.trans hx.1
  have hb : 0 < b := hx0.trans hx.2
  have hh : 0 < b - a := by linarith [hx.1, hx.2]
  have e : -10 / x - line a b (-10 / a) (-10 / b) x = 10 * ((x - a) * (b - x)) / (a * b * x) := by
    simp only [line]; field_simp; /-> ⊢ -(a * b * (b - a)) - x * (-(b * (b - a)) + (-a - -b) * (x - a)) = (b - a) * (x - a) * (b - x) -/ ring
  have : 0 ≤ 10 * ((x - a) * (b - x)) / (a * b * x) := by
    have := hx.1; have := hx.2
    --> this✝ : a < x;  this : x < b
    have h1 : 0 ≤ x - a := by linarith
    have h2 : 0 ≤ b - x := by linarith
    positivity
  linarith

theorem cent_ge {a b x : ℝ} (ha : 0 < a) (hx : x ∈ Ioo a b) :
    line a b (1 / ((a + b) / 2) ^ 2 + (b - a) / ((a + b) / 2) ^ 3) (1 / ((a + b) / 2) ^ 2 + -(b - a) / ((a + b) / 2) ^ 3) x ≤ 1 / x ^ 2 := by
  have hx0 : 0 < x := ha.trans hx.1
  have hb : 0 < b := hx0.trans hx.2
  have hh : 0 < b - a := by linarith [hx.1, hx.2]
  set m := (a + b) / 2 with hm
  --> ⊢ line a b (1 / m ^ 2 + (b - a) / m ^ 3) (1 / m ^ 2 + -(b - a) / m ^ 3) x ≤ 1 / x ^ 2
  have m0 : 0 < m := by rw [hm]; /-> ⊢ 0 < (a + b) / 2 -/ linarith
  have e : line a b (1 / m ^ 2 + (b - a) / m ^ 3) (1 / m ^ 2 + -(b - a) / m ^ 3) x = 1 / m ^ 2 - 2 * (x - m) / m ^ 3 := by
    have : x - a = x - m + (b - a) / 2 := by rw [hm]; /-> ⊢ x - a = x - (a + b) / 2 + (b - a) / 2 -/ ring
    simp only [line, this]; field_simp; /-> ⊢ (b - a) * (m + (b - a)) * 2 + (m + -(b - a) - (m + (b - a))) * ((x - m) * 2 + (b - a)) = (b - a) * 2 * (m - (x - m) * 2) -/ ring
  have e2 : 1 / x ^ 2 - (1 / m ^ 2 - 2 * (x - m) / m ^ 3) = (x - m) ^ 2 * (2 * x + m) / (x ^ 2 * m ^ 3) := by field_simp; /-> ⊢ m ^ 3 - x ^ 2 * (m - 2 * (x - m)) = (x - m) ^ 2 * (x * 2 + m) -/ ring
  have : 0 ≤ (x - m) ^ 2 * (2 * x + m) / (x ^ 2 * m ^ 3) := by positivity
  rw [e]; /-> ⊢ 1 / m ^ 2 - 2 * (x - m) / m ^ 3 ≤ 1 / x ^ 2 -/ linarith

end Low
end
end

-- Module Geo
section
open QM
noncomputable section
namespace Geo

def Z (_ : ℕ) : ℝ := 10
def X (a k : ℕ) : ℝ :=
  if k = 0 then (if a = 1 ∨ a = 4 ∨ a = 7 ∨ a = 8 then 4.172 else if a = 2 ∨ a = 5 ∨ a = 10 ∨ a = 11 then -4.172 else 0)
  else if k = 1 then (if a = 0 ∨ a = 1 ∨ a = 2 ∨ a = 3 then 4.172 else if a = 6 ∨ a = 8 ∨ a = 11 ∨ a = 12 then -4.172 else 0)
  else (if a = 3 ∨ a = 7 ∨ a = 10 ∨ a = 12 then 4.172 else if a = 0 ∨ a = 4 ∨ a = 5 ∨ a = 6 then -4.172 else 0)

theorem nuclei_eq : nuclei = nucleiOf 13 Z X := by
  simp [nuclei, nucleiOf, Z, X, List.range_succ]

def P (a : ℕ) : Space := !₂[X a 0, X a 1, X a 2]

theorem sep_sq : ∀ a < 13, ∀ b < 13, a ≠ b → (34.81 : ℝ) ≤ (X a 0 - X b 0) ^ 2 + (X a 1 - X b 1) ^ 2 + (X a 2 - X b 2) ^ 2 := by
  intro a ha b hb hab
  --> a : ℕ;  ha : a < 13;  b : ℕ;  hb : b < 13;  hab : a ≠ b
  interval_cases a <;> interval_cases b <;> first | exact absurd rfl hab | (simp only [X]; norm_num)

theorem sep : ∀ a < 13, ∀ b < 13, a ≠ b → 5.9 ≤ ‖P a - P b‖ := by
  intro a ha b hb hab
  --> a : ℕ;  ha : a < 13;  b : ℕ;  hb : b < 13;  hab : a ≠ b
  have := sep_sq a ha b hb hab
  --> this : 34.81 ≤ (X a 0 - X b 0) ^ 2 + (X a 1 - X b 1) ^ 2 + (X a 2 - X b 2) ^ 2
  rw [EuclideanSpace.norm_eq]
  --> ⊢ 5.9 ≤ √(∑ i, ‖(P a - P b).ofLp i‖ ^ 2)
  apply Real.le_sqrt_of_sq_le
  --> ⊢ 5.9 ^ 2 ≤ ∑ i, ‖(P a - P b).ofLp i‖ ^ 2
  simp [P, Fin.sum_univ_three]
  --> ⊢ 5.9 ^ 2 ≤ (X a 0 - X b 0) ^ 2 + (X a 1 - X b 1) ^ 2 + (X a 2 - X b 2) ^ 2
  norm_num at this ⊢
  --> this : 3481 / 100 ≤ (X a 0 - X b 0) ^ 2 + (X a 1 - X b 1) ^ 2 + (X a 2 - X b 2) ^ 2
  --> ⊢ 3481 / 100 ≤ (X a 0 - X b 0) ^ 2 + (X a 1 - X b 1) ^ 2 + (X a 2 - X b 2) ^ 2
  linarith

end Geo
end
end

-- Module LowA
section
/-! The repulsion is bounded below by a one-body potential and a short-ranged remainder. -/
open MeasureTheory Real QM Finset
noncomputable section
namespace Low

/-- A mixture of smeared kernels, with reference charges on each atom. -/
structure Mix where
  J : ℕ
  L : ℕ → ℝ
  s : ℕ → ℝ
  G : ℕ
  q : ℕ → ℕ → ℝ
  v : ℕ → ℕ → ℝ
  hL : ∀ j < J, 0 ≤ L j
  hs : ∀ j < J, 0 < s j
  hv : ∀ j < J, ∀ g < G, 0 < v j g

variable (K : Mix)

/-- The smeared repulsion. -/
def Mix.ker (r : ℝ) : ℝ := ∑ j ∈ range K.J, K.L j * softCoulomb (1 / √(K.s j + K.s j)) r
/-- The remainder. -/
def Mix.rem (r : ℝ) : ℝ := 1 / r - K.ker r
def Mix.scr₁ (j : ℕ) (r : ℝ) : ℝ := ∑ g ∈ range K.G, K.q j g * softCoulomb (1 / √(K.s j + K.v j g)) r
/-- The screening by one atom's reference charges. -/
def Mix.scr (r : ℝ) : ℝ := ∑ j ∈ range K.J, K.L j * K.scr₁ j r
def Mix.ref₁ (j : ℕ) (r : ℝ) : ℝ := ∑ g ∈ range K.G, ∑ h ∈ range K.G,
  K.q j g * softCoulomb (1 / √(K.v j g + K.v j h)) r * K.q j h
/-- The interaction of two atoms' reference charges. -/
def Mix.ref (r : ℝ) : ℝ := ∑ j ∈ range K.J, K.L j * K.ref₁ j r
def Mix.own : ℝ := ∑ j ∈ range K.J, K.L j * (1 / √(2 * π * K.s j))

theorem swap3 {ι κ μ : Type*} (s : Finset ι) (t : Finset κ) (u : Finset μ) (f : ι → κ → μ → ℝ) :
    ∑ i ∈ s, ∑ a ∈ t, ∑ j ∈ u, f i a j = ∑ j ∈ u, ∑ i ∈ s, ∑ a ∈ t, f i a j := by
  rw [Finset.sum_congr rfl (fun i _ => Finset.sum_comm), Finset.sum_comm]

theorem Mix.onsager₁ {N : ℕ} (x : Config N) (n : ℕ) (P : ℕ → Space) {j : ℕ} (hj : j < K.J) :
    ∑ i, (∑ a ∈ range n, K.scr₁ j ‖x i - P a‖ - 1 / √(2 * π * K.s j)) - (∑ a ∈ range n, ∑ b ∈ range n, K.ref₁ j ‖P a - P b‖) / 2 ≤
      ∑ i, ∑ k ∈ .Iio i, softCoulomb (1 / √(K.s j + K.s j)) ‖x i - x k‖ := by
  have h := onsager_clouds x (w := fun _ => K.s j) (fun _ => K.hs j hj) (range n ×ˢ range K.G)
      (fun a => K.q j a.2) (fun a => P a.1) (v := fun a => K.v j a.2) (fun a ha => K.hv j hj a.2 (mem_range.1 (mem_product.1 ha).2))
  --> h : ∑ i, (∑ a ∈ range n ×ˢ range K.G, K.q j a.2 * softCoulomb (1 / √(K.s j + K.v j a.2)) ‖x i - P a.1‖ - 1 / √(2 * π * K.s j)) - (∑ a ∈ range n ×ˢ range K.G, ∑ b ∈ range n ×ˢ range K.G, K.q j a.2 * softCoulomb (1 / √(K.v j a.2 + K.v j b.2)) ‖P a.1 - P b.1‖ * K.q j b.2) / 2 ≤ ∑ i, ∑ j_1 < i, softCoulomb (1 / √(K.s j + K.s j)) ‖x i - x j_1‖
  simp only [sum_product] at h
  --> h : ∑ x_1, (∑ x_2 ∈ range n, ∑ x_3 ∈ range K.G, K.q j x_3 * softCoulomb (1 / √(K.s j + K.v j x_3)) ‖x x_1 - P x_2‖ - 1 / √(2 * π * K.s j)) - (∑ x ∈ range n, ∑ x_1 ∈ range K.G, ∑ x_2 ∈ range n, ∑ x_3 ∈ range K.G, K.q j x_1 * softCoulomb (1 / √(K.v j x_1 + K.v j x_3)) ‖P x - P x_2‖ * K.q j x_3) / 2 ≤ …
  refine (le_of_eq ?_).trans h
  --> ⊢ … = ∑ x_1, (∑ x_2 ∈ range n, ∑ x_3 ∈ range K.G, K.q j x_3 * softCoulomb (1 / √(K.s j + K.v j x_3)) ‖x x_1 - P x_2‖ - 1 / √(2 * π * K.s j)) - (∑ x ∈ range n, ∑ x_1 ∈ range K.G, ∑ x_2 ∈ range n, ∑ x_3 ∈ range K.G, K.q j x_1 * softCoulomb (1 / √(K.v j x_1 + K.v j x_3)) ‖P x - P x_2‖ * K.q j x_3) / 2
  simp only [Mix.scr₁, Mix.ref₁]
  --> ⊢ ∑ i, (∑ a ∈ range n, ∑ g ∈ range K.G, K.q j g * softCoulomb (1 / √(K.s j + K.v j g)) ‖x i - P a‖ - 1 / √(2 * π * K.s j)) - (∑ a ∈ range n, ∑ b ∈ range n, ∑ g ∈ range K.G, ∑ h ∈ range K.G, K.q j g * softCoulomb (1 / √(K.v j g + K.v j h)) ‖P a - P b‖ * K.q j h) / 2 = ∑ i, (∑ a ∈ range n, ∑ g ∈ range K.G, K.q j g * softCoulomb (1 / √(K.s j + K.v j g)) ‖x i - P a‖ - 1 / √(2 * π * K.s j)) - …
  congr 2
  --> ⊢ ∑ a ∈ range n, … = ∑ x ∈ range n, …
  refine sum_congr rfl fun a _ => ?_
  --> a : ℕ;  x✝ : a ∈ range n
  --> ⊢ … = ∑ x ∈ range K.G, ∑ x_1 ∈ range n, ∑ x_2 ∈ range K.G, K.q j x * softCoulomb (1 / √(K.v j x + K.v j x_2)) ‖P a - P x_1‖ * K.q j x_2
  rw [Finset.sum_comm]

theorem Mix.onsager {N : ℕ} (x : Config N) (n : ℕ) (P : ℕ → Space) :
    ∑ i, ∑ a ∈ range n, K.scr ‖x i - P a‖ - N * K.own - (∑ a ∈ range n, ∑ b ∈ range n, K.ref ‖P a - P b‖) / 2 ≤
      ∑ i, ∑ j ∈ .Iio i, K.ker ‖x i - x j‖ := by
  have h := sum_le_sum fun j (hj : j ∈ range K.J) => mul_le_mul_of_nonneg_left (K.onsager₁ x n P (mem_range.1 hj)) (K.hL j (mem_range.1 hj))
  --> h : ∑ i ∈ range K.J, K.L i * (∑ i_1, (∑ a ∈ range n, K.scr₁ i ‖x i_1 - P a‖ - 1 / √(2 * π * K.s i)) - (∑ a ∈ range n, ∑ b ∈ range n, K.ref₁ i ‖P a - P b‖) / 2) ≤ ∑ i ∈ range K.J, K.L i * ∑ i_1, ∑ k < i_1, softCoulomb (1 / √(K.s i + K.s i)) ‖x i_1 - x k‖
  refine (le_of_eq ?_).trans (h.trans (le_of_eq ?_))
  --> ⊢ … = ∑ i ∈ range K.J, K.L i * (∑ i_1, (∑ a ∈ range n, K.scr₁ i ‖x i_1 - P a‖ - 1 / √(2 * π * K.s i)) - (∑ a ∈ range n, ∑ b ∈ range n, K.ref₁ i ‖P a - P b‖) / 2)
  · simp only [Mix.scr, Mix.ref, swap3, Mix.own, mul_sub, sum_sub_distrib, ← mul_sum, ← sum_div, mul_div_assoc',
      sum_const, card_univ, Fintype.card_fin, nsmul_eq_mul]
    congr 2
    --> ⊢ ↑N * ∑ x ∈ range K.J, K.L x * 1 / √(2 * π * K.s x) = ∑ x ∈ range K.J, K.L x * (↑N * 1) / √(2 * π * K.s x)
    rw [mul_sum]
    --> ⊢ ∑ i ∈ range K.J, ↑N * (K.L i * 1 / √(2 * π * K.s i)) = ∑ x ∈ range K.J, K.L x * (↑N * 1) / √(2 * π * K.s x)
    refine sum_congr rfl fun j _ => by ring
  --> ⊢ ∑ i ∈ range K.J, K.L i * ∑ i_1, ∑ k < i_1, softCoulomb (1 / √(K.s i + K.s i)) ‖x i_1 - x k‖ = ∑ i, ∑ j < i, K.ker ‖x i - x j‖
  · simp only [Mix.ker, mul_sum]
    --> ⊢ ∑ x_1 ∈ range K.J, ∑ x_2, ∑ i < x_2, K.L x_1 * softCoulomb (1 / √(K.s x_1 + K.s x_1)) ‖x x_2 - x i‖ = ∑ i, ∑ j < i, ∑ j_1 ∈ range K.J, K.L j_1 * softCoulomb (1 / √(K.s j_1 + K.s j_1)) ‖x i - x j‖
    rw [Finset.sum_comm]
    --> ⊢ ∑ y, ∑ x_1 ∈ range K.J, ∑ i < y, K.L x_1 * softCoulomb (1 / √(K.s x_1 + K.s x_1)) ‖x y - x i‖ = …
    refine sum_congr rfl fun i _ => Finset.sum_comm

/-- The nuclei's attraction, screened. -/
def Mix.v0 (r : ℝ) : ℝ := K.scr r - 10 / r

theorem potential_ge {N : ℕ} (up : ℕ) (x : Config N) :
    ∑ i, ∑ a ∈ range 13, K.v0 ‖x i - Geo.P a‖ + ∑ i, ∑ j ∈ .Iio i, K.rem ‖x i - x j‖ +
      (nuclearRepulsion nuclei - N * K.own - (∑ a ∈ range 13, ∑ b ∈ range 13, K.ref ‖Geo.P a - Geo.P b‖) / 2) ≤
      (molecule N up nuclei).potential x := by
  have h := K.onsager x 13 Geo.P
  --> h : ∑ i, ∑ a ∈ range 13, K.scr ‖x i - Geo.P a‖ - ↑N * K.own - (∑ a ∈ range 13, ∑ b ∈ range 13, K.ref ‖Geo.P a - Geo.P b‖) / 2 ≤ ∑ i, ∑ j < i, K.ker ‖x i - x j‖
  have e : coulomb nuclei x = ∑ i, ∑ j ∈ .Iio i, 1 / ‖x i - x j‖ - ∑ i, ∑ a ∈ range 13, 10 / ‖x i - Geo.P a‖ := by
    simp only [coulomb, sum_sub_distrib]
    --> ⊢ ∑ x_1, ∑ j < x_1, 1 / ‖x x_1 - x j‖ - ∑ x_1, (List.map (fun n => n.1 / ‖x x_1 - n.2‖) nuclei).sum = ∑ x_1, ∑ j < x_1, 1 / ‖x x_1 - x j‖ - …
    congr 1
  simp only [molecule, e, Mix.v0, Mix.rem, sum_sub_distrib] at h ⊢
  --> ⊢ ∑ x_1, ∑ x_2 ∈ range 13, K.scr ‖x x_1 - Geo.P x_2‖ - ∑ x_1, ∑ x_2 ∈ range 13, 10 / ‖x x_1 - Geo.P x_2‖ + (∑ x_1, ∑ x_2 < x_1, 1 / ‖x x_1 - x x_2‖ - ∑ x_1, ∑ x_2 < x_1, K.ker ‖x x_1 - x x_2‖) + … ≤ ∑ i, ∑ j < i, 1 / ‖x i - x j‖ - ∑ i, ∑ a ∈ range 13, 10 / ‖x i - Geo.P a‖ + nuclearRepulsion nuclei
  linarith

end Low
end
end

-- Module LowT
def LowT.Facts : Prop :=
  ((0 : ℕ) < (Numerics.«lo_N»)) ∧
  (∀ «j» : ℕ, «j» < (Numerics.«lo_J») → ((0 : ℝ) ≤ (Numerics.«lo_L» «j»))) ∧
  (∀ «j» : ℕ, «j» < (Numerics.«lo_J») → ((0 : ℝ) < (Numerics.«lo_s» «j»))) ∧
  (∀ «j» : ℕ, «j» < (Numerics.«lo_J») → (∀ «g» : ℕ, «g» < (Numerics.«lo_G») → ((0 : ℝ) … (the rest restates the numerics in Lean)
section
open MeasureTheory Set Real QM Numerics
noncomputable section
namespace Low
open Finset (range)

def mix (h : LowT.Facts) : Mix where
  J := lo_J
  L := lo_L
  s := lo_s
  G := lo_G
  q := lo_q
  v := lo_v
  hL := h.2.1
  hs := h.2.2.1
  hv j hj g hg := h.2.2.2.1 j hj g hg

theorem scr_eq (h : LowT.Facts) (r : ℝ) : (mix h).scr r = lo_scr r := by
  simp only [Mix.scr, Mix.scr₁, lo_scr, softCoulomb_eq_boys, lo_nu]
  --> ⊢ ∑ x ∈ Finset.range (mix h).J, (mix h).L x * ∑ x_1 ∈ Finset.range (mix h).G, (mix h).q x x_1 * (2 * (1 / √((mix h).s x + (mix h).v x x_1)) / √π * boys 0 ((1 / √((mix h).s x + (mix h).v x x_1)) ^ 2 * r ^ 2)) = ∑ j ∈ Finset.range lo_J, lo_L j * ∑ g ∈ Finset.range lo_G, lo_q j g * (2 * (1 / √(lo_s j + lo_v j g)) / √π * boys 0 ((1 / √(lo_s j + lo_v j g)) ^ 2 * r ^ 2))
  rfl

theorem scr_soft (x : ℝ) : lo_scr x = ∑ j ∈ range lo_J, lo_L j * ∑ g ∈ range lo_G, lo_q j g * softCoulomb (lo_nu j g) x := by
  simp only [lo_scr, softCoulomb_eq_boys]

theorem scr_interp (h : LowT.Facts) {a b x : ℝ} (hab : a < b) (hx : x ∈ Icc a b) :
    line a b (lo_scr a) (lo_scr b) x - lo_curv * (b - a) ^ 2 / 8 ≤ lo_scr x := by
  simp only [scr_soft, line_sum, line_mul, lo_curv]
  --> ⊢ ∑ x_1 ∈ Finset.range lo_J, lo_L x_1 * ∑ x_2 ∈ Finset.range lo_G, lo_q x_1 x_2 * line a b (softCoulomb (lo_nu x_1 x_2) a) (softCoulomb (lo_nu x_1 x_2) b) x - (∑ j ∈ Finset.range lo_J, lo_L j * ∑ g ∈ Finset.range lo_G, |lo_q j g| * (4 / (3 * √π) * lo_nu j g ^ 3)) * (b - a) ^ 2 / 8 ≤ ∑ j ∈ Finset.range lo_J, lo_L j * ∑ g ∈ Finset.range lo_G, lo_q j g * softCoulomb (lo_nu j g) x
  rw [Finset.sum_mul, Finset.sum_div, ← Finset.sum_sub_distrib]
  --> ⊢ ∑ x_1 ∈ Finset.range lo_J, (… - (lo_L x_1 * ∑ g ∈ Finset.range lo_G, |lo_q x_1 g| * (4 / (3 * √π) * lo_nu x_1 g ^ 3)) * (b - a) ^ 2 / 8) ≤ …
  refine Finset.sum_le_sum fun j hj => ?_
  --> j : ℕ;  hj : j ∈ Finset.range lo_J
  --> ⊢ lo_L j * ∑ x_1 ∈ Finset.range lo_G, lo_q j x_1 * line a b (softCoulomb (lo_nu j x_1) a) (softCoulomb (lo_nu j x_1) b) x - (lo_L j * ∑ g ∈ Finset.range lo_G, |lo_q j g| * (4 / (3 * √π) * lo_nu j g ^ 3)) * (b - a) ^ 2 / 8 ≤ …
  have hL := h.2.1 j (Finset.mem_range.1 hj)
  --> hL : 0 ≤ lo_L j
  have hs := h.2.2.1 j (Finset.mem_range.1 hj)
  --> hs : 0 < lo_s j
  rw [show lo_L j * (∑ g ∈ range lo_G, |lo_q j g| * (4 / (3 * √π) * lo_nu j g ^ 3)) * (b - a) ^ 2 / 8 =
    lo_L j * ∑ g ∈ range lo_G, |lo_q j g| * (4 / (3 * √π) * lo_nu j g ^ 3 * (b - a) ^ 2 / 8) by
      rw [mul_assoc, mul_div_assoc, Finset.sum_mul, Finset.sum_div]; congr 1
      --> ⊢ ∑ i ∈ Finset.range lo_G, |lo_q j i| * (4 / (3 * √π) * lo_nu j i ^ 3) * (b - a) ^ 2 / 8 = …
      refine Finset.sum_congr rfl fun _ _ => by ring]
  --> ⊢ … - lo_L j * ∑ g ∈ Finset.range lo_G, |lo_q j g| * (4 / (3 * √π) * lo_nu j g ^ 3 * (b - a) ^ 2 / 8) ≤ …
  rw [← mul_sub, ← Finset.sum_sub_distrib]
  --> ⊢ lo_L j * ∑ x_1 ∈ Finset.range lo_G, (… - |lo_q j x_1| * (4 / (3 * √π) * lo_nu j x_1 ^ 3 * (b - a) ^ 2 / 8)) ≤ …
  refine mul_le_mul_of_nonneg_left (Finset.sum_le_sum fun g hg => ?_) hL
  --> g : ℕ;  hg : g ∈ Finset.range lo_G
  --> ⊢ lo_q j g * line a b (softCoulomb (lo_nu j g) a) (softCoulomb (lo_nu j g) b) x - |lo_q j g| * (4 / (3 * √π) * lo_nu j g ^ 3 * (b - a) ^ 2 / 8) ≤ …
  have hv := h.2.2.2.1 j (Finset.mem_range.1 hj) g (Finset.mem_range.1 hg)
  --> hv : 0 < lo_v j g
  have i := interp_soft (ν := lo_nu j g) (by unfold lo_nu; positivity) hab hx
  --> i : |softCoulomb (lo_nu j g) x - line a b (softCoulomb (lo_nu j g) a) (softCoulomb (lo_nu j g) b) x| ≤ 4 / (3 * √π) * lo_nu j g ^ 3 * (b - a) ^ 2 / 8
  have : |lo_q j g * (softCoulomb (lo_nu j g) x - line a b (softCoulomb (lo_nu j g) a) (softCoulomb (lo_nu j g) b) x)| ≤
      |lo_q j g| * (4 / (3 * √π) * lo_nu j g ^ 3 * (b - a) ^ 2 / 8) := by
    rw [abs_mul]; /-> ⊢ |lo_q j g| * |softCoulomb (lo_nu j g) x - …| ≤ … -/ exact mul_le_mul_of_nonneg_left i (abs_nonneg _)
  have := (abs_le.1 this).1
  --> this : -(|lo_q j g| * …) ≤ lo_q j g * (softCoulomb (lo_nu j g) x - line a b (softCoulomb (lo_nu j g) a) (softCoulomb (lo_nu j g) b) x)
  linarith

theorem lo_a_nonneg (l j : ℕ) : 0 ≤ lo_a l j := le_max_left _ _

/-- The modes times r. -/
def fR (l i : ℕ) (x : ℝ) : ℝ := x ^ (l + 1) * ∑ j ∈ range lo_P, lo_C l i j * exp (-lo_a l j * x ^ 2)

theorem fR_t (l i k : ℕ) : lo_f l i k = fR l i (lo_t k) := rfl

theorem fR_interp (h : LowT.Facts) (l i k : ℕ) {x : ℝ} (h0 : 0 ≤ lo_t k) (hab : lo_t k < lo_t (k + 1)) (hx : x ∈ Icc (lo_t k) (lo_t (k + 1))) :
    |fR l i x - line (lo_t k) (lo_t (k + 1)) (lo_f l i k) (lo_f l i (k + 1)) x| ≤ lo_f2 l i k * lo_h k ^ 2 / 8 := by
  have e : ∀ x, fR l i x = ∑ j ∈ range lo_P, lo_C l i j * (x ^ (l + 1) * exp (-lo_a l j * x ^ 2)) := by
    intro x; rw [fR, Finset.mul_sum]; /-> hx : x✝ ∈ Icc (lo_t k) (lo_t (k + 1))  ⊢ ∑ i_1 ∈ Finset.range lo_P, x ^ (l + 1) * (lo_C l i i_1 * rexp (-lo_a l i_1 * x ^ 2)) = … -/ exact Finset.sum_congr rfl fun _ _ => by ring
  simp only [fR_t, e, line_sum, line_mul, lo_f2]
  rw [← Finset.sum_sub_distrib, Finset.sum_mul, Finset.sum_div]
  refine (Finset.abs_sum_le_sum_abs _ _).trans (Finset.sum_le_sum fun j hj => ?_)
  --> j : ℕ;  hj : j ∈ Finset.range lo_P  ⊢ (long)
  rw [← mul_sub, abs_mul]
  --> ⊢ |lo_C l i j| * |x ^ (l + 1) * rexp (-lo_a l j * x ^ 2) - line (lo_t k) (lo_t (k + 1)) (lo_t k ^ (l + 1) * rexp (-lo_a l j * lo_t k ^ 2)) (lo_t (k + 1) ^ (l + 1) * rexp (-lo_a l j * lo_t (k + 1) ^ 2)) x| ≤ |lo_C l i j| * rexp (-lo_a l j * lo_t k ^ 2) * (↑l * ↑(l + 1) * lo_t (k + 1) ^ (l - 1) + 2 * lo_a l j * ↑(2 * l + 3) * lo_t (k + 1) ^ (l + 1) + 4 * lo_a l j ^ 2 * lo_t (k + 1) ^ (l + 3)) * lo_h k ^ 2 / 8
  have := interp_mode l (lo_a l j) (lo_a_nonneg l j) h0 hab hx
  --> this : |x ^ (l + 1) * rexp (-lo_a l j * x ^ 2) - line (lo_t k) (lo_t (k + 1)) (lo_t k ^ (l + 1) * rexp (-lo_a l j * lo_t k ^ 2)) (lo_t (k + 1) ^ (l + 1) * rexp (-lo_a l j * lo_t (k + 1) ^ 2)) x| ≤ rexp (-lo_a l j * lo_t k ^ 2) * (↑l * (↑l + 1) * lo_t (k + 1) ^ (l - 1) + 2 * lo_a l j * (2 * ↑l + 3) * lo_t (k + 1) ^ (l + 1) + 4 * lo_a l j ^ 2 * lo_t (k + 1) ^ (l + 3)) * (lo_t (k + 1) - lo_t k) ^ 2 / 8
  refine (mul_le_mul_of_nonneg_left this (abs_nonneg _)).trans (le_of_eq ?_)
  --> ⊢ |lo_C l i j| * (rexp (-lo_a l j * lo_t k ^ 2) * (↑l * (↑l + 1) * lo_t (k + 1) ^ (l - 1) + 2 * lo_a l j * (2 * ↑l + 3) * lo_t (k + 1) ^ (l + 1) + …) * (lo_t (k + 1) - lo_t k) ^ 2 / 8) = |lo_C l i j| * rexp (-lo_a l j * lo_t k ^ 2) * (↑l * ↑(l + 1) * lo_t (k + 1) ^ (l - 1) + 2 * lo_a l j * ↑(2 * l + 3) * lo_t (k + 1) ^ (l + 1) + 4 * lo_a l j ^ 2 * lo_t (k + 1) ^ (l + 3)) * lo_h k ^ 2 / 8
  simp only [lo_h]; push_cast; /-> ⊢ … = … * (↑l * (↑l + 1) * lo_t (k + 1) ^ (l - 1) + 2 * lo_a l j * (2 * ↑l + 3) * lo_t (k + 1) ^ (l + 1) + …) * (lo_t (k + 1) - lo_t k) ^ 2 / 8 -/ ring

theorem t_pos (h : LowT.Facts) {k : ℕ} (hk : k ≤ lo_N) : 0 ≤ lo_t k := by
  obtain ⟨-, -, -, -, -, -, t0, tm, -⟩ := h
  --> t0 : lo_t 0 = 0;  tm : ∀ k < lo_N, lo_t k < lo_t (k + 1)
  induction k with
  --> hk : 0 ≤ lo_N  ⊢ 0 ≤ lo_t 0
  | zero => exact t0.ge
  --> ih : k ≤ lo_N → 0 ≤ lo_t k;  hk : k + 1 ≤ lo_N  ⊢ 0 ≤ lo_t (k + 1)
  | succ k ih => exact (ih (by omega)).trans (tm k (by omega)).le

def mesh (l : ℕ) : Mesh := ⟨lo_N, lo_t, fun k => lo_qv l k 0, fun k => lo_qv l k 1, lo_B l, lo_Q l, lo_eta⟩

theorem q_ge (h : LowT.Facts) (l : ℕ) {k : ℕ} (hk : k < lo_N) (k0 : 0 < k) {x : ℝ} (hx : x ∈ Ioo (lo_t k) (lo_t (k + 1))) :
    line (lo_t k) (lo_t (k + 1)) (lo_qv l k 0) (lo_qv l k 1) x + lo_eta ≤ lo_scr x - lo_mu - 10 / x + l * (l + 1) / 2 / x ^ 2 := by
  have tm : ∀ k < lo_N, lo_t k < lo_t (k + 1) := h.2.2.2.2.2.2.2.1
  have tk : 0 < lo_t k := by
    obtain ⟨k, rfl⟩ : ∃ j, k = j + 1 := ⟨k - 1, by omega⟩
    --> ⊢ 0 < lo_t (k + 1)
    exact (t_pos h (by omega)).trans_lt (tm k (by omega))
  have i := scr_interp h (tm k hk) (x := x) ⟨hx.1.le, hx.2.le⟩
  --> i : line (lo_t k) (lo_t (k + 1)) (lo_scr (lo_t k)) (lo_scr (lo_t (k + 1))) x - lo_curv * (lo_t (k + 1) - lo_t k) ^ 2 / 8 ≤ lo_scr x
  have a := inv_ge tk hx
  --> a : line (lo_t k) (lo_t (k + 1)) (-10 / lo_t k) (-10 / lo_t (k + 1)) x ≤ -10 / x
  have c := mul_le_mul_of_nonneg_left (cent_ge tk hx) (show (0 : ℝ) ≤ l * (l + 1) / 2 by positivity)
  --> c : ↑l * (↑l + 1) / 2 * line (lo_t k) (lo_t (k + 1)) (1 / ((lo_t k + lo_t (k + 1)) / 2) ^ 2 + (lo_t (k + 1) - lo_t k) / ((lo_t k + lo_t (k + 1)) / 2) ^ 3) (1 / ((lo_t k + lo_t (k + 1)) / 2) ^ 2 + -(lo_t (k + 1) - lo_t k) / ((lo_t k + lo_t (k + 1)) / 2) ^ 3) x ≤ ↑l * (↑l + 1) / 2 * (1 / x ^ 2)
  have e : line (lo_t k) (lo_t (k + 1)) (lo_qv l k 0) (lo_qv l k 1) x = line (lo_t k) (lo_t (k + 1)) (lo_scr (lo_t k)) (lo_scr (lo_t (k + 1))) x - lo_mu - lo_curv * (lo_t (k + 1) - lo_t k) ^ 2 / 8 - lo_eta +
      line (lo_t k) (lo_t (k + 1)) (-10 / lo_t k) (-10 / lo_t (k + 1)) x + l * (l + 1) / 2 * line (lo_t k) (lo_t (k + 1)) (1 / ((lo_t k + lo_t (k + 1)) / 2) ^ 2 + (lo_t (k + 1) - lo_t k) / ((lo_t k + lo_t (k + 1)) / 2) ^ 3) (1 / ((lo_t k + lo_t (k + 1)) / 2) ^ 2 + -(lo_t (k + 1) - lo_t k) / ((lo_t k + lo_t (k + 1)) / 2) ^ 3) x := by
    simp only [lo_qv, lo_sn, lo_h, line, if_neg k0.ne', if_true, add_zero, one_ne_zero, if_false]
    push_cast
    ring
  have e2 : (l : ℝ) * (l + 1) / 2 / x ^ 2 = l * (l + 1) / 2 * (1 / x ^ 2) := by ring
  rw [e, e2]
  have e3 : -10 / x = -(10 / x) := by ring
  linarith

theorem curv_nonneg (h : LowT.Facts) (x : ℝ) : 0 ≤ lo_curv * x ^ 2 / 8 := by
  have : 0 ≤ lo_curv := Finset.sum_nonneg fun j hj => mul_nonneg (h.2.1 j (Finset.mem_range.1 hj)) (Finset.sum_nonneg fun g _ => by
    --> j : ℕ;  hj : j ∈ Finset.range lo_J;  g : ℕ;  x✝ : g ∈ Finset.range lo_G
    --> ⊢ 0 ≤ |lo_q j g| * (4 / (3 * √π) * lo_nu j g ^ 3)
    unfold lo_nu; /-> ⊢ 0 ≤ |lo_q j g| * (4 / (3 * √π) * (1 / √(lo_s j + lo_v j g)) ^ 3) -/ positivity)
  positivity

theorem cent_end {a b : ℝ} (ha : 0 < a) (hab : a < b) : 1 / ((a + b) / 2) ^ 2 + (b - a) / ((a + b) / 2) ^ 3 ≤ 1 / a ^ 2 := by
  have hb : 0 < b := ha.trans hab
  have e : 1 / a ^ 2 - (1 / ((a + b) / 2) ^ 2 + (b - a) / ((a + b) / 2) ^ 3) = (b - a) ^ 2 * (5 * a + b) / (a ^ 2 * (a + b) ^ 3) := by field_simp; /-> ⊢ (a + b) ^ 3 - a ^ 2 * 2 ^ 2 * (a + b + 2 * (b - a)) = (b - a) ^ 2 * (a * 5 + b) -/ ring
  have : 0 ≤ (b - a) ^ 2 * (5 * a + b) / (a ^ 2 * (a + b) ^ 3) := by positivity
  linarith

theorem cent_end' {a b : ℝ} (ha : 0 < a) (hab : a < b) : 1 / ((a + b) / 2) ^ 2 + -(b - a) / ((a + b) / 2) ^ 3 ≤ 1 / b ^ 2 := by
  have hb : 0 < b := ha.trans hab
  have e : 1 / b ^ 2 - (1 / ((a + b) / 2) ^ 2 + -(b - a) / ((a + b) / 2) ^ 3) = (b - a) ^ 2 * (a + 5 * b) / (b ^ 2 * (a + b) ^ 3) := by field_simp; /-> ⊢ (a + b) ^ 3 - b ^ 2 * 2 ^ 2 * (a + b + -(2 * (b - a))) = (b - a) ^ 2 * (a + b * 5) -/ ring
  have : 0 ≤ (b - a) ^ 2 * (a + 5 * b) / (b ^ 2 * (a + b) ^ 3) := by positivity
  linarith

theorem mesh_ok (h : LowT.Facts) {l : ℕ} (hl : l < 3) : (mesh l).Ok l (fun x => lo_scr x - lo_mu) := by
  obtain ⟨hN, hL, hs, hv, ha, hη, t0, tm, t1, hB, -⟩ := id h
  --> hN : 0 < lo_N;  hL : ∀ j < lo_J, 0 ≤ lo_L j;  hs : ∀ j < lo_J, 0 < lo_s j
  --> hv : ∀ j < lo_J, ∀ g < lo_G, 0 < lo_v j g;  ha : ∀ j < lo_P, 0 ≤ lo_a 0 j;  hη : 0 < lo_eta
  --> t0 : lo_t 0 = 0;  tm : ∀ k < lo_N, lo_t k < lo_t (k + 1);  t1 : 10 * lo_t 1 ≤ 1 / 2
  --> hB : ∀ l < 3, ∀ k < lo_N, 0 < lo_B l k
  have kt : ∀ k, kap lo_t k = lo_kap k := fun k => by simp only [kap, lo_kap]
  refine ⟨?_, hN, t0, tm, hη, t1, hB l hl, ?_, ?_, ?_, ?_, ?_, ?_⟩
  --> ⊢ Continuous fun x => lo_scr x - lo_mu
  · simp only [scr_soft]; /-> ⊢ Continuous fun x => ∑ j ∈ Finset.range lo_J, lo_L j * ∑ g ∈ Finset.range lo_G, lo_q j g * softCoulomb (lo_nu j g) x - lo_mu -/ fun_prop
  --> ⊢ ∀ k < (mesh l).N, (mesh l).B k ≤ 9 * kap (mesh l).t k / ((mesh l).t (k + 1) - (mesh l).t k) ^ 2 + (mesh l).qa k
  · intro k hk
    --> k : ℕ;  hk : k < (mesh l).N
    simp only [mesh, kt, lo_B, lo_h]
    --> ⊢ 9 * lo_kap k / (lo_t (k + 1) - lo_t k) ^ 2 + min (lo_qv l k 0) (lo_qv l k 1) ≤ 9 * lo_kap k / (lo_t (k + 1) - lo_t k) ^ 2 + lo_qv l k 0
    have := min_le_left (lo_qv l k 0) (lo_qv l k 1)
    --> this : min (lo_qv l k 0) (lo_qv l k 1) ≤ lo_qv l k 0
    linarith
  --> ⊢ ∀ k < (mesh l).N, (mesh l).B k ≤ 9 * kap (mesh l).t k / ((mesh l).t (k + 1) - (mesh l).t k) ^ 2 + (mesh l).qb k
  · intro k hk
    --> k : ℕ;  hk : k < (mesh l).N
    simp only [mesh, kt, lo_B, lo_h]
    --> ⊢ 9 * lo_kap k / (lo_t (k + 1) - lo_t k) ^ 2 + min (lo_qv l k 0) (lo_qv l k 1) ≤ 9 * lo_kap k / (lo_t (k + 1) - lo_t k) ^ 2 + lo_qv l k 1
    have := min_le_right (lo_qv l k 0) (lo_qv l k 1)
    --> this : min (lo_qv l k 0) (lo_qv l k 1) ≤ lo_qv l k 1
    linarith
  --> ⊢ ∀ k < (mesh l).N, (mesh l).qa k ^ 2 ≤ (mesh l).Q k
  · intro k _; /-> k : ℕ;  a✝ : k < (mesh l).N -/ exact le_max_left _ _
  --> ⊢ ∀ k < (mesh l).N, (mesh l).qb k ^ 2 ≤ (mesh l).Q k
  · intro k _; exact le_max_right _ _
  --> ⊢ ∀ x ∈ Ioo 0 ((mesh l).t 1), line 0 ((mesh l).t 1) ((mesh l).qa 0) ((mesh l).qb 0) x + (mesh l).η ≤ lo_scr x - lo_mu
  · intro x hx
    --> x : ℝ;  hx : x ∈ Ioo 0 ((mesh l).t 1)
    have i := scr_interp h (a := lo_t 0) (b := lo_t 1) (by simpa using tm 0 hN) (x := x) ⟨by rw [t0]; exact hx.1.le, hx.2.le⟩
    --> i : line (lo_t 0) (lo_t 1) (lo_scr (lo_t 0)) (lo_scr (lo_t 1)) x - lo_curv * (lo_t 1 - lo_t 0) ^ 2 / 8 ≤ lo_scr x
    have e : line 0 (lo_t 1) (lo_qv l 0 0) (lo_qv l 0 1) x = line (lo_t 0) (lo_t 1) (lo_scr (lo_t 0)) (lo_scr (lo_t 1)) x - lo_mu - lo_curv * (lo_t 1 - lo_t 0) ^ 2 / 8 - lo_eta := by
      simp only [lo_qv, lo_sn, lo_h, line, t0, if_true]; /-> ⊢ lo_scr 0 - lo_mu - lo_curv * (lo_t (0 + 1) - 0) ^ 2 / 8 - lo_eta + (lo_scr (lo_t (0 + 1)) - lo_mu - lo_curv * (lo_t (0 + 1) - 0) ^ 2 / 8 - lo_eta - (lo_scr 0 - lo_mu - lo_curv * (lo_t (0 + 1) - 0) ^ 2 / 8 - lo_eta)) / (lo_t 1 - 0) * (x - 0) = lo_scr 0 + (lo_scr (lo_t 1) - lo_scr 0) / (lo_t 1 - 0) * (x - 0) - lo_mu - lo_curv * (lo_t 1 - 0) ^ 2 / 8 - lo_eta -/ ring
    simp only [mesh]
    --> ⊢ line 0 (lo_t 1) (lo_qv l 0 0) (lo_qv l 0 1) x + lo_eta ≤ lo_scr x - lo_mu
    rw [e]; /-> ⊢ line (lo_t 0) (lo_t 1) (lo_scr (lo_t 0)) (lo_scr (lo_t 1)) x - lo_mu - lo_curv * (lo_t 1 - lo_t 0) ^ 2 / 8 - lo_eta + lo_eta ≤ lo_scr x - lo_mu -/ linarith
  --> ⊢ ∀ k < (mesh l).N, 0 < k → ∀ x ∈ Ioo ((mesh l).t k) ((mesh l).t (k + 1)), line ((mesh l).t k) ((mesh l).t (k + 1)) ((mesh l).qa k) ((mesh l).qb k) x + (mesh l).η ≤ lo_scr x - lo_mu - 10 / x + ↑l * (↑l + 1) / 2 / x ^ 2
  · intro k hk k0 x hx
    --> k : ℕ;  hk : k < (mesh l).N;  k0 : 0 < k;  x : ℝ;  hx : x ∈ Ioo ((mesh l).t k) ((mesh l).t (k + 1))
    exact q_ge h l hk k0 hx

end Low
end
end

-- Module LowR
section
open MeasureTheory Set Real QM Numerics
noncomputable section
namespace Low
open Finset (range)

theorem shift_sum {N : ℕ} (hN : 0 < N) (f : ℕ → ℝ) (h0 : f 0 = 0) :
    ∑ k ∈ range N, f k = ∑ a ∈ range N, if a + 1 < N then f (a + 1) else 0 := by
  obtain ⟨n, rfl⟩ : ∃ n, N = n + 1 := ⟨N - 1, by omega⟩
  --> ⊢ ∑ k ∈ Finset.range (n + 1), f k = ∑ a ∈ Finset.range (n + 1), if a + 1 < n + 1 then f (a + 1) else 0
  rw [Finset.sum_range_succ', h0, add_zero, Finset.sum_range_succ, if_neg (lt_irrefl _), add_zero]
  --> ⊢ ∑ k ∈ Finset.range n, f (k + 1) = ∑ x ∈ Finset.range n, if x + 1 < n + 1 then f (x + 1) else 0
  refine Finset.sum_congr rfl fun a ha => ?_
  --> a : ℕ;  ha : a ∈ Finset.range n  ⊢ f (a + 1) = if a + 1 < n + 1 then f (a + 1) else 0
  rw [if_pos (by have := Finset.mem_range.1 ha; /-> this : a < n  ⊢ a + 1 < n + 1 -/ omega)]

theorem tri_sum {N : ℕ} (hN : 0 < N) (aa ab bb : ℕ → ℝ) (c : ℝ) (U : ℕ → ℝ) (h0 : U 0 = 0) :
    ∑ a ∈ range N, ∑ b ∈ range N, U (a + 1) * (if a = b then bb a + (if a + 1 < N then aa (a + 1) else c) else
      if b = a + 1 then ab b else if a = b + 1 then ab a else 0) * U (b + 1) =
    ∑ k ∈ range N, (aa k * U k ^ 2 + 2 * ab k * (U k * U (k + 1)) + bb k * U (k + 1) ^ 2) + c * U N ^ 2 := by
  have e : ∀ a b, U (a + 1) * (if a = b then bb a + (if a + 1 < N then aa (a + 1) else c) else
      if b = a + 1 then ab b else if a = b + 1 then ab a else 0) * U (b + 1) =
      (if a = b then (bb a + (if a + 1 < N then aa (a + 1) else c)) * U (a + 1) ^ 2 else 0) +
      (if b = a + 1 then ab (a + 1) * (U (a + 1) * U (a + 1 + 1)) else 0) + (if a = b + 1 then ab (b + 1) * (U (b + 1) * U (b + 1 + 1)) else 0) := by
    intro a b
    --> a b : ℕ
    by_cases h1 : a = b
    --> h1 : a = b
    · subst h1; simp; /-> ⊢ U (a + 1) * … * U (a + 1) = (bb a + if a + 1 < N then aa (a + 1) else c) * U (a + 1) ^ 2 -/ ring
    --> h1 : ¬a = b
    · by_cases h2 : b = a + 1
      --> h2 : b = a + 1
      · subst h2; simp [show ¬ a = a + 1 + 1 by omega]; /-> h1 : ¬a = a + 1  ⊢ U (a + 1) * ab (a + 1) * U (a + 1 + 1) = ab (a + 1) * (U (a + 1) * U (a + 1 + 1)) -/ ring
      --> h2 : ¬b = a + 1
      · by_cases h3 : a = b + 1
        --> h3 : a = b + 1
        · subst h3; simp [show ¬ b = b + 1 + 1 by omega]; /-> h1 : ¬b + 1 = b;  h2 : ¬b = b + 1 + 1  ⊢ U (b + 1 + 1) * ab (b + 1) * U (b + 1) = ab (b + 1) * (U (b + 1) * U (b + 1 + 1)) -/ ring
        --> h3 : ¬a = b + 1
        · simp [h1, h2, h3]
  simp only [e, Finset.sum_add_distrib]
  have t2 : ∑ a ∈ range N, ∑ b ∈ range N, (if b = a + 1 then ab (a + 1) * (U (a + 1) * U (a + 1 + 1)) else 0) = ∑ k ∈ range N, ab k * (U k * U (k + 1)) := by
    rw [shift_sum hN (fun k => ab k * (U k * U (k + 1))) (by simp [h0])]
    --> ⊢ … = ∑ a ∈ Finset.range N, if a + 1 < N then ab (a + 1) * (U (a + 1) * U (a + 1 + 1)) else 0
    refine Finset.sum_congr rfl fun a _ => ?_
    --> a : ℕ;  x✝ : a ∈ Finset.range N  ⊢ (∑ b ∈ Finset.range N, …) = …
    rw [Finset.sum_ite_eq']; /-> ⊢ (if a + 1 ∈ Finset.range N then … else 0) = … -/ simp
  have t3 : ∑ a ∈ range N, ∑ b ∈ range N, (if a = b + 1 then ab (b + 1) * (U (b + 1) * U (b + 1 + 1)) else 0) = ∑ k ∈ range N, ab k * (U k * U (k + 1)) := by
    rw [Finset.sum_comm]; /-> ⊢ (∑ y ∈ Finset.range N, ∑ x ∈ Finset.range N, if x = y + 1 then ab (y + 1) * (U (y + 1) * U (y + 1 + 1)) else 0) = … -/ exact t2
  have t1 : ∑ a ∈ range N, ∑ b ∈ range N, (if a = b then (bb a + (if a + 1 < N then aa (a + 1) else c)) * U (a + 1) ^ 2 else 0) =
      ∑ k ∈ range N, aa k * U k ^ 2 + ∑ k ∈ range N, bb k * U (k + 1) ^ 2 + c * U N ^ 2 := by
    rw [shift_sum hN (fun k => aa k * U k ^ 2) (by simp [h0])]
    --> ⊢ … = (∑ a ∈ Finset.range N, if a + 1 < N then aa (a + 1) * U (a + 1) ^ 2 else 0) + … + c * U N ^ 2
    obtain ⟨n, rfl⟩ : ∃ n, N = n + 1 := ⟨N - 1, by omega⟩
    --> ⊢ (∑ a ∈ Finset.range (n + 1), ∑ b ∈ Finset.range (n + 1), if a = b then (bb a + if a + 1 < n + 1 then aa (a + 1) else c) * U (a + 1) ^ 2 else 0) = (∑ a ∈ Finset.range (n + 1), if a + 1 < n + 1 then aa (a + 1) * U (a + 1) ^ 2 else 0) + ∑ k ∈ Finset.range (n + 1), bb k * U (k + 1) ^ 2 + c * U (n + 1) ^ 2
    have last : c * U (n + 1) ^ 2 = ∑ a ∈ range (n + 1), if a + 1 < n + 1 then 0 else c * U (a + 1) ^ 2 := by
      rw [Finset.sum_range_succ, if_neg (lt_irrefl _), Finset.sum_eq_zero, zero_add]
      --> ⊢ ∀ x ∈ Finset.range n, (if x + 1 < n + 1 then 0 else c * U (x + 1) ^ 2) = 0
      intro a ha; /-> a : ℕ;  ha : a ∈ Finset.range n  ⊢ (if a + 1 < n + 1 then 0 else c * U (a + 1) ^ 2) = 0 -/ rw [if_pos (by have := Finset.mem_range.1 ha; omega)]
    rw [last, ← Finset.sum_add_distrib, ← Finset.sum_add_distrib]
    --> ⊢ … = ∑ x ∈ Finset.range (n + 1), ((if x + 1 < n + 1 then aa (x + 1) * U (x + 1) ^ 2 else 0) + bb x * U (x + 1) ^ 2 + if x + 1 < n + 1 then 0 else c * U (x + 1) ^ 2)
    refine Finset.sum_congr rfl fun a ha => ?_
    --> a : ℕ;  ha : a ∈ Finset.range (n + 1)
    --> ⊢ (∑ b ∈ Finset.range (n + 1), …) = (if a + 1 < n + 1 then aa (a + 1) * U (a + 1) ^ 2 else 0) + bb a * U (a + 1) ^ 2 + if a + 1 < n + 1 then 0 else c * U (a + 1) ^ 2
    rw [Finset.sum_ite_eq, if_pos ha]
    --> ⊢ (bb a + if a + 1 < n + 1 then aa (a + 1) else c) * U (a + 1) ^ 2 = (if a + 1 < n + 1 then aa (a + 1) * U (a + 1) ^ 2 else 0) + bb a * U (a + 1) ^ 2 + if a + 1 < n + 1 then 0 else c * U (a + 1) ^ 2
    split_ifs <;> ring
  rw [t1, t2, t3]
  --> ⊢ ∑ k ∈ Finset.range N, aa k * U k ^ 2 + ∑ k ∈ Finset.range N, bb k * U (k + 1) ^ 2 + c * U N ^ 2 + ∑ k ∈ Finset.range N, ab k * (U k * U (k + 1)) + ∑ k ∈ Finset.range N, ab k * (U k * U (k + 1)) = ∑ x ∈ Finset.range N, aa x * U x ^ 2 + ∑ x ∈ Finset.range N, 2 * ab x * (U x * U (x + 1)) + ∑ x ∈ Finset.range N, bb x * U (x + 1) ^ 2 + c * U N ^ 2
  simp only [mul_assoc, ← Finset.mul_sum]
  --> ⊢ … = ∑ k ∈ Finset.range N, aa k * U k ^ 2 + 2 * ∑ i ∈ Finset.range N, ab i * (U i * U (i + 1)) + ∑ k ∈ Finset.range N, bb k * U (k + 1) ^ 2 + c * U N ^ 2
  ring

theorem quad_outer' (n : ℕ) (s : Finset ℕ) (P Q : ℕ → ℕ → ℝ) (X : ℕ → ℝ) :
    ∑ a ∈ range n, ∑ b ∈ range n, X a * (∑ i ∈ s, P i a * Q i b) * X b =
      ∑ i ∈ s, (∑ a ∈ range n, X a * P i a) * ∑ b ∈ range n, X b * Q i b := by
  rw [Finset.sum_congr (s₁ := s) rfl fun i _ => Finset.sum_mul_sum ..]
  --> ⊢ … = ∑ i ∈ s, ∑ i_1 ∈ Finset.range n, ∑ j ∈ Finset.range n, X i_1 * P i i_1 * (X j * Q i j)
  simp only [Finset.mul_sum, Finset.sum_mul]
  --> ⊢ ∑ x ∈ Finset.range n, ∑ x_1 ∈ Finset.range n, ∑ i ∈ s, X x * (P i x * Q i x_1) * X x_1 = …
  rw [swap3]
  --> ⊢ ∑ j ∈ s, ∑ i ∈ Finset.range n, ∑ a ∈ Finset.range n, X i * (P j i * Q j a) * X a = …
  refine Finset.sum_congr rfl fun _ _ => Finset.sum_congr rfl fun _ _ => Finset.sum_congr rfl fun _ _ => by ring

variable (l : ℕ) (U y : ℕ → ℝ)

def X (a : ℕ) : ℝ := if a < lo_N then U (a + 1) else y (a - lo_N)

theorem sum_X (f : ℕ → ℝ) : ∑ a ∈ range (lo_N + lo_M), X U y a * f a =
    ∑ a ∈ range lo_N, U (a + 1) * f a + ∑ i ∈ range lo_M, y i * f (lo_N + i) := by
  rw [Finset.sum_range_add]
  --> ⊢ ∑ x ∈ Finset.range lo_N, X U y x * f x + ∑ x ∈ Finset.range lo_M, X U y (lo_N + x) * f (lo_N + x) = …
  congr 1
  --> ⊢ ∑ x ∈ Finset.range lo_N, X U y x * f x = ∑ a ∈ Finset.range lo_N, U (a + 1) * f a
  · refine Finset.sum_congr rfl fun a ha => by rw [X, if_pos (Finset.mem_range.1 ha)]
  --> ⊢ ∑ x ∈ Finset.range lo_M, X U y (lo_N + x) * f (lo_N + x) = ∑ i ∈ Finset.range lo_M, y i * f (lo_N + i)
  · refine Finset.sum_congr rfl fun a ha => by rw [X, if_neg (by omega), Nat.add_sub_cancel_left]

/-- The overlap of mode i with the piecewise linear function. -/
def cb (i : ℕ) : ℝ := ∑ k ∈ range lo_N, lo_h k / 6 * (2 * lo_f l i k * U k + lo_f l i k * U (k + 1) + lo_f l i (k + 1) * U k + 2 * lo_f l i (k + 1) * U (k + 1))

theorem sum_k (hN : 0 < lo_N) (h0 : U 0 = 0) (i : ℕ) : ∑ a ∈ range (lo_N + lo_M), X U y a * lo_k l i a = cb l U i := by
  rw [sum_X]
  --> ⊢ ∑ a ∈ Finset.range lo_N, U (a + 1) * lo_k l i a + ∑ i_1 ∈ Finset.range lo_M, y i_1 * lo_k l i (lo_N + i_1) = cb l U i
  have z : ∑ j ∈ range lo_M, y j * lo_k l i (lo_N + j) = 0 := Finset.sum_eq_zero fun j _ => by
    --> j : ℕ;  x✝ : j ∈ Finset.range lo_M  ⊢ y j * lo_k l i (lo_N + j) = 0
    rw [lo_k, if_neg (by omega), mul_zero]
  rw [z, add_zero, cb]
  --> ⊢ … = ∑ k ∈ Finset.range lo_N, lo_h k / 6 * (2 * lo_f l i k * U k + lo_f l i k * U (k + 1) + lo_f l i (k + 1) * U k + 2 * lo_f l i (k + 1) * U (k + 1))
  have e : ∀ k, lo_h k / 6 * (2 * lo_f l i k * U k + lo_f l i k * U (k + 1) + lo_f l i (k + 1) * U k + 2 * lo_f l i (k + 1) * U (k + 1)) =
    lo_h k / 6 * (2 * lo_f l i k + lo_f l i (k + 1)) * U k + lo_h k / 6 * (lo_f l i k + 2 * lo_f l i (k + 1)) * U (k + 1) := fun k => by ring
  simp only [e, Finset.sum_add_distrib]
  --> ⊢ … = ∑ x ∈ Finset.range lo_N, lo_h x / 6 * (2 * lo_f l i x + lo_f l i (x + 1)) * U x + ∑ x ∈ Finset.range lo_N, lo_h x / 6 * (lo_f l i x + 2 * lo_f l i (x + 1)) * U (x + 1)
  rw [shift_sum hN (fun k => lo_h k / 6 * (2 * lo_f l i k + lo_f l i (k + 1)) * U k) (by simp [h0]), ← Finset.sum_add_distrib]
  --> ⊢ … = ∑ x ∈ Finset.range lo_N, ((if x + 1 < lo_N then lo_h (x + 1) / 6 * (2 * lo_f l i (x + 1) + lo_f l i (x + 1 + 1)) * U (x + 1) else 0) + …)
  refine Finset.sum_congr rfl fun a ha => ?_
  --> a : ℕ;  ha : a ∈ Finset.range lo_N
  --> ⊢ U (a + 1) * lo_k l i a = (if a + 1 < lo_N then lo_h (a + 1) / 6 * (2 * lo_f l i (a + 1) + lo_f l i (a + 1 + 1)) * U (a + 1) else 0) + lo_h a / 6 * (lo_f l i a + 2 * lo_f l i (a + 1)) * U (a + 1)
  rw [lo_k, if_pos (Finset.mem_range.1 ha)]
  --> ⊢ U (a + 1) * (… + if a + 1 < lo_N then lo_h (a + 1) / 6 * (2 * lo_f l i (a + 1) + lo_f l i (a + 2)) else 0) = (if a + 1 < lo_N then lo_h (a + 1) / 6 * (2 * lo_f l i (a + 1) + lo_f l i (a + 1 + 1)) * U (a + 1) else 0) + lo_h a / 6 * (lo_f l i a + 2 * lo_f l i (a + 1)) * U (a + 1)
  split_ifs <;> ring

theorem sum_y {i : ℕ} (hi : i < lo_M) : ∑ a ∈ range (lo_N + lo_M), X U y a * lo_y i a = y i := by
  rw [sum_X, Finset.sum_eq_zero, zero_add]
  --> ⊢ ∑ i_1 ∈ Finset.range lo_M, y i_1 * lo_y i (lo_N + i_1) = y i
  · simp only [lo_y, Nat.add_left_cancel_iff]
    --> ⊢ ∑ x ∈ Finset.range lo_M, y x * ↑(if x = i then 1 else 0) = y i
    simp [hi]
  --> ⊢ ∀ x ∈ Finset.range lo_N, U (x + 1) * lo_y i x = 0
  · intro a ha
    --> a : ℕ;  ha : a ∈ Finset.range lo_N  ⊢ U (a + 1) * lo_y i a = 0
    rw [lo_y, if_neg (by have := Finset.mem_range.1 ha; omega)]; /-> ⊢ U (a + 1) * ↑0 = 0 -/ simp

def z (i : ℕ) : ℝ := lo_Lam l * cb l U i - y i

theorem sum_z (hN : 0 < lo_N) (h0 : U 0 = 0) {i : ℕ} (hi : i < lo_M) : ∑ a ∈ range (lo_N + lo_M), X U y a * lo_z l i a = z l U y i := by
  simp only [lo_z, mul_sub, Finset.sum_sub_distrib, sum_y U y hi, z, ← sum_k l U y hN h0, Finset.mul_sum]
  --> ⊢ ∑ x ∈ Finset.range (lo_N + lo_M), X U y x * (lo_Lam l * lo_k l i x) - y i = ∑ i_1 ∈ Finset.range (lo_N + lo_M), lo_Lam l * (X U y i_1 * lo_k l i i_1) - y i
  congr 1
  --> ⊢ ∑ x ∈ Finset.range (lo_N + lo_M), X U y x * (lo_Lam l * lo_k l i x) = ∑ i_1 ∈ Finset.range (lo_N + lo_M), lo_Lam l * (X U y i_1 * lo_k l i i_1)
  refine Finset.sum_congr rfl fun _ _ => by ring

theorem quad_W (hN : 0 < lo_N) (h0 : U 0 = 0) : ∑ a ∈ range (lo_N + lo_M), ∑ b ∈ range (lo_N + lo_M), X U y a * lo_W l a b * X U y b =
    (∑ k ∈ range lo_N, (lo_aa l k * U k ^ 2 + 2 * lo_ab l k * (U k * U (k + 1)) + lo_bb l k * U (k + 1) ^ 2) + -1 / (2 * lo_t lo_N) * U lo_N ^ 2) +
    ∑ i ∈ range lo_M, (lo_Lam l * cb l U i ^ 2 - 2 * (y i * cb l U i)) + ∑ i ∈ range lo_M, y i * ∑ j ∈ range lo_M, lo_S l i j * y j -
    ∑ i ∈ range lo_M, z l U y i * ∑ j ∈ range lo_M, lo_Gm l i j * z l U y j := by
  have tri : ∑ a ∈ range (lo_N + lo_M), ∑ b ∈ range (lo_N + lo_M), X U y a * lo_tri l a b * X U y b =
      ∑ k ∈ range lo_N, (lo_aa l k * U k ^ 2 + 2 * lo_ab l k * (U k * U (k + 1)) + lo_bb l k * U (k + 1) ^ 2) + -1 / (2 * lo_t lo_N) * U lo_N ^ 2 := by
    rw [← tri_sum hN _ _ _ _ U h0]
    --> ⊢ … = ∑ a ∈ Finset.range lo_N, ∑ b ∈ Finset.range lo_N, (U (a + 1) * if a = b then lo_bb l a + if a + 1 < lo_N then lo_aa l (a + 1) else -1 / (2 * lo_t lo_N) else if b = a + 1 then lo_ab l b else if a = b + 1 then lo_ab l a else 0) * U (b + 1)
    have : ∀ a, ∑ b ∈ range (lo_N + lo_M), X U y a * lo_tri l a b * X U y b = X U y a * ∑ b ∈ range (lo_N + lo_M), X U y b * lo_tri l a b := by
      intro a; rw [Finset.mul_sum]; /-> a : ℕ  ⊢ … = ∑ i ∈ Finset.range (lo_N + lo_M), X U y a * (X U y i * lo_tri l a i) -/ exact Finset.sum_congr rfl fun _ _ => by ring
    simp only [this]
    --> ⊢ ∑ x ∈ Finset.range (lo_N + lo_M), X U y x * ∑ b ∈ Finset.range (lo_N + lo_M), X U y b * lo_tri l x b = …
    rw [sum_X]
    --> ⊢ ∑ a ∈ Finset.range lo_N, U (a + 1) * ∑ b ∈ Finset.range (lo_N + lo_M), X U y b * lo_tri l a b + ∑ i ∈ Finset.range lo_M, y i * ∑ b ∈ Finset.range (lo_N + lo_M), X U y b * lo_tri l (lo_N + i) b = …
    have zz : ∑ i ∈ range lo_M, y i * ∑ b ∈ range (lo_N + lo_M), X U y b * lo_tri l (lo_N + i) b = 0 := by
      refine Finset.sum_eq_zero fun i _ => ?_
      --> i : ℕ;  x✝ : i ∈ Finset.range lo_M
      rw [Finset.sum_eq_zero, mul_zero]
      --> ⊢ ∀ x ∈ Finset.range (lo_N + lo_M), X U y x * lo_tri l (lo_N + i) x = 0
      intro b _; /-> b : ℕ;  a✝ : b ∈ Finset.range (lo_N + lo_M)  ⊢ X U y b * lo_tri l (lo_N + i) b = 0 -/ rw [lo_tri, if_neg (by omega), mul_zero]
    rw [zz, add_zero]
    --> ⊢ ∑ a ∈ Finset.range lo_N, U (a + 1) * ∑ b ∈ Finset.range (lo_N + lo_M), X U y b * lo_tri l a b = ∑ a ∈ Finset.range lo_N, ∑ b ∈ Finset.range lo_N, (U (a + 1) * if a = b then lo_bb l a + if a + 1 < lo_N then lo_aa l (a + 1) else -1 / (2 * lo_t lo_N) else if b = a + 1 then lo_ab l b else if a = b + 1 then lo_ab l a else 0) * U (b + 1)
    refine Finset.sum_congr rfl fun a ha => ?_
    --> a : ℕ;  ha : a ∈ Finset.range lo_N
    --> ⊢ U (a + 1) * ∑ b ∈ Finset.range (lo_N + lo_M), X U y b * lo_tri l a b = ∑ b ∈ Finset.range lo_N, (U (a + 1) * if a = b then lo_bb l a + if a + 1 < lo_N then lo_aa l (a + 1) else -1 / (2 * lo_t lo_N) else if b = a + 1 then lo_ab l b else if a = b + 1 then lo_ab l a else 0) * U (b + 1)
    rw [sum_X]
    --> ⊢ U (a + 1) * (∑ a_1 ∈ Finset.range lo_N, U (a_1 + 1) * lo_tri l a a_1 + ∑ i ∈ Finset.range lo_M, y i * lo_tri l a (lo_N + i)) = …
    have zz : ∑ i ∈ range lo_M, y i * lo_tri l a (lo_N + i) = 0 := by
      refine Finset.sum_eq_zero fun i _ => ?_
      --> i : ℕ;  x✝ : i ∈ Finset.range lo_M
      rw [lo_tri, if_neg (by omega), mul_zero]
    rw [zz, add_zero, Finset.mul_sum]
    --> ⊢ ∑ i ∈ Finset.range lo_N, U (a + 1) * (U (i + 1) * lo_tri l a i) = …
    refine Finset.sum_congr rfl fun b hb => ?_
    --> b : ℕ;  hb : b ∈ Finset.range lo_N  ⊢ U (a + 1) * (U (b + 1) * lo_tri l a b) = …
    rw [lo_tri, if_pos ⟨Finset.mem_range.1 ha, Finset.mem_range.1 hb⟩]
    --> ⊢ U (a + 1) * (U (b + 1) * …) = (U (a + 1) * if a = b then lo_bb l a + if a + 1 < lo_N then lo_aa l (a + 1) else -1 / (2 * lo_t lo_N) else if b = a + 1 then lo_ab l b else if a = b + 1 then lo_ab l a else 0) * U (b + 1)
    ring
  have e : ∀ a b, lo_W l a b = lo_tri l a b + (∑ i ∈ range lo_M, lo_k l i a * (lo_Lam l * lo_k l i b)) - (∑ i ∈ range lo_M, lo_y i a * lo_k l i b) -
      (∑ i ∈ range lo_M, lo_k l i a * lo_y i b) + (∑ i ∈ range lo_M, lo_y i a * lo_Sy l i b) - ∑ i ∈ range lo_M, lo_z l i a * lo_Gz l i b := by
    intro a b
    --> a b : ℕ
    rw [lo_W]
    --> ⊢ lo_tri l a b + ∑ i ∈ Finset.range lo_M, (lo_Lam l * lo_k l i a * lo_k l i b - lo_y i a * lo_k l i b - lo_k l i a * lo_y i b + lo_y i a * lo_Sy l i b - lo_z l i a * lo_Gz l i b) = …
    simp only [Finset.sum_add_distrib, Finset.sum_sub_distrib]
    rw [show ∑ i ∈ range lo_M, lo_Lam l * lo_k l i a * lo_k l i b = ∑ i ∈ range lo_M, lo_k l i a * (lo_Lam l * lo_k l i b) from
      Finset.sum_congr rfl fun i _ => by ring]
    ring
  simp only [e, mul_add, mul_sub, add_mul, sub_mul, Finset.sum_add_distrib, Finset.sum_sub_distrib, quad_outer', tri]
  have k := fun i => sum_k l U y hN h0 i
  --> k : ∀ (i : ℕ), ∑ a ∈ Finset.range (lo_N + lo_M), X U y a * lo_k l i a = cb l U i  ⊢ (long)
  have k2 : ∀ i, ∑ a ∈ range (lo_N + lo_M), X U y a * (lo_Lam l * lo_k l i a) = lo_Lam l * cb l U i := by
    intro i; rw [← k i, Finset.mul_sum]; /-> i : ℕ  ⊢ … = ∑ i_1 ∈ Finset.range (lo_N + lo_M), lo_Lam l * (X U y i_1 * lo_k l i i_1) -/ exact Finset.sum_congr rfl fun _ _ => by ring
  have sy : ∀ i, ∑ a ∈ range (lo_N + lo_M), X U y a * lo_Sy l i a = ∑ j ∈ range lo_M, lo_S l i j * y j := by
    intro i
    --> i : ℕ
    simp only [lo_Sy, Finset.mul_sum]
    --> ⊢ ∑ a ∈ Finset.range (lo_N + lo_M), ∑ i_1 ∈ Finset.range lo_M, X U y a * (lo_S l i i_1 * lo_y i_1 a) = …
    rw [Finset.sum_comm]
    --> ⊢ ∑ y_1 ∈ Finset.range lo_M, ∑ x ∈ Finset.range (lo_N + lo_M), X U y x * (lo_S l i y_1 * lo_y y_1 x) = …
    refine Finset.sum_congr rfl fun j hj => ?_
    --> j : ℕ;  hj : j ∈ Finset.range lo_M
    --> ⊢ ∑ x ∈ Finset.range (lo_N + lo_M), X U y x * (lo_S l i j * lo_y j x) = lo_S l i j * y j
    rw [← sum_y U y (Finset.mem_range.1 hj), Finset.mul_sum]
    --> ⊢ … = ∑ i_1 ∈ Finset.range (lo_N + lo_M), lo_S l i j * (X U y i_1 * lo_y j i_1)
    exact Finset.sum_congr rfl fun _ _ => by ring
  have gz : ∀ i, ∑ a ∈ range (lo_N + lo_M), X U y a * lo_Gz l i a = ∑ j ∈ range lo_M, lo_Gm l i j * z l U y j := by
    intro i
    --> i : ℕ
    simp only [lo_Gz, Finset.mul_sum]
    --> ⊢ ∑ a ∈ Finset.range (lo_N + lo_M), ∑ i_1 ∈ Finset.range lo_M, X U y a * (lo_Gm l i i_1 * lo_z l i_1 a) = …
    rw [Finset.sum_comm]
    --> ⊢ ∑ y_1 ∈ Finset.range lo_M, ∑ x ∈ Finset.range (lo_N + lo_M), X U y x * (lo_Gm l i y_1 * lo_z l y_1 x) = …
    refine Finset.sum_congr rfl fun j hj => ?_
    --> j : ℕ;  hj : j ∈ Finset.range lo_M
    --> ⊢ ∑ x ∈ Finset.range (lo_N + lo_M), X U y x * (lo_Gm l i j * lo_z l j x) = lo_Gm l i j * z l U y j
    rw [← sum_z l U y hN h0 (Finset.mem_range.1 hj), Finset.mul_sum]
    --> ⊢ … = ∑ i_1 ∈ Finset.range (lo_N + lo_M), lo_Gm l i j * (X U y i_1 * lo_z l j i_1)
    exact Finset.sum_congr rfl fun _ _ => by ring
  simp only [k, k2, sy, gz]
  rw [Finset.sum_congr (f := fun i => (∑ a ∈ range (lo_N + lo_M), X U y a * lo_y i a) * cb l U i) rfl fun i hi => by rw [sum_y U y (Finset.mem_range.1 hi)],
    Finset.sum_congr (f := fun i => cb l U i * ∑ a ∈ range (lo_N + lo_M), X U y a * lo_y i a) rfl fun i hi => by rw [sum_y U y (Finset.mem_range.1 hi)],
    Finset.sum_congr (f := fun i => (∑ a ∈ range (lo_N + lo_M), X U y a * lo_y i a) * ∑ j ∈ range lo_M, lo_S l i j * y j) rfl fun i hi => by rw [sum_y U y (Finset.mem_range.1 hi)],
    Finset.sum_congr (f := fun i => (∑ a ∈ range (lo_N + lo_M), X U y a * lo_z l i a) * ∑ j ∈ range lo_M, lo_Gm l i j * z l U y j) rfl fun i hi => by rw [sum_z l U y hN h0 (Finset.mem_range.1 hi)]]
  have f : ∑ i ∈ range lo_M, (lo_Lam l * cb l U i ^ 2 - 2 * (y i * cb l U i)) = ∑ i ∈ range lo_M, cb l U i * (lo_Lam l * cb l U i) -
    ∑ i ∈ range lo_M, y i * cb l U i - ∑ i ∈ range lo_M, cb l U i * y i := by
    simp only [← Finset.sum_sub_distrib]
    --> ⊢ … = ∑ x ∈ Finset.range lo_M, (cb l U x * (lo_Lam l * cb l U x) - y x * cb l U x - cb l U x * y x)
    refine Finset.sum_congr rfl fun i _ => by ring
  simp only [Finset.sum_sub_distrib] at f
  --> f : ∑ x ∈ Finset.range lo_M, lo_Lam l * cb l U x ^ 2 - ∑ x ∈ Finset.range lo_M, 2 * (y x * cb l U x) = …
  --> ⊢ (long)
  linarith

theorem psd_W (h : LowT.Facts) {l : ℕ} (hl : l < 3) : psd (lo_N + lo_M) fun a b => lo_W l a b := by
  obtain ⟨-, -, -, -, -, -, -, -, -, -, -, w0, w1, w2, -⟩ := h
  --> w0 : psd (lo_N + lo_M) fun a b => lo_W 0 a b;  w1 : psd (lo_N + lo_M) fun a b => lo_W 1 a b
  --> w2 : psd (lo_N + lo_M) fun a b => lo_W 2 a b
  interval_cases l <;> assumption

theorem psd_T (h : LowT.Facts) {l : ℕ} (hl : l < 3) : psd lo_M fun i j => lo_T l i j - lo_TST l i j := by
  obtain ⟨-, -, -, -, -, -, -, -, -, -, -, -, -, -, w0, w1, w2, -⟩ := h
  --> w0 : psd lo_M fun i j => lo_T 0 i j - lo_TST 0 i j
  --> w1 : psd lo_M fun i j => lo_T 1 i j - lo_TST 1 i j
  --> w2 : psd lo_M fun i j => lo_T 2 i j - lo_TST 2 i j
  interval_cases l <;> assumption

/-- The overlap of mode i with the radial function R. -/
def co (l : ℕ) (R : ℝ → ℝ) (i : ℕ) : ℝ := ∫ r in (0)..lo_t lo_N, fR l i r * (r * R r)

theorem rad_T (h : LowT.Facts) {l : ℕ} (hl : l < 3) {R : ℝ → ℝ} (hR : Test R) :
    ∑ i ∈ range lo_M, ∑ j ∈ range lo_M, co l R i * lo_T l i j * co l R j - lo_Lam l * ∑ i ∈ range lo_M, co l R i ^ 2 ≤
      radialEnergy (fun r => if r < lo_t lo_N then 1 else 0) (fun r => if r < lo_t lo_N then lo_scr r - lo_mu - 10 / r else 0) l R := by
  have hN := h.1
  --> hN : 0 < lo_N
  have t0 : lo_t 0 = 0 := h.2.2.2.2.2.2.1
  have hη : 0 < lo_eta := h.2.2.2.2.2.1
  have hLam : 0 ≤ lo_Lam l := by
    obtain ⟨-, -, -, -, -, -, -, -, -, -, w, -⟩ := h
    --> w : ∀ l < 3, 0 ≤ lo_Lam l
    exact w l hl
  set c := co l R with hc
  --> ⊢ ∑ i ∈ Finset.range lo_M, ∑ j ∈ Finset.range lo_M, c i * lo_T l i j * c j - lo_Lam l * ∑ i ∈ Finset.range lo_M, c i ^ 2 ≤ …
  let y : ℕ → ℝ := fun i => ∑ j ∈ range lo_M, lo_T l i j * c j
  let U : ℕ → ℝ := fun k => lo_t k * R (lo_t k)
  have U0 : U 0 = 0 := by simp [U, t0]
  have W := psd_W h hl (X U y)
  rw [quad_W l U y hN U0] at W
  --> W : 0 ≤ ∑ k ∈ Finset.range lo_N, (lo_aa l k * U k ^ 2 + 2 * lo_ab l k * (U k * U (k + 1)) + lo_bb l k * U (k + 1) ^ 2) + -1 / (2 * lo_t lo_N) * U lo_N ^ 2 + ∑ i ∈ Finset.range lo_M, (lo_Lam l * cb l U i ^ 2 - 2 * (y i * cb l U i)) + ∑ i ∈ Finset.range lo_M, y i * ∑ j ∈ Finset.range lo_M, lo_S l i j * y j - ∑ i ∈ Finset.range lo_M, z l U y i * ∑ j ∈ Finset.range lo_M, lo_Gm l i j * z l U y j
  let zz := z l U y
  let g : ℝ → ℝ := fun x => ∑ i ∈ range lo_M, zz i * fR l i x
  have cf : ∀ i, Continuous (fR l i) := fun i => by unfold fR; /-> i : ℕ  ⊢ Continuous fun x => x ^ (l + 1) * ∑ j ∈ Finset.range lo_P, lo_C l i j * rexp (-lo_a l j * x ^ 2) -/ fun_prop
  have cg : Continuous g := by simp only [g]; /-> ⊢ Continuous fun x => ∑ i ∈ Finset.range lo_M, zz i * fR l i x -/ fun_prop
  have Z := Finset.sum_nonneg fun i (_ : i ∈ range lo_M) => sq_nonneg (zz i)
  --> Z : 0 ≤ ∑ i ∈ Finset.range lo_M, zz i ^ 2
  have hE : ∀ k < lo_N, ∀ x ∈ Ioo (lo_t k) (lo_t (k + 1)), (g x - line (lo_t k) (lo_t (k + 1)) (g (lo_t k)) (g (lo_t (k + 1))) x) ^ 2 ≤
      (∑ i ∈ range lo_M, zz i ^ 2) * lo_E l k := by
    intro k hk x hx
    --> k : ℕ;  hk : k < lo_N;  x : ℝ;  hx : x ∈ Ioo (lo_t k) (lo_t (k + 1))
    have tm : lo_t k < lo_t (k + 1) := h.2.2.2.2.2.2.2.1 k hk
    have e : g x - line (lo_t k) (lo_t (k + 1)) (g (lo_t k)) (g (lo_t (k + 1))) x =
        ∑ i ∈ range lo_M, zz i * (fR l i x - line (lo_t k) (lo_t (k + 1)) (lo_f l i k) (lo_f l i (k + 1)) x) := by
      simp only [g, line_sum, line_mul, fR_t, mul_sub, Finset.sum_sub_distrib]
    rw [e]
    --> ⊢ (∑ i ∈ Finset.range lo_M, zz i * (fR l i x - line (lo_t k) (lo_t (k + 1)) (lo_f l i k) (lo_f l i (k + 1)) x)) ^ 2 ≤ …
    refine (Finset.sum_mul_sq_le_sq_mul_sq _ _ _).trans (mul_le_mul_of_nonneg_left ?_ Z)
    --> ⊢ ∑ i ∈ Finset.range lo_M, … ^ 2 ≤ lo_E l k
    refine Finset.sum_le_sum fun i _ => ?_
    --> i : ℕ;  x✝ : i ∈ Finset.range lo_M  ⊢ … ≤ (lo_f2 l i k * lo_h k ^ 2 / 8) ^ 2
    rw [← sq_abs]
    --> ⊢ |fR l i x - …| ^ 2 ≤ (lo_f2 l i k * lo_h k ^ 2 / 8) ^ 2
    exact pow_le_pow_left₀ (abs_nonneg _) (fR_interp h l i k (t_pos h hk.le) tm ⟨hx.1.le, hx.2.le⟩) 2
  have Bd := (mesh_ok h hl).bound hR cg (E := fun k => (∑ i ∈ range lo_M, zz i ^ 2) * lo_E l k) hE
  simp only [mesh] at Bd
  have kt : ∀ k, kap lo_t k = lo_kap k := fun k => by simp only [kap, lo_kap]
  have int : ∫ r in (0)..lo_t lo_N, 2 * g r * (r * R r) = 2 * ∑ i ∈ range lo_M, zz i * c i := by
    have cR := hR.smooth.continuous
    --> cR : Continuous R
    simp only [hc, co, g, ← intervalIntegral.integral_const_mul]
    --> ⊢ ∫ (r : ℝ) in 0..lo_t lo_N, (2 * ∑ i ∈ Finset.range lo_M, zz i * fR l i r) * (r * R r) = 2 * ∑ x ∈ Finset.range lo_M, ∫ (x_1 : ℝ) in 0..lo_t lo_N, zz x * (fR l x x_1 * (x_1 * R x_1))
    rw [← intervalIntegral.integral_finsetSum fun i _ => Continuous.intervalIntegrable (by fun_prop) _ _, ← intervalIntegral.integral_const_mul]
    --> ⊢ … = ∫ (x : ℝ) in 0..lo_t lo_N, 2 * ∑ i ∈ Finset.range lo_M, zz i * (fR l i x * (x * R x))
    congr 1; funext r
    --> r : ℝ  ⊢ … = 2 * ∑ i ∈ Finset.range lo_M, zz i * (fR l i r * (r * R r))
    rw [mul_assoc, Finset.sum_mul]
    --> ⊢ 2 * ∑ i ∈ Finset.range lo_M, zz i * fR l i r * (r * R r) = …
    congr 1
    --> ⊢ ∑ i ∈ Finset.range lo_M, zz i * fR l i r * (r * R r) = ∑ i ∈ Finset.range lo_M, zz i * (fR l i r * (r * R r))
    refine Finset.sum_congr rfl fun _ _ => by ring
  -- expand the sum over cells
  have cells : ∑ k ∈ range lo_N, (cellForm (lo_t (k + 1) - lo_t k) (kap lo_t k) (lo_qv l k 0) (lo_qv l k 1) (lo_B l k) (lo_Q l k) (g (lo_t k)) (g (lo_t (k + 1)))
      (lo_t k * R (lo_t k)) (lo_t (k + 1) * R (lo_t (k + 1))) - (lo_t (k + 1) - lo_t k) * ((∑ i ∈ range lo_M, zz i ^ 2) * lo_E l k / lo_eta)) =
      ∑ k ∈ range lo_N, (lo_aa l k * U k ^ 2 + 2 * lo_ab l k * (U k * U (k + 1)) + lo_bb l k * U (k + 1) ^ 2) +
      2 * ∑ i ∈ range lo_M, zz i * cb l U i - ∑ i ∈ range lo_M, zz i * ∑ j ∈ range lo_M, lo_Gm l i j * zz j := by
    have e1 : 2 * ∑ i ∈ range lo_M, zz i * cb l U i = ∑ k ∈ range lo_N, lo_h k / 3 * (2 * g (lo_t k) * U k + g (lo_t k) * U (k + 1) + g (lo_t (k + 1)) * U k + 2 * g (lo_t (k + 1)) * U (k + 1)) := by
      simp only [cb, Finset.mul_sum]
      --> ⊢ ∑ x ∈ Finset.range lo_M, ∑ i ∈ Finset.range lo_N, 2 * (zz x * (lo_h i / 6 * (2 * lo_f l x i * U i + lo_f l x i * U (i + 1) + lo_f l x (i + 1) * U i + 2 * lo_f l x (i + 1) * U (i + 1)))) = …
      rw [Finset.sum_comm]
      --> ⊢ ∑ y ∈ Finset.range lo_N, ∑ x ∈ Finset.range lo_M, 2 * (zz x * (lo_h y / 6 * (2 * lo_f l x y * U y + lo_f l x y * U (y + 1) + lo_f l x (y + 1) * U y + 2 * lo_f l x (y + 1) * U (y + 1)))) = …
      refine Finset.sum_congr rfl fun k _ => ?_
      --> k : ℕ;  x✝ : k ∈ Finset.range lo_N
      --> ⊢ ∑ x ∈ Finset.range lo_M, 2 * (zz x * (lo_h k / 6 * (2 * lo_f l x k * U k + lo_f l x k * U (k + 1) + lo_f l x (k + 1) * U k + 2 * lo_f l x (k + 1) * U (k + 1)))) = …
      simp only [g, Finset.mul_sum, Finset.sum_mul, ← Finset.sum_add_distrib]
      --> ⊢ … = ∑ i ∈ Finset.range lo_M, lo_h k / 3 * (2 * (zz i * fR l i (lo_t k)) * U k + zz i * fR l i (lo_t k) * U (k + 1) + zz i * fR l i (lo_t (k + 1)) * U k + 2 * (zz i * fR l i (lo_t (k + 1))) * U (k + 1))
      refine Finset.sum_congr rfl fun i _ => ?_
      --> i : ℕ;  x✝ : i ∈ Finset.range lo_M
      --> ⊢ 2 * (zz i * (lo_h k / 6 * (2 * lo_f l i k * U k + lo_f l i k * U (k + 1) + lo_f l i (k + 1) * U k + 2 * lo_f l i (k + 1) * U (k + 1)))) = …
      rw [fR_t, fR_t]; /-> ⊢ 2 * (zz i * (lo_h k / 6 * (2 * fR l i (lo_t k) * U k + fR l i (lo_t k) * U (k + 1) + fR l i (lo_t (k + 1)) * U k + 2 * fR l i (lo_t (k + 1)) * U (k + 1)))) = … -/ ring
    have e2 : ∑ i ∈ range lo_M, zz i * ∑ j ∈ range lo_M, lo_Gm l i j * zz j = ∑ k ∈ range lo_N, lo_h k / lo_B l k * (g (lo_t k) ^ 2 + g (lo_t (k + 1)) ^ 2) +
        (∑ i ∈ range lo_M, zz i ^ 2) * lo_eps l := by
      have : ∀ i ∈ range lo_M, zz i * ∑ j ∈ range lo_M, lo_Gm l i j * zz j = ∑ j ∈ range lo_M, ∑ k ∈ range lo_N, lo_h k / lo_B l k *
          (zz i * fR l i (lo_t k) * (zz j * fR l j (lo_t k)) + zz i * fR l i (lo_t (k + 1)) * (zz j * fR l j (lo_t (k + 1)))) + zz i ^ 2 * lo_eps l := by
        intro i hi
        --> i : ℕ;  hi : i ∈ Finset.range lo_M
        have d : zz i ^ 2 * lo_eps l = ∑ j ∈ range lo_M, if i = j then zz i * zz j * lo_eps l else 0 := by
          rw [Finset.sum_ite_eq, if_pos hi]; /-> ⊢ zz i ^ 2 * lo_eps l = zz i * zz i * lo_eps l -/ ring
        rw [d, ← Finset.sum_add_distrib, Finset.mul_sum]
        --> ⊢ ∑ i_1 ∈ Finset.range lo_M, zz i * (lo_Gm l i i_1 * zz i_1) = ∑ x ∈ Finset.range lo_M, (∑ k ∈ Finset.range lo_N, lo_h k / lo_B l k * (zz i * fR l i (lo_t k) * (zz x * fR l x (lo_t k)) + zz i * fR l i (lo_t (k + 1)) * (zz x * fR l x (lo_t (k + 1)))) + if i = x then zz i * zz x * lo_eps l else 0)
        refine Finset.sum_congr rfl fun j _ => ?_
        --> j : ℕ;  x✝ : j ∈ Finset.range lo_M
        --> ⊢ zz i * (lo_Gm l i j * zz j) = ∑ k ∈ Finset.range lo_N, lo_h k / lo_B l k * (zz i * fR l i (lo_t k) * (zz j * fR l j (lo_t k)) + zz i * fR l i (lo_t (k + 1)) * (zz j * fR l j (lo_t (k + 1)))) + if i = j then zz i * zz j * lo_eps l else 0
        rw [lo_Gm, add_mul, mul_add, Finset.sum_mul, Finset.mul_sum]
        --> ⊢ ∑ i_1 ∈ Finset.range lo_N, zz i * (lo_h i_1 / lo_B l i_1 * (lo_f l i i_1 * lo_f l j i_1 + lo_f l i (i_1 + 1) * lo_f l j (i_1 + 1)) * zz j) + zz i * ((if i = j then lo_eps l else 0) * zz j) = …
        congr 1
        --> ⊢ ∑ i_1 ∈ Finset.range lo_N, zz i * (lo_h i_1 / lo_B l i_1 * (lo_f l i i_1 * lo_f l j i_1 + lo_f l i (i_1 + 1) * lo_f l j (i_1 + 1)) * zz j) = ∑ k ∈ Finset.range lo_N, lo_h k / lo_B l k * (zz i * fR l i (lo_t k) * (zz j * fR l j (lo_t k)) + zz i * fR l i (lo_t (k + 1)) * (zz j * fR l j (lo_t (k + 1))))
        · refine Finset.sum_congr rfl fun k _ => ?_
          --> k : ℕ;  x✝ : k ∈ Finset.range lo_N
          --> ⊢ zz i * (lo_h k / lo_B l k * (lo_f l i k * lo_f l j k + lo_f l i (k + 1) * lo_f l j (k + 1)) * zz j) = …
          rw [fR_t, fR_t, fR_t, fR_t]; /-> ⊢ zz i * (lo_h k / lo_B l k * (fR l i (lo_t k) * fR l j (lo_t k) + fR l i (lo_t (k + 1)) * fR l j (lo_t (k + 1))) * zz j) = … -/ ring
        --> ⊢ zz i * ((if i = j then lo_eps l else 0) * zz j) = if i = j then zz i * zz j * lo_eps l else 0
        · split_ifs <;> ring
      rw [Finset.sum_congr rfl this, Finset.sum_add_distrib, ← Finset.sum_mul, swap3]
      --> ⊢ ∑ j ∈ Finset.range lo_N, ∑ i ∈ Finset.range lo_M, ∑ a ∈ Finset.range lo_M, lo_h j / lo_B l j * (zz i * fR l i (lo_t j) * (zz a * fR l a (lo_t j)) + zz i * fR l i (lo_t (j + 1)) * (zz a * fR l a (lo_t (j + 1)))) + … = ∑ k ∈ Finset.range lo_N, lo_h k / lo_B l k * (g (lo_t k) ^ 2 + g (lo_t (k + 1)) ^ 2) + (∑ i ∈ Finset.range lo_M, zz i ^ 2) * lo_eps l
      congr 1
      --> ⊢ ∑ j ∈ Finset.range lo_N, ∑ i ∈ Finset.range lo_M, ∑ a ∈ Finset.range lo_M, lo_h j / lo_B l j * (zz i * fR l i (lo_t j) * (zz a * fR l a (lo_t j)) + zz i * fR l i (lo_t (j + 1)) * (zz a * fR l a (lo_t (j + 1)))) = ∑ k ∈ Finset.range lo_N, lo_h k / lo_B l k * (g (lo_t k) ^ 2 + g (lo_t (k + 1)) ^ 2)
      refine Finset.sum_congr rfl fun k _ => ?_
      --> k : ℕ;  x✝ : k ∈ Finset.range lo_N
      --> ⊢ ∑ i ∈ Finset.range lo_M, ∑ a ∈ Finset.range lo_M, lo_h k / lo_B l k * (zz i * fR l i (lo_t k) * (zz a * fR l a (lo_t k)) + zz i * fR l i (lo_t (k + 1)) * (zz a * fR l a (lo_t (k + 1)))) = …
      simp only [g, sq, Finset.sum_mul_sum, ← Finset.mul_sum, ← Finset.sum_add_distrib]
      --> ⊢ lo_h k / lo_B l k * ∑ i ∈ Finset.range lo_M, ∑ i_1 ∈ Finset.range lo_M, (zz i * fR l i (lo_t k) * (zz i_1 * fR l i_1 (lo_t k)) + zz i * fR l i (lo_t (k + 1)) * (zz i_1 * fR l i_1 (lo_t (k + 1)))) = lo_h k / lo_B l k * ∑ x ∈ Finset.range lo_M, (zz x * fR l x (lo_t k) * ∑ i ∈ Finset.range lo_M, zz i * fR l i (lo_t k) + zz x * fR l x (lo_t (k + 1)) * ∑ i ∈ Finset.range lo_M, zz i * fR l i (lo_t (k + 1)))
      congr 1
      --> ⊢ ∑ i ∈ Finset.range lo_M, ∑ i_1 ∈ Finset.range lo_M, (zz i * fR l i (lo_t k) * (zz i_1 * fR l i_1 (lo_t k)) + zz i * fR l i (lo_t (k + 1)) * (zz i_1 * fR l i_1 (lo_t (k + 1)))) = ∑ x ∈ Finset.range lo_M, (zz x * fR l x (lo_t k) * ∑ i ∈ Finset.range lo_M, zz i * fR l i (lo_t k) + zz x * fR l x (lo_t (k + 1)) * ∑ i ∈ Finset.range lo_M, zz i * fR l i (lo_t (k + 1)))
      refine Finset.sum_congr rfl fun i _ => ?_
      --> i : ℕ;  x✝ : i ∈ Finset.range lo_M
      --> ⊢ … = zz i * fR l i (lo_t k) * … + zz i * fR l i (lo_t (k + 1)) * …
      rw [Finset.mul_sum, Finset.mul_sum, ← Finset.sum_add_distrib]
    have e3 : (∑ i ∈ range lo_M, zz i ^ 2) * lo_eps l = ∑ k ∈ range lo_N, lo_h k * ((∑ i ∈ range lo_M, zz i ^ 2) * lo_E l k / lo_eta) := by
      rw [lo_eps, Finset.mul_sum]
      --> ⊢ ∑ i ∈ Finset.range lo_N, (∑ i ∈ Finset.range lo_M, zz i ^ 2) * (lo_h i * (lo_E l i / lo_eta)) = …
      refine Finset.sum_congr rfl fun _ _ => by ring
    rw [e1, e2, e3, ← Finset.sum_add_distrib, ← Finset.sum_add_distrib, ← Finset.sum_sub_distrib]
    --> ⊢ … = ∑ x ∈ Finset.range lo_N, (lo_aa l x * U x ^ 2 + 2 * lo_ab l x * (U x * U (x + 1)) + lo_bb l x * U (x + 1) ^ 2 + lo_h x / 3 * (2 * g (lo_t x) * U x + g (lo_t x) * U (x + 1) + g (lo_t (x + 1)) * U x + 2 * g (lo_t (x + 1)) * U (x + 1)) - (lo_h x / lo_B l x * (g (lo_t x) ^ 2 + g (lo_t (x + 1)) ^ 2) + lo_h x * ((∑ i ∈ Finset.range lo_M, zz i ^ 2) * lo_E l x / lo_eta)))
    refine Finset.sum_congr rfl fun k _ => ?_
    --> k : ℕ;  x✝ : k ∈ Finset.range lo_N
    --> ⊢ … - … = lo_aa l k * U k ^ 2 + 2 * lo_ab l k * (U k * U (k + 1)) + lo_bb l k * U (k + 1) ^ 2 + lo_h k / 3 * (2 * g (lo_t k) * U k + g (lo_t k) * U (k + 1) + g (lo_t (k + 1)) * U k + 2 * g (lo_t (k + 1)) * U (k + 1)) - (lo_h k / lo_B l k * (g (lo_t k) ^ 2 + g (lo_t (k + 1)) ^ 2) + lo_h k * ((∑ i ∈ Finset.range lo_M, zz i ^ 2) * lo_E l k / lo_eta))
    simp only [cellForm, lo_aa, lo_ab, lo_bb, kt, lo_h, U]
    ring
  rw [int, cells] at Bd
  have UN : -1 / (2 * lo_t lo_N) * U lo_N ^ 2 = -(lo_t lo_N * R (lo_t lo_N) ^ 2 / 2) := by
    have : lo_t lo_N ≠ 0 := ((mesh_ok h hl).pos le_rfl hN).ne'
    simp only [U]; /-> ⊢ -1 / (2 * lo_t lo_N) * (lo_t lo_N * R (lo_t lo_N)) ^ 2 = -(lo_t lo_N * R (lo_t lo_N) ^ 2 / 2) -/ field_simp
  rw [UN] at W
  --> W : 0 ≤ … + -(lo_t lo_N * R (lo_t lo_N) ^ 2 / 2) + … + … - …
  have zc : ∑ i ∈ range lo_M, zz i * c i = lo_Lam l * ∑ i ∈ range lo_M, cb l U i * c i - ∑ i ∈ range lo_M, y i * c i := by
    rw [Finset.mul_sum, ← Finset.sum_sub_distrib]
    --> ⊢ ∑ i ∈ Finset.range lo_M, zz i * c i = ∑ x ∈ Finset.range lo_M, (lo_Lam l * (cb l U x * c x) - y x * c x)
    refine Finset.sum_congr rfl fun i _ => by simp only [zz, z]; /-> i : ℕ;  x✝ : i ∈ Finset.range lo_M  ⊢ (lo_Lam l * cb l U i - y i) * c i = lo_Lam l * (cb l U i * c i) - y i * c i -/ ring
  have zb : ∑ i ∈ range lo_M, zz i * cb l U i = lo_Lam l * ∑ i ∈ range lo_M, cb l U i ^ 2 - ∑ i ∈ range lo_M, y i * cb l U i := by
    rw [Finset.mul_sum, ← Finset.sum_sub_distrib]
    --> ⊢ ∑ i ∈ Finset.range lo_M, zz i * cb l U i = ∑ x ∈ Finset.range lo_M, (lo_Lam l * cb l U x ^ 2 - y x * cb l U x)
    refine Finset.sum_congr rfl fun i _ => by simp only [zz, z]; /-> i : ℕ;  x✝ : i ∈ Finset.range lo_M  ⊢ (lo_Lam l * cb l U i - y i) * cb l U i = lo_Lam l * cb l U i ^ 2 - y i * cb l U i -/ ring
  have w1 : ∑ i ∈ range lo_M, (lo_Lam l * cb l U i ^ 2 - 2 * (y i * cb l U i)) = lo_Lam l * ∑ i ∈ range lo_M, cb l U i ^ 2 - 2 * ∑ i ∈ range lo_M, y i * cb l U i := by
    rw [Finset.mul_sum, Finset.mul_sum, ← Finset.sum_sub_distrib]
  have sqr : 2 * ∑ i ∈ range lo_M, cb l U i * c i ≤ ∑ i ∈ range lo_M, cb l U i ^ 2 + ∑ i ∈ range lo_M, c i ^ 2 := by
    rw [Finset.mul_sum, ← Finset.sum_add_distrib]
    --> ⊢ ∑ i ∈ Finset.range lo_M, 2 * (cb l U i * c i) ≤ ∑ x ∈ Finset.range lo_M, (cb l U x ^ 2 + c x ^ 2)
    exact Finset.sum_le_sum fun i _ => by nlinarith [sq_nonneg (cb l U i - c i)]
  have sqr' := mul_le_mul_of_nonneg_left sqr hLam
  --> sqr' : lo_Lam l * (2 * ∑ i ∈ Finset.range lo_M, cb l U i * c i) ≤ lo_Lam l * (∑ i ∈ Finset.range lo_M, cb l U i ^ 2 + ∑ i ∈ Finset.range lo_M, c i ^ 2)
  have yc : ∑ i ∈ range lo_M, y i * c i = ∑ i ∈ range lo_M, ∑ j ∈ range lo_M, c i * lo_T l i j * c j := by
    refine Finset.sum_congr rfl fun i _ => ?_
    --> i : ℕ;  x✝ : i ∈ Finset.range lo_M  ⊢ y i * c i = ∑ j ∈ Finset.range lo_M, c i * lo_T l i j * c j
    simp only [y, Finset.sum_mul]
    --> ⊢ ∑ i_1 ∈ Finset.range lo_M, lo_T l i i_1 * c i_1 * c i = ∑ j ∈ Finset.range lo_M, c i * lo_T l i j * c j
    refine Finset.sum_congr rfl fun j _ => by ring
  have ys : ∑ i ∈ range lo_M, y i * ∑ j ∈ range lo_M, lo_S l i j * y j = ∑ i ∈ range lo_M, ∑ j ∈ range lo_M, c i * lo_TST l i j * c j := by
    have e : ∀ a, ∑ b ∈ range lo_M, lo_S l a b * y b = ∑ j ∈ range lo_M, (∑ b ∈ range lo_M, lo_S l a b * lo_T l b j) * c j := by
      intro a
      --> a : ℕ
      simp only [y, Finset.mul_sum, Finset.sum_mul]
      --> ⊢ ∑ x ∈ Finset.range lo_M, ∑ i ∈ Finset.range lo_M, lo_S l a x * (lo_T l x i * c i) = ∑ x ∈ Finset.range lo_M, ∑ i ∈ Finset.range lo_M, lo_S l a i * lo_T l i x * c x
      rw [Finset.sum_comm]
      --> ⊢ ∑ y ∈ Finset.range lo_M, ∑ x ∈ Finset.range lo_M, lo_S l a x * (lo_T l x y * c y) = …
      refine Finset.sum_congr rfl fun _ _ => Finset.sum_congr rfl fun _ _ => by ring
    have e2 : ∀ a, y a * ∑ b ∈ range lo_M, lo_S l a b * y b = ∑ i ∈ range lo_M, ∑ j ∈ range lo_M, c i * (lo_T l a i * ∑ b ∈ range lo_M, lo_S l a b * lo_T l b j) * c j := by
      intro a
      --> a : ℕ
      rw [e]
      --> ⊢ y a * ∑ j ∈ Finset.range lo_M, (∑ b ∈ Finset.range lo_M, lo_S l a b * lo_T l b j) * c j = …
      simp only [y]
      --> ⊢ (∑ j ∈ Finset.range lo_M, lo_T l a j * c j) * … = …
      rw [Finset.sum_mul_sum]
      --> ⊢ ∑ i ∈ Finset.range lo_M, ∑ j ∈ Finset.range lo_M, lo_T l a i * c i * (… * c j) = …
      refine Finset.sum_congr rfl fun _ _ => Finset.sum_congr rfl fun _ _ => by ring
    simp only [e2, lo_TST, Finset.mul_sum, Finset.sum_mul]
    --> ⊢ ∑ x ∈ Finset.range lo_M, ∑ x_1 ∈ Finset.range lo_M, ∑ x_2 ∈ Finset.range lo_M, ∑ i ∈ Finset.range lo_M, c x_1 * (lo_T l x x_1 * (lo_S l x i * lo_T l i x_2)) * c x_2 = ∑ x ∈ Finset.range lo_M, ∑ x_1 ∈ Finset.range lo_M, ∑ x_2 ∈ Finset.range lo_M, ∑ i ∈ Finset.range lo_M, c x * (lo_T l x_2 x * (lo_S l x_2 i * lo_T l i x_1)) * c x_1
    rw [Finset.sum_comm]
    --> ⊢ ∑ y ∈ Finset.range lo_M, ∑ x ∈ Finset.range lo_M, ∑ x_1 ∈ Finset.range lo_M, ∑ i ∈ Finset.range lo_M, c y * (lo_T l x y * (lo_S l x i * lo_T l i x_1)) * c x_1 = …
    refine Finset.sum_congr rfl fun _ _ => ?_
    --> x✝ : x✝¹ ∈ Finset.range lo_M
    --> ⊢ ∑ x ∈ Finset.range lo_M, ∑ x_1 ∈ Finset.range lo_M, ∑ i ∈ Finset.range lo_M, c x✝¹ * (lo_T l x x✝¹ * (lo_S l x i * lo_T l i x_1)) * c x_1 = ∑ x ∈ Finset.range lo_M, ∑ x_1 ∈ Finset.range lo_M, ∑ i ∈ Finset.range lo_M, c x✝¹ * (lo_T l x_1 x✝¹ * (lo_S l x_1 i * lo_T l i x)) * c x
    rw [Finset.sum_comm]
  have P := psd_T h hl c
  simp only [mul_sub, sub_mul, Finset.sum_sub_distrib] at P
  change 0 ≤ _ - ∑ i ∈ range lo_M, zz i * ∑ j ∈ range lo_M, lo_Gm l i j * zz j at W
  --> W : 0 ≤ … - ∑ i ∈ Finset.range lo_M, zz i * ∑ j ∈ Finset.range lo_M, lo_Gm l i j * zz j
  rw [w1, ys] at W
  --> W : 0 ≤ … + (lo_Lam l * ∑ i ∈ Finset.range lo_M, cb l U i ^ 2 - 2 * ∑ i ∈ Finset.range lo_M, y i * cb l U i) + ∑ i ∈ Finset.range lo_M, ∑ j ∈ Finset.range lo_M, c i * lo_TST l i j * c j - …
  rw [zc, zb] at Bd
  rw [yc] at Bd
  generalize hq : radialEnergy _ _ l R = E at Bd
  --> E : ℝ
  --> hq : radialEnergy (fun r => if r < lo_t lo_N then 1 else 0) (fun r => if r < lo_t lo_N then lo_scr r - lo_mu - 10 / r else 0) l R = E
  have fin : ∑ i ∈ range lo_M, ∑ j ∈ range lo_M, c i * lo_T l i j * c j - lo_Lam l * ∑ i ∈ range lo_M, c i ^ 2 ≤ E := by
    linear_combination Bd + W + sqr' + P
  exact fin.trans_eq hq.symm

end Low
end
end

-- Module LowOne
def LowOne.Facts : Prop :=
  ((0 : ℕ) < (Numerics.«lo_gn»)) ∧
  ((Numerics.«lo_g» (0 : ℕ)) = (Numerics.«lo_t» (Numerics.«lo_N»))) ∧
  ((Numerics.«lo_g» (Numerics.«lo_gn»)) = (0 : ℝ)) ∧
  (∀ «i» : ℕ, «i» < (Numerics.«lo_gn») → ((-(Numerics.«lo_del»)) ≤ ((Numerics.«lo_far» (Numerics.«lo_g» «i») … (the rest restates the numerics in Lean)
section
open MeasureTheory Set Real QM Numerics
noncomputable section
namespace Low
open Finset (range)

/-- The radial part of mode i, inside the ball. -/
def gR (l i : ℕ) (r : ℝ) : ℝ := if r < lo_t lo_N then r ^ l * ∑ j ∈ range lo_P, lo_C l i j * exp (-lo_a l j * r ^ 2) else 0

/-- Mode p on atom a. -/
def md (a p : ℕ) (x : Space) : ℝ := timesHarmonic (gR (lo_pl p) (lo_pi p)) (lo_pl p) ((lo_pm p : ℤ) - lo_pl p) (x - Geo.P a)

/-- The screened attraction of all the nuclei. -/
def V (h : LowT.Facts) (x : Space) : ℝ := ∑ a ∈ range 13, (mix h).v0 ‖x - Geo.P a‖

theorem far (h : LowT.Facts) (h' : LowOne.Facts) {r : ℝ} (hr : lo_t lo_N ≤ r) : -lo_del ≤ (mix h).v0 r := by
  obtain ⟨g0, gz, ge, chk, -⟩ := h'
  --> g0 : 0 < lo_gn;  gz : lo_g 0 = lo_t lo_N;  ge : lo_g lo_gn = 0
  --> chk : ∀ i < lo_gn, -lo_del ≤ lo_far (lo_g i) (lo_g (i + 1)) 0 + ∑ k ∈ Finset.range 3, min 0 (lo_far (lo_g i) (lo_g (i + 1)) (k + 1))
  have tp := (mesh_ok h (l := 0) (by norm_num)).pos le_rfl h.1
  --> tp : 0 < (mesh 0).t (mesh 0).N
  change 0 < lo_t lo_N at tp
  have M := (Minorant.sum (r₀ := lo_g 0) (n := 3) (J := lo_J) fun j _ => Minorant.sum (J := lo_G) fun g _ => minorant_soft (lo_L j * lo_q j g) (lo_nu j g)).add
    (minorant_power (n := 3) (-10) 1 (r₀ := lo_g 0) (by rw [gz]; /-> ⊢ 0 < lo_t lo_N -/ exact tp))
  --> M : Minorant (lo_g 0) 3 (fun x => ∑ j ∈ Finset.range lo_J, ∑ j_1 ∈ Finset.range lo_G, lo_L j * lo_q j j_1 * softCoulomb (lo_nu j j_1) x + -10 / x ^ 1) fun r R k => ∑ j ∈ Finset.range lo_J, ∑ j_1 ∈ Finset.range lo_G, qm_below_soft (lo_L j * lo_q j j_1) (lo_nu j j_1) 3 r R k + qm_below_power (-10) 1 3 r R k
  have := M.le (g := lo_g) (m := lo_gn) chk g0 (by rw [gz]; exact tp.le) (x := r) (tp.trans_le hr) (by rw [gz]; exact hr) (.inl ge)
  --> this : -lo_del ≤ ∑ j ∈ Finset.range lo_J, ∑ j_1 ∈ Finset.range lo_G, lo_L j * lo_q j j_1 * softCoulomb (lo_nu j j_1) r + -10 / r ^ 1
  refine this.trans (le_of_eq ?_)
  --> ⊢ ∑ j ∈ Finset.range lo_J, ∑ j_1 ∈ Finset.range lo_G, lo_L j * lo_q j j_1 * softCoulomb (lo_nu j j_1) r + -10 / r ^ 1 = (mix h).v0 r
  rw [Mix.v0, scr_eq, scr_soft]
  --> ⊢ … = ∑ j ∈ Finset.range lo_J, lo_L j * ∑ g ∈ Finset.range lo_G, lo_q j g * softCoulomb (lo_nu j g) r - 10 / r
  simp only [Finset.mul_sum, mul_assoc]
  --> ⊢ ∑ x ∈ Finset.range lo_J, ∑ x_1 ∈ Finset.range lo_G, lo_L x * (lo_q x x_1 * softCoulomb (lo_nu x x_1) r) + -10 / r ^ 1 = ∑ x ∈ Finset.range lo_J, ∑ i ∈ Finset.range lo_G, lo_L x * (lo_q x i * softCoulomb (lo_nu x i) r) - 10 / r
  ring


def wB (r : ℝ) : ℝ := if r < lo_t lo_N then 1 else 0
def vB (r : ℝ) : ℝ := if r < lo_t lo_N then lo_scr r - lo_mu - 10 / r else 0

theorem cont_scr : Continuous lo_scr := by
  have : lo_scr = fun x => ∑ j ∈ range lo_J, lo_L j * ∑ g ∈ range lo_G, lo_q j g * softCoulomb (lo_nu j g) x := funext scr_soft
  rw [this]; /-> ⊢ Continuous fun x => ∑ j ∈ Finset.range lo_J, lo_L j * ∑ g ∈ Finset.range lo_G, lo_q j g * softCoulomb (lo_nu j g) x -/ fun_prop

theorem tail (h : LowT.Facts) (h' : LowOne.Facts) (R : ℝ → ℝ) (hR : Test R) : 0 ≤ radialEnergy wB vB 3 R := by
  obtain ⟨-, -, -, -, -, -, -, qa, qb, -⟩ := h'
  --> qa : ∀ k < lo_N, 0 ≤ lo_qv 3 k 0;  qb : ∀ k < lo_N, 0 ≤ lo_qv 3 k 1
  have hη : 0 < lo_eta := h.2.2.2.2.2.1
  have t0 : lo_t 0 = 0 := h.2.2.2.2.2.2.1
  have tm : ∀ k < lo_N, lo_t k < lo_t (k + 1) := h.2.2.2.2.2.2.2.1
  have t1 : 10 * lo_t 1 ≤ 1 / 2 := h.2.2.2.2.2.2.2.2.1
  refine setIntegral_nonneg measurableSet_Ioi fun r hr => ?_
  --> r : ℝ;  hr : r ∈ Ioi 0
  --> ⊢ 0 ≤ wB r * ((r ^ 2 * deriv R r ^ 2 + ↑3 * (↑3 + 1) * R r ^ 2) / 2) + r ^ 2 * vB r * R r ^ 2
  have hr : 0 < r := hr
  by_cases h1 : r < lo_t lo_N
  --> h1 : r < lo_t lo_N
  · simp only [wB, vB, if_pos h1]
    --> ⊢ 0 ≤ 1 * … + r ^ 2 * (lo_scr r - lo_mu - 10 / r) * R r ^ 2
    obtain ⟨k, hk, hx⟩ := exists_mesh_cell lo_t h.1 (x := r) ⟨by rw [t0]; exact hr.le, h1.le⟩
    --> k : ℕ;  hk : k < lo_N;  hx : r ∈ Icc (lo_t k) (lo_t (k + 1))
    have lin : 0 ≤ line (lo_t k) (lo_t (k + 1)) (lo_qv 3 k 0) (lo_qv 3 k 1) r := by
      have hh : 0 < lo_t (k + 1) - lo_t k := by linarith [tm k hk]
      have e : line (lo_t k) (lo_t (k + 1)) (lo_qv 3 k 0) (lo_qv 3 k 1) r =
        (lo_qv 3 k 0 * (lo_t (k + 1) - r) + lo_qv 3 k 1 * (r - lo_t k)) / (lo_t (k + 1) - lo_t k) := by simp only [line]; field_simp; /-> ⊢ lo_qv 3 k 0 * (lo_t (k + 1) - lo_t k) + (lo_qv 3 k 1 - lo_qv 3 k 0) * (r - lo_t k) = lo_qv 3 k 0 * (lo_t (k + 1) - r) + lo_qv 3 k 1 * (r - lo_t k) -/ ring
      rw [e]
      --> ⊢ 0 ≤ (lo_qv 3 k 0 * (lo_t (k + 1) - r) + lo_qv 3 k 1 * (r - lo_t k)) / (lo_t (k + 1) - lo_t k)
      refine div_nonneg (add_nonneg (mul_nonneg (qa k hk) (by linarith [hx.2])) (mul_nonneg (qb k hk) (by linarith [hx.1]))) hh.le
    have pot : 0 ≤ 6 + r ^ 2 * (lo_scr r - lo_mu - 10 / r) := by
      have e0 : r ^ 2 * (lo_scr r - lo_mu - 10 / r) = r ^ 2 * (lo_scr r - lo_mu) - 10 * r := by field_simp
      rw [e0]
      --> ⊢ 0 ≤ 6 + (r ^ 2 * (lo_scr r - lo_mu) - 10 * r)
      have i := scr_interp h (tm k hk) hx
      --> i : line (lo_t k) (lo_t (k + 1)) (lo_scr (lo_t k)) (lo_scr (lo_t (k + 1))) r - lo_curv * (lo_t (k + 1) - lo_t k) ^ 2 / 8 ≤ lo_scr r
      rcases Nat.eq_zero_or_pos k with k0 | k0
      --> k0 : k = 0
      · subst k0
        --> hk : 0 < lo_N;  hx : r ∈ Icc (lo_t 0) (lo_t (0 + 1))
        --> lin : 0 ≤ line (lo_t 0) (lo_t (0 + 1)) (lo_qv 3 0 0) (lo_qv 3 0 1) r
        --> i : line (lo_t 0) (lo_t (0 + 1)) (lo_scr (lo_t 0)) (lo_scr (lo_t (0 + 1))) r - lo_curv * (lo_t (0 + 1) - lo_t 0) ^ 2 / 8 ≤ lo_scr r
        have e : line (lo_t 0) (lo_t (0 + 1)) (lo_qv 3 0 0) (lo_qv 3 0 1) r = line (lo_t 0) (lo_t (0 + 1)) (lo_scr (lo_t 0)) (lo_scr (lo_t (0 + 1))) r - lo_mu - lo_curv * (lo_t (0 + 1) - lo_t 0) ^ 2 / 8 - lo_eta := by
          simp only [lo_qv, lo_sn, lo_h, line, if_true]; ring
        have : 0 ≤ r ^ 2 * (lo_scr r - lo_mu) := mul_nonneg (sq_nonneg _) (by rw [e] at lin; /-> lin : 0 ≤ line (lo_t 0) (lo_t (0 + 1)) (lo_scr (lo_t 0)) (lo_scr (lo_t (0 + 1))) r - lo_mu - lo_curv * (lo_t (0 + 1) - lo_t 0) ^ 2 / 8 - lo_eta  ⊢ 0 ≤ lo_scr r - lo_mu -/ linarith)
        have := hx.2
        --> this : r ≤ lo_t (0 + 1)
        simp only [zero_add] at this
        --> this : r ≤ lo_t 1
        linarith
      --> k0 : k > 0
      · have tk : 0 < lo_t k := by
          obtain ⟨k, rfl⟩ : ∃ j, k = j + 1 := ⟨k - 1, by omega⟩
          --> ⊢ 0 < lo_t (k + 1)
          exact (t_pos h (by omega)).trans_lt (tm k (by omega))
        rcases eq_or_lt_of_le hx.1 with he | hlt
        --> he : lo_t k = r
        · have := lin
          --> this : 0 ≤ line (lo_t k) (lo_t (k + 1)) (lo_qv 3 k 0) (lo_qv 3 k 1) r
          subst he
          --> hr✝ : lo_t k ∈ Ioi 0;  hr : 0 < lo_t k;  h1 : lo_t k < lo_t lo_N
          --> hx : lo_t k ∈ Icc (lo_t k) (lo_t (k + 1))
          --> lin : 0 ≤ line (lo_t k) (lo_t (k + 1)) (lo_qv 3 k 0) (lo_qv 3 k 1) (lo_t k)
          --> e0 : lo_t k ^ 2 * (lo_scr (lo_t k) - lo_mu - 10 / lo_t k) = lo_t k ^ 2 * (lo_scr (lo_t k) - lo_mu) - 10 * lo_t k
          --> i : line (lo_t k) (lo_t (k + 1)) (lo_scr (lo_t k)) (lo_scr (lo_t (k + 1))) (lo_t k) - … ≤ lo_scr (lo_t k)
          --> this : 0 ≤ line (lo_t k) (lo_t (k + 1)) (lo_qv 3 k 0) (lo_qv 3 k 1) (lo_t k)
          --> ⊢ 0 ≤ 6 + (lo_t k ^ 2 * (lo_scr (lo_t k) - lo_mu) - 10 * lo_t k)
          have e : line (lo_t k) (lo_t (k + 1)) (lo_qv 3 k 0) (lo_qv 3 k 1) (lo_t k) = lo_qv 3 k 0 := by simp [line]
          rw [e] at this
          --> this : 0 ≤ lo_qv 3 k 0
          simp only [lo_qv, lo_sn, lo_h, if_neg k0.ne', if_true, add_zero] at this
          --> this : 0 ≤ lo_scr (lo_t k) - lo_mu - lo_curv * (lo_t (k + 1) - lo_t k) ^ 2 / 8 - lo_eta - 10 / lo_t k + ↑3 * ↑(3 + 1) / 2 * (1 / ((lo_t k + lo_t (k + 1)) / 2) ^ 2 + (lo_t (k + 1) - lo_t k) / ((lo_t k + lo_t (k + 1)) / 2) ^ 3)
          have c := cent_end tk (tm k hk)
          --> c : 1 / ((lo_t k + lo_t (k + 1)) / 2) ^ 2 + (lo_t (k + 1) - lo_t k) / ((lo_t k + lo_t (k + 1)) / 2) ^ 3 ≤ 1 / lo_t k ^ 2
          have cu : 0 ≤ lo_curv * (lo_t (k + 1) - lo_t k) ^ 2 / 8 := curv_nonneg h _
          have m := mul_nonneg (sq_nonneg (lo_t k)) (show 0 ≤ lo_scr (lo_t k) - lo_mu - 10 / lo_t k + 6 * (1 / lo_t k ^ 2) by push_cast at this; /-> this : 0 ≤ … + 3 * 4 / 2 * … -/ linarith)
          --> m : 0 ≤ lo_t k ^ 2 * (lo_scr (lo_t k) - lo_mu - 10 / lo_t k + 6 * (1 / lo_t k ^ 2))
          have e2 : lo_t k ^ 2 * (lo_scr (lo_t k) - lo_mu - 10 / lo_t k + 6 * (1 / lo_t k ^ 2)) = 6 + (lo_t k ^ 2 * (lo_scr (lo_t k) - lo_mu) - 10 * lo_t k) := by field_simp; /-> ⊢ lo_t k * (lo_t k * (lo_scr (lo_t k) - lo_mu) - 10) + 6 = 6 + lo_t k * (lo_t k * (lo_scr (lo_t k) - lo_mu) - 10) -/ ring
          linarith
        --> hlt : lo_t k < r
        rcases eq_or_lt_of_le hx.2 with he | hgt
        --> he : r = lo_t (k + 1)
        · have := lin
          --> this : 0 ≤ line (lo_t k) (lo_t (k + 1)) (lo_qv 3 k 0) (lo_qv 3 k 1) r
          subst he
          --> hr✝ : lo_t (k + 1) ∈ Ioi 0;  hr : 0 < lo_t (k + 1);  h1 : lo_t (k + 1) < lo_t lo_N
          --> hx : lo_t (k + 1) ∈ Icc (lo_t k) (lo_t (k + 1))
          --> lin : 0 ≤ line (lo_t k) (lo_t (k + 1)) (lo_qv 3 k 0) (lo_qv 3 k 1) (lo_t (k + 1))
          --> e0 : lo_t (k + 1) ^ 2 * (lo_scr (lo_t (k + 1)) - lo_mu - 10 / lo_t (k + 1)) = lo_t (k + 1) ^ 2 * (lo_scr (lo_t (k + 1)) - lo_mu) - 10 * lo_t (k + 1)
          --> i : line (lo_t k) (lo_t (k + 1)) (lo_scr (lo_t k)) (lo_scr (lo_t (k + 1))) (lo_t (k + 1)) - … ≤ lo_scr (lo_t (k + 1))
          --> hlt : lo_t k < lo_t (k + 1)
          --> this : 0 ≤ line (lo_t k) (lo_t (k + 1)) (lo_qv 3 k 0) (lo_qv 3 k 1) (lo_t (k + 1))
          --> ⊢ 0 ≤ 6 + (lo_t (k + 1) ^ 2 * (lo_scr (lo_t (k + 1)) - lo_mu) - 10 * lo_t (k + 1))
          have hh : lo_t (k + 1) - lo_t k ≠ 0 := by linarith [tm k hk]
          have e : line (lo_t k) (lo_t (k + 1)) (lo_qv 3 k 0) (lo_qv 3 k 1) (lo_t (k + 1)) = lo_qv 3 k 1 := by
            simp only [line]; rw [div_mul_cancel₀ _ hh]; /-> ⊢ lo_qv 3 k 0 + (lo_qv 3 k 1 - lo_qv 3 k 0) = lo_qv 3 k 1 -/ ring
          rw [e] at this
          --> this : 0 ≤ lo_qv 3 k 1
          simp only [lo_qv, lo_sn, lo_h, if_neg k0.ne', one_ne_zero, if_false] at this
          --> this : 0 ≤ lo_scr (lo_t (k + 1)) - lo_mu - lo_curv * (lo_t (k + 1) - lo_t k) ^ 2 / 8 - lo_eta - 10 / lo_t (k + 1) + ↑3 * ↑(3 + 1) / 2 * (1 / ((lo_t k + lo_t (k + 1)) / 2) ^ 2 + -(lo_t (k + 1) - lo_t k) / ((lo_t k + lo_t (k + 1)) / 2) ^ 3)
          have c := cent_end' tk (tm k hk)
          --> c : 1 / ((lo_t k + lo_t (k + 1)) / 2) ^ 2 + -(lo_t (k + 1) - lo_t k) / ((lo_t k + lo_t (k + 1)) / 2) ^ 3 ≤ 1 / lo_t (k + 1) ^ 2
          have cu : 0 ≤ lo_curv * (lo_t (k + 1) - lo_t k) ^ 2 / 8 := curv_nonneg h _
          have m := mul_nonneg (sq_nonneg (lo_t (k + 1))) (show 0 ≤ lo_scr (lo_t (k + 1)) - lo_mu - 10 / lo_t (k + 1) + 6 * (1 / lo_t (k + 1) ^ 2) by push_cast at this; linarith)
          --> m : 0 ≤ lo_t (k + 1) ^ 2 * (lo_scr (lo_t (k + 1)) - lo_mu - 10 / lo_t (k + 1) + 6 * (1 / lo_t (k + 1) ^ 2))
          have e2 : lo_t (k + 1) ^ 2 * (lo_scr (lo_t (k + 1)) - lo_mu - 10 / lo_t (k + 1) + 6 * (1 / lo_t (k + 1) ^ 2)) = 6 + (lo_t (k + 1) ^ 2 * (lo_scr (lo_t (k + 1)) - lo_mu) - 10 * lo_t (k + 1)) := by field_simp; /-> ⊢ lo_t (k + 1) * (lo_t (k + 1) * (lo_scr (lo_t (k + 1)) - lo_mu) - 10) + 6 = 6 + lo_t (k + 1) * (lo_t (k + 1) * (lo_scr (lo_t (k + 1)) - lo_mu) - 10) -/ ring
          linarith
        --> hgt : r < lo_t (k + 1)
        have q := q_ge h 3 hk k0 ⟨hlt, hgt⟩
        --> q : line (lo_t k) (lo_t (k + 1)) (lo_qv 3 k 0) (lo_qv 3 k 1) r + lo_eta ≤ lo_scr r - lo_mu - 10 / r + ↑3 * (↑3 + 1) / 2 / r ^ 2
        have m := mul_nonneg (sq_nonneg r) (lin.trans (by linarith [q] : _ ≤ lo_scr r - lo_mu - 10 / r + ((3 : ℕ) : ℝ) * ((3 : ℕ) + 1) / 2 / r ^ 2))
        --> m : 0 ≤ r ^ 2 * (lo_scr r - lo_mu - 10 / r + ↑3 * (↑3 + 1) / 2 / r ^ 2)
        have e2 : r ^ 2 * (lo_scr r - lo_mu - 10 / r + ((3 : ℕ) : ℝ) * ((3 : ℕ) + 1) / 2 / r ^ 2) = 6 + (r ^ 2 * (lo_scr r - lo_mu) - 10 * r) := by
          push_cast; field_simp; /-> ⊢ r * (r * (lo_scr r - lo_mu) - 10) * 2 + 3 * (3 + 1) = 2 * (6 + r * (r * (lo_scr r - lo_mu) - 10)) -/ ring
        linarith
    have : 1 * ((r ^ 2 * deriv R r ^ 2 + (3 : ℕ) * ((3 : ℕ) + 1) * R r ^ 2) / 2) + r ^ 2 * (lo_scr r - lo_mu - 10 / r) * R r ^ 2 =
        r ^ 2 * deriv R r ^ 2 / 2 + (6 + r ^ 2 * (lo_scr r - lo_mu - 10 / r)) * R r ^ 2 := by push_cast; /-> ⊢ 1 * ((r ^ 2 * deriv R r ^ 2 + 3 * (3 + 1) * R r ^ 2) / 2) + … = … -/ ring
    rw [this]
    --> ⊢ 0 ≤ r ^ 2 * deriv R r ^ 2 / 2 + (6 + r ^ 2 * (lo_scr r - lo_mu - 10 / r)) * R r ^ 2
    have := mul_nonneg pot (sq_nonneg (R r))
    --> this : 0 ≤ (6 + r ^ 2 * (lo_scr r - lo_mu - 10 / r)) * R r ^ 2
    positivity
  --> h1 : ¬r < lo_t lo_N
  · simp [wB, vB, if_neg h1]

end Low
end
end

-- Module LowBody
section
open MeasureTheory Set Real QM Numerics
noncomputable section
namespace Low
open Finset (range)

theorem bump (R : ℝ) (hR : 0 < R) : ∃ χ : Space → ℝ, Test χ ∧ ∀ x, ‖x‖ < R → χ x = 1 := by
  let b : ContDiffBump (0 : Space) := ⟨R, R + 1, hR, by linarith⟩
  refine ⟨b, ⟨b.contDiff, b.hasCompactSupport⟩, fun x hx => b.one_of_mem_closedBall ?_⟩
  --> x : Space;  hx : ‖x‖ < R  ⊢ x ∈ Metric.closedBall 0 b.rIn
  simpa using hx.le

theorem tN_pos (h : LowT.Facts) : 0 < lo_t lo_N := (mesh_ok h (l := 0) (by norm_num)).pos le_rfl h.1

/-- A mode about the origin. -/
def mo (l : ℕ) (m : ℤ) (i : ℕ) : Space → ℝ := timesHarmonic (gR l i) l m

theorem mo_eq (l : ℕ) {m : ℤ} (hm : m ∈ Finset.Icc (-l : ℤ) l) (i : ℕ) (x : Space) :
    mo l m i x = if ‖x‖ < lo_t lo_N then (∑ j ∈ range lo_P, lo_C l i j * exp (-lo_a l j * ‖x‖ ^ 2)) * solidHarmonic l m x else 0 := by
  have := timesHarmonic_pow_mul hm (fun r => if r < lo_t lo_N then ∑ j ∈ range lo_P, lo_C l i j * exp (-lo_a l j * r ^ 2) else 0) x
  --> this : timesHarmonic (fun r => r ^ l * if r < lo_t lo_N then ∑ j ∈ Finset.range lo_P, lo_C l i j * rexp (-lo_a l j * r ^ 2) else 0) l m x = (if ‖x‖ < lo_t lo_N then ∑ j ∈ Finset.range lo_P, lo_C l i j * rexp (-lo_a l j * ‖x‖ ^ 2) else 0) * solidHarmonic l m x
  rw [ite_mul, zero_mul] at this
  --> this : … = if ‖x‖ < lo_t lo_N then (∑ j ∈ Finset.range lo_P, …) * solidHarmonic l m x else 0
  rw [← this, mo]
  --> ⊢ timesHarmonic (gR l i) l m x = timesHarmonic (fun r => r ^ l * if r < lo_t lo_N then ∑ j ∈ Finset.range lo_P, lo_C l i j * rexp (-lo_a l j * r ^ 2) else 0) l m x
  congr 1
  --> ⊢ gR l i = fun r => …
  funext r
  --> r : ℝ
  --> ⊢ gR l i r = r ^ l * if r < lo_t lo_N then ∑ j ∈ Finset.range lo_P, lo_C l i j * rexp (-lo_a l j * r ^ 2) else 0
  simp only [gR]; /-> ⊢ (if r < lo_t lo_N then r ^ l * … else 0) = r ^ l * if r < lo_t lo_N then ∑ j ∈ Finset.range lo_P, lo_C l i j * rexp (-lo_a l j * r ^ 2) else 0 -/ split_ifs <;> ring

theorem prod_rapid {f g : Space → ℝ} (hf : Slow f) (hg : Rapid g) : Rapid fun x => f x * g x := by fun_prop

theorem rapid_mo (h : LowT.Facts) (l : ℕ) {m : ℤ} (hm : m ∈ Finset.Icc (-l : ℤ) l) (i : ℕ) : Rapid (mo l m i) := by
  obtain ⟨χ, hχ, h1⟩ := bump _ (tN_pos h)
  --> χ : Space → ℝ;  hχ : Test χ;  h1 : ∀ (x : Space), ‖x‖ < lo_t lo_N → χ x = 1
  have T : Rapid fun x => χ x * ((∑ j ∈ range lo_P, lo_C l i j * exp (-lo_a l j * ‖x‖ ^ 2)) * solidHarmonic l m x) := by
    have t : Tempered fun x : Space => ∑ j ∈ range lo_P, lo_C l i j * exp (-lo_a l j * ‖x‖ ^ 2) :=
      Tempered.sum _ fun j hj => by have := lo_a_nonneg l j; /-> j : ℕ;  hj : j ∈ Finset.range lo_P;  this : 0 ≤ lo_a l j  ⊢ Tempered fun x => lo_C l i j * rexp (-lo_a l j * ‖x‖ ^ 2) -/ fun_prop
    exact (hχ.trial.mul_tempered (t.mul (by fun_prop))).rapid
  have e : mo l m i = fun x => if ‖x‖ < lo_t lo_N then χ x * ((∑ j ∈ range lo_P, lo_C l i j * exp (-lo_a l j * ‖x‖ ^ 2)) * solidHarmonic l m x) else 0 := by
    funext x
    --> x : Space  ⊢ mo l m i x = …
    rw [mo_eq l hm]
    --> ⊢ (if ‖x‖ < lo_t lo_N then … * solidHarmonic l m x else 0) = if ‖x‖ < lo_t lo_N then χ x * ((∑ j ∈ Finset.range lo_P, lo_C l i j * rexp (-lo_a l j * ‖x‖ ^ 2)) * solidHarmonic l m x) else 0
    split_ifs with hx
    --> hx : ‖x‖ < lo_t lo_N
    --> ⊢ (∑ j ∈ Finset.range lo_P, lo_C l i j * rexp (-lo_a l j * ‖x‖ ^ 2)) * solidHarmonic l m x = χ x * ((∑ j ∈ Finset.range lo_P, lo_C l i j * rexp (-lo_a l j * ‖x‖ ^ 2)) * solidHarmonic l m x)
    · rw [h1 x hx, one_mul]
    --> hx : ¬‖x‖ < lo_t lo_N  ⊢ 0 = 0
    · rfl
  rw [e]
  --> ⊢ Rapid fun x => if ‖x‖ < lo_t lo_N then χ x * ((∑ j ∈ Finset.range lo_P, lo_C l i j * rexp (-lo_a l j * ‖x‖ ^ 2)) * solidHarmonic l m x) else 0
  have sl : Slow fun x : Space => if ‖x‖ < lo_t lo_N then (1 : ℝ) else 0 :=
    Slow.of_bounded (Measurable.ite (measurableSet_lt (by fun_prop) (by fun_prop)) measurable_const measurable_const) 1 fun x => by split_ifs <;> simp
  have := prod_rapid sl T
  --> this : Rapid fun x => (if ‖x‖ < lo_t lo_N then 1 else 0) * (χ x * ((∑ j ∈ Finset.range lo_P, lo_C l i j * rexp (-lo_a l j * ‖x‖ ^ 2)) * solidHarmonic l m x))
  refine (by simpa only [ite_mul, one_mul, zero_mul] using this)

theorem pointwise (h : LowT.Facts) (h' : LowOne.Facts) (x : Space) {s t : ℝ} (hs : 0 ≤ s) :
    ∑ a ∈ range 13, (wB ‖x - Geo.P a‖ * s + vB ‖x - Geo.P a‖ * t ^ 2) ≤ s + (V h x - (lo_mu - 12 * lo_del)) * t ^ 2 := by
  have hR : lo_t lo_N ≤ 2.95 := h'.2.2.2.2.1
  have d0 : 0 ≤ lo_del := h'.2.2.2.2.2.1
  have dm : lo_mu + lo_del ≤ 0 := h'.2.2.2.2.2.2.1
  by_cases ex : ∃ a ∈ range 13, ‖x - Geo.P a‖ < lo_t lo_N
  --> ex : ∃ a ∈ Finset.range 13, ‖x - Geo.P a‖ < lo_t lo_N
  · obtain ⟨a, ha, hx⟩ := ex
    --> a : ℕ;  ha : a ∈ Finset.range 13;  hx : ‖x - Geo.P a‖ < lo_t lo_N
    have other : ∀ b ∈ range 13, b ≠ a → lo_t lo_N ≤ ‖x - Geo.P b‖ := by
      intro b hb hab
      --> b : ℕ;  hb : b ∈ Finset.range 13;  hab : b ≠ a
      have := Geo.sep a (Finset.mem_range.1 ha) b (Finset.mem_range.1 hb) hab.symm
      --> this : 5.9 ≤ ‖Geo.P a - Geo.P b‖
      have tr := norm_sub_le_norm_sub_add_norm_sub (Geo.P a) x (Geo.P b)
      --> tr : ‖Geo.P a - Geo.P b‖ ≤ ‖Geo.P a - x‖ + ‖x - Geo.P b‖
      rw [norm_sub_rev (Geo.P a) x] at tr
      --> tr : ‖Geo.P a - Geo.P b‖ ≤ ‖x - Geo.P a‖ + ‖x - Geo.P b‖
      norm_num at hR this
      --> hR : lo_t lo_N ≤ 59 / 20;  this : 59 / 10 ≤ ‖Geo.P a - Geo.P b‖
      linarith
    rw [Finset.sum_eq_single_of_mem a ha fun b hb hab => by simp [wB, vB, not_lt.2 (other b hb hab)]]
    --> ⊢ wB ‖x - Geo.P a‖ * s + vB ‖x - Geo.P a‖ * t ^ 2 ≤ s + (V h x - (lo_mu - 12 * lo_del)) * t ^ 2
    simp only [wB, vB, if_pos hx, one_mul]
    --> ⊢ s + (lo_scr ‖x - Geo.P a‖ - lo_mu - 10 / ‖x - Geo.P a‖) * t ^ 2 ≤ s + (V h x - (lo_mu - 12 * lo_del)) * t ^ 2
    have v : (mix h).v0 ‖x - Geo.P a‖ - 12 * lo_del ≤ V h x := by
      rw [V, ← Finset.add_sum_erase _ _ ha]
      --> ⊢ … ≤ (mix h).v0 ‖x - Geo.P a‖ + ∑ x_1 ∈ (Finset.range 13).erase a, (mix h).v0 ‖x - Geo.P x_1‖
      have := Finset.card_nsmul_le_sum ((range 13).erase a) (fun b => (mix h).v0 ‖x - Geo.P b‖) (-lo_del)
        fun b hb => far h h' (other b (Finset.mem_of_mem_erase hb) (Finset.ne_of_mem_erase hb))
      --> this : ((Finset.range 13).erase a).card • -lo_del ≤ ∑ b ∈ (Finset.range 13).erase a, (mix h).v0 ‖x - Geo.P b‖
      rw [Finset.card_erase_of_mem ha, Finset.card_range, nsmul_eq_mul] at this
      --> this : ↑(13 - 1) * -lo_del ≤ ∑ b ∈ (Finset.range 13).erase a, (mix h).v0 ‖x - Geo.P b‖
      norm_num at this
      --> this : -(12 * lo_del) ≤ ∑ b ∈ (Finset.range 13).erase a, (mix h).v0 ‖x - Geo.P b‖
      linarith
    have e : (mix h).v0 ‖x - Geo.P a‖ = lo_scr ‖x - Geo.P a‖ - 10 / ‖x - Geo.P a‖ := by rw [Mix.v0, scr_eq]
    rw [e] at v
    --> v : lo_scr ‖x - Geo.P a‖ - 10 / ‖x - Geo.P a‖ - 12 * lo_del ≤ V h x
    have := mul_le_mul_of_nonneg_right (show lo_scr ‖x - Geo.P a‖ - lo_mu - 10 / ‖x - Geo.P a‖ ≤ V h x - (lo_mu - 12 * lo_del) by linarith) (sq_nonneg t)
    --> this : (lo_scr ‖x - Geo.P a‖ - lo_mu - 10 / ‖x - Geo.P a‖) * t ^ 2 ≤ (V h x - (lo_mu - 12 * lo_del)) * t ^ 2
    linarith
  --> ex : ¬∃ a ∈ Finset.range 13, ‖x - Geo.P a‖ < lo_t lo_N
  · push Not at ex
    --> ex : ∀ a ∈ Finset.range 13, lo_t lo_N ≤ ‖x - Geo.P a‖
    rw [Finset.sum_eq_zero fun b hb => by simp [wB, vB, not_lt.2 (ex b hb)]]
    --> ⊢ 0 ≤ s + (V h x - (lo_mu - 12 * lo_del)) * t ^ 2
    have := Finset.card_nsmul_le_sum (range 13) (fun b => (mix h).v0 ‖x - Geo.P b‖) (-lo_del) fun b hb => far h h' (ex b hb)
    --> this : (Finset.range 13).card • -lo_del ≤ ∑ b ∈ Finset.range 13, (mix h).v0 ‖x - Geo.P b‖
    rw [Finset.card_range, nsmul_eq_mul] at this
    --> this : ↑13 * -lo_del ≤ ∑ b ∈ Finset.range 13, (mix h).v0 ‖x - Geo.P b‖
    norm_num at this
    --> this : -(13 * lo_del) ≤ ∑ b ∈ Finset.range 13, (mix h).v0 ‖x - Geo.P b‖
    have v : 0 ≤ V h x - (lo_mu - 12 * lo_del) := by simp only [V]; /-> ⊢ 0 ≤ ∑ a ∈ Finset.range 13, (mix h).v0 ‖x - Geo.P a‖ - (lo_mu - 12 * lo_del) -/ linarith
    positivity

theorem weight_V (h : LowT.Facts) : Weight (V h) := by
  have c : Continuous (mix h).scr := by
    have : (mix h).scr = lo_scr := funext (scr_eq h)
    rw [this]; /-> ⊢ Continuous lo_scr -/ exact cont_scr
  have : ∀ a, Weight fun x : Space => (mix h).v0 ‖x - Geo.P a‖ := by
    intro a
    --> a : ℕ
    have s : ∀ ν : ℝ, 0 ≤ ν → Weight fun x : Space => softCoulomb ν ‖x - Geo.P a‖ := fun ν hν =>
      (Slow.of_bounded (by fun_prop) _ fun x => abs_softCoulomb_le hν _).weight
    have : Weight fun x : Space => (mix h).scr ‖x - Geo.P a‖ := by
      simp only [scr_eq, scr_soft]
      --> ⊢ Weight fun x => ∑ j ∈ Finset.range lo_J, lo_L j * ∑ g ∈ Finset.range lo_G, lo_q j g * softCoulomb (lo_nu j g) ‖x - Geo.P a‖
      exact Weight.sum _ fun j hj => Weight.const_mul (Weight.sum _ fun g hg => Weight.const_mul (s _ (by unfold lo_nu; positivity)) _) _
    unfold Mix.v0
    --> ⊢ Weight fun x => (mix h).scr ‖x - Geo.P a‖ - 10 / ‖x - Geo.P a‖
    fun_prop
  unfold V
  --> ⊢ Weight fun x => ∑ a ∈ Finset.range 13, (mix h).v0 ‖x - Geo.P a‖
  exact Weight.sum _ fun a _ => this a

theorem balls (h : LowT.Facts) (h' : LowOne.Facts) {u : Space → ℝ} (hu : Test u) :
    ∑ a ∈ range 13, ∑ l ∈ range 3, ∑ m ∈ Finset.Icc (-l : ℤ) l, radialEnergy wB vB l (partialWave (Geo.P a) l m u) ≤
      form₁ (V h) u u - (lo_mu - 12 * lo_del) * ∫ x, u x ^ 2 := by
  have mw : Measurable wB := Measurable.ite measurableSet_Iio measurable_const measurable_const
  have cs := cont_scr
  --> cs : Continuous lo_scr
  have mv : Measurable vB := Measurable.ite measurableSet_Iio (by fun_prop) measurable_const
  have iw : LocallyIntegrable wB := by
    have : wB = indicator (Iio (lo_t lo_N)) fun _ => 1 := by funext r; /-> r : ℝ  ⊢ wB r = (Iio (lo_t lo_N)).indicator (fun x => 1) r -/ simp [wB, indicator]
    --> this : wB = (Iio (lo_t lo_N)).indicator fun x => 1
    rw [this]; /-> ⊢ LocallyIntegrable ((Iio (lo_t lo_N)).indicator fun x => 1) volume -/ exact (continuous_const.locallyIntegrable).indicator measurableSet_Iio
  have iv : LocallyIntegrable fun r => r ^ 2 * vB r := by
    have : (fun r => r ^ 2 * vB r) = indicator (Iio (lo_t lo_N)) fun r => r ^ 2 * (lo_scr r - lo_mu) - 10 * r := by
      funext r
      --> r : ℝ  ⊢ r ^ 2 * vB r = (Iio (lo_t lo_N)).indicator (fun r => r ^ 2 * (lo_scr r - lo_mu) - 10 * r) r
      simp only [vB, indicator, mem_Iio]
      --> ⊢ (r ^ 2 * if r < lo_t lo_N then lo_scr r - lo_mu - 10 / r else 0) = if r < lo_t lo_N then r ^ 2 * (lo_scr r - lo_mu) - 10 * r else 0
      split_ifs
      --> h✝ : r < lo_t lo_N  ⊢ r ^ 2 * (lo_scr r - lo_mu - 10 / r) = r ^ 2 * (lo_scr r - lo_mu) - 10 * r
      · rcases eq_or_ne r 0 with rfl | h0
        --> h✝ : 0 < lo_t lo_N  ⊢ 0 ^ 2 * (lo_scr 0 - lo_mu - 10 / 0) = 0 ^ 2 * (lo_scr 0 - lo_mu) - 10 * 0
        · simp
        --> h0 : r ≠ 0
        · field_simp
      --> h✝ : ¬r < lo_t lo_N  ⊢ r ^ 2 * 0 = 0
      · simp
    rw [this]
    --> ⊢ LocallyIntegrable ((Iio (lo_t lo_N)).indicator fun r => r ^ 2 * (lo_scr r - lo_mu) - 10 * r) volume
    exact (Continuous.locallyIntegrable (by fun_prop)).indicator measurableSet_Iio
  have each := fun a => sum_radialEnergy_le (w := wB) (v := vB) (Geo.P a) 3 hu (fun r _ => by unfold wB; split_ifs <;> norm_num) iw iv mw mv (tail h h')
  --> each : ∀ (a : ℕ), ∑ l ∈ Finset.range 3, ∑ m ∈ Finset.Icc (-↑l) ↑l, radialEnergy wB vB l (partialWave (Geo.P a) l m u) ≤ ∫ (x : Space), wB ‖x - Geo.P a‖ * (gradSq u x / 2) + vB ‖x - Geo.P a‖ * u x ^ 2
  refine (Finset.sum_le_sum fun a _ => each a).trans ?_
  --> ⊢ ∑ i ∈ Finset.range 13, ∫ (x : Space), wB ‖x - Geo.P i‖ * (gradSq u x / 2) + vB ‖x - Geo.P i‖ * u x ^ 2 ≤ …
  have wV := weight_V h
  --> wV : Weight (V h)
  have ig : Integrable fun x => gradSq u x / 2 := by fun_prop
  have iu : Integrable fun x => (V h x - (lo_mu - 12 * lo_del)) * u x ^ 2 := by
    have : Integrable fun x => (V h x - (lo_mu - 12 * lo_del)) * (u x * u x) := by fun_prop
    simpa [sq] using this
  have ib : ∀ a ∈ range 13, Integrable fun x => wB ‖x - Geo.P a‖ * (gradSq u x / 2) + vB ‖x - Geo.P a‖ * u x ^ 2 := by
    intro a _
    --> a : ℕ;  a✝ : a ∈ Finset.range 13
    have i1 : Integrable fun x => wB ‖x - Geo.P a‖ * (gradSq u x / 2) := by
      refine ig.bdd_mul (c := 1) (mw.comp (by fun_prop)).aestronglyMeasurable (.of_forall fun x => ?_)
      --> x : Space  ⊢ ‖wB ‖x - Geo.P a‖‖ ≤ 1
      unfold wB; /-> ⊢ ‖if ‖x - Geo.P a‖ < lo_t lo_N then 1 else 0‖ ≤ 1 -/ split_ifs <;> simp
    have c : Continuous fun x : Space => lo_scr ‖x - Geo.P a‖ - lo_mu := by fun_prop
    have i2 : Integrable fun x => (lo_scr ‖x - Geo.P a‖ - lo_mu) * (u x * u x) := (show Test fun x => u x * u x by fun_prop).integrable_mul c
    have i3 : Integrable fun x => 1 / ‖x - Geo.P a‖ * (u x * u x) := by fun_prop
    have i4 : Integrable (indicator {x : Space | ‖x - Geo.P a‖ < lo_t lo_N} fun x => (lo_scr ‖x - Geo.P a‖ - lo_mu) * (u x * u x) - 10 * (1 / ‖x - Geo.P a‖ * (u x * u x))) :=
      (i2.sub (i3.const_mul 10)).indicator (measurableSet_lt (by fun_prop) (by fun_prop))
    refine i1.add (i4.congr (.of_forall fun x => ?_))
    --> x : Space
    --> ⊢ {x | ‖x - Geo.P a‖ < lo_t lo_N}.indicator (fun x => (lo_scr ‖x - Geo.P a‖ - lo_mu) * (u x * u x) - 10 * (1 / ‖x - Geo.P a‖ * (u x * u x))) x = (fun x => vB ‖x - Geo.P a‖ * u x ^ 2) x
    simp only [indicator, mem_setOf_eq, vB]
    --> ⊢ (if ‖x - Geo.P a‖ < lo_t lo_N then … else 0) = (if ‖x - Geo.P a‖ < lo_t lo_N then lo_scr ‖x - Geo.P a‖ - lo_mu - 10 / ‖x - Geo.P a‖ else 0) * u x ^ 2
    split_ifs <;> ring
  rw [← integral_finsetSum _ ib, form₁_self wV hu.trial, ← integral_div, ← integral_const_mul]
  --> ⊢ ∫ (a : Space), ∑ i ∈ Finset.range 13, (wB ‖a - Geo.P i‖ * (gradSq u a / 2) + vB ‖a - Geo.P i‖ * u a ^ 2) ∂volume ≤ ((∫ (a : Space), gradSq u a / 2) + ∫ (x : Space), V h x * u x ^ 2) - ∫ (a : Space), (lo_mu - 12 * lo_del) * u a ^ 2
  have iV : Integrable fun x => V h x * u x ^ 2 := by
    have : Integrable fun x => V h x * (u x * u x) := by fun_prop
    simpa [sq] using this
  have i2 : Integrable fun x => u x ^ 2 := by
    have : Integrable fun x => u x * u x := by fun_prop
    simpa [sq] using this
  rw [← integral_add ig iV, ← integral_sub (f := fun x => gradSq u x / 2 + V h x * u x ^ 2) (ig.add iV) (i2.const_mul _)]
  --> ⊢ … ≤ ∫ (a : Space), gradSq u a / 2 + V h a * u a ^ 2 - (lo_mu - 12 * lo_del) * u a ^ 2
  refine integral_mono (integrable_finsetSum _ ib) ((ig.add iV).sub (i2.const_mul _)) fun x => ?_
  --> x : Space
  --> ⊢ ∑ i ∈ Finset.range 13, (wB ‖x - Geo.P i‖ * (gradSq u x / 2) + vB ‖x - Geo.P i‖ * u x ^ 2) ≤ gradSq u x / 2 + V h x * u x ^ 2 - (lo_mu - 12 * lo_del) * u x ^ 2
  refine (pointwise h h' x (s := gradSq u x / 2) (t := u x) (by unfold gradSq; positivity)).trans (le_of_eq ?_)
  --> ⊢ gradSq u x / 2 + (V h x - (lo_mu - 12 * lo_del)) * u x ^ 2 = …
  ring

end Low
end
end

-- Module LowLift
section
open MeasureTheory Set Real QM Numerics
noncomputable section
namespace Low
open Finset (range)

theorem sum_Icc (l : ℕ) (F : ℤ → ℝ) : ∑ m ∈ Finset.Icc (-l : ℤ) l, F m = ∑ m ∈ range (2 * l + 1), F ((m : ℤ) - l) := by
  symm
  refine Finset.sum_nbij (fun m => (m : ℤ) - l) ?_ ?_ ?_ fun _ _ => rfl
  · intro m hm
    have := Finset.mem_range.1 hm
    simp only [Finset.mem_Icc]; omega
  · intro a _ b _ hab
    simp only at hab; omega
  · intro m hm
    simp only [Finset.coe_Icc, mem_Icc] at hm
    refine ⟨(m + l).toNat, ?_, ?_⟩
    · simp only [Finset.coe_range, mem_Iio]; omega
    · simp only; omega

theorem Tm_sum (h' : LowOne.Facts) (X : ℕ → ℕ → ℝ) : ∑ p ∈ range lo_D, ∑ q ∈ range lo_D, lo_Tm p q * X p q =
    ∑ l ∈ range 3, ∑ m ∈ range (2 * l + 1), ∑ i ∈ range (lo_nl l), ∑ j ∈ range (lo_nl l),
      (lo_T l i j - if i = j then lo_Lam l else 0) * X (lo_md l m i) (lo_md l m j) := by
  have mD : ∀ l < 3, ∀ m < 2 * l + 1, ∀ i < lo_nl l, lo_md l m i < lo_D := by
    obtain ⟨-, -, -, -, -, -, -, -, -, -, -, w, -⟩ := h'
    --> w : ∀ l < 3, ∀ m < 2 * l + 1, ∀ i < lo_nl l, lo_md l m i < lo_D
    exact w
  simp only [lo_Tm, Finset.sum_mul]
  --> ⊢ ∑ x ∈ Finset.range lo_D, ∑ q ∈ Finset.range lo_D, ∑ x_1 ∈ Finset.range 3, ∑ x_2 ∈ Finset.range (2 * x_1 + 1), ∑ x_3 ∈ Finset.range (lo_nl x_1), ∑ i ∈ Finset.range (lo_nl x_1), (if lo_md x_1 x_2 x_3 = x ∧ lo_md x_1 x_2 i = q then lo_T x_1 x_3 i - if x_3 = i then lo_Lam x_1 else 0 else 0) * X x q = …
  have c1 : ∀ F : ℕ → ℕ → ℕ → ℕ → ℕ → ℕ → ℝ, ∑ p ∈ range lo_D, ∑ q ∈ range lo_D, ∑ l ∈ range 3, ∑ m ∈ range (2 * l + 1), ∑ i ∈ range (lo_nl l), ∑ j ∈ range (lo_nl l), F p q l m i j =
      ∑ l ∈ range 3, ∑ m ∈ range (2 * l + 1), ∑ i ∈ range (lo_nl l), ∑ j ∈ range (lo_nl l), ∑ p ∈ range lo_D, ∑ q ∈ range lo_D, F p q l m i j := by
    intro F
    --> F : ℕ → ℕ → ℕ → ℕ → ℕ → ℕ → ℝ
    rw [swap3]; refine Finset.sum_congr rfl fun l _ => ?_
    --> l : ℕ;  x✝ : l ∈ Finset.range 3
    --> ⊢ ∑ i ∈ Finset.range lo_D, ∑ a ∈ Finset.range lo_D, ∑ m ∈ Finset.range (2 * l + 1), ∑ i_1 ∈ Finset.range (lo_nl l), ∑ j ∈ Finset.range (lo_nl l), F i a l m i_1 j = …
    rw [swap3]; refine Finset.sum_congr rfl fun m _ => ?_
    --> m : ℕ;  x✝ : m ∈ Finset.range (2 * l + 1)  ⊢ ∑ i ∈ Finset.range lo_D, ∑ a ∈ Finset.range lo_D, … = …
    rw [swap3]; refine Finset.sum_congr rfl fun i _ => ?_
    --> i : ℕ;  x✝ : i ∈ Finset.range (lo_nl l)
    --> ⊢ ∑ i_1 ∈ Finset.range lo_D, ∑ a ∈ Finset.range lo_D, ∑ j ∈ Finset.range (lo_nl l), F i_1 a l m i j = …
    rw [swap3]
  rw [c1]
  --> ⊢ ∑ l ∈ Finset.range 3, ∑ m ∈ Finset.range (2 * l + 1), ∑ i ∈ Finset.range (lo_nl l), ∑ j ∈ Finset.range (lo_nl l), ∑ p ∈ Finset.range lo_D, ∑ q ∈ Finset.range lo_D, (if lo_md l m i = p ∧ lo_md l m j = q then lo_T l i j - if i = j then lo_Lam l else 0 else 0) * X p q = …
  refine Finset.sum_congr rfl fun l hl => Finset.sum_congr rfl fun m hm => Finset.sum_congr rfl fun i hi => Finset.sum_congr rfl fun j hj => ?_
  --> l : ℕ;  hl : l ∈ Finset.range 3;  m : ℕ;  hm : m ∈ Finset.range (2 * l + 1);  i : ℕ
  --> hi : i ∈ Finset.range (lo_nl l);  j : ℕ;  hj : j ∈ Finset.range (lo_nl l)
  --> ⊢ ∑ p ∈ Finset.range lo_D, ∑ q ∈ Finset.range lo_D, (if lo_md l m i = p ∧ lo_md l m j = q then lo_T l i j - if i = j then lo_Lam l else 0 else 0) * X p q = (lo_T l i j - if i = j then lo_Lam l else 0) * X (lo_md l m i) (lo_md l m j)
  have a := mD l (Finset.mem_range.1 hl) m (Finset.mem_range.1 hm) i (Finset.mem_range.1 hi)
  --> a : lo_md l m i < lo_D
  have b := mD l (Finset.mem_range.1 hl) m (Finset.mem_range.1 hm) j (Finset.mem_range.1 hj)
  --> b : lo_md l m j < lo_D
  rw [Finset.sum_eq_single_of_mem (lo_md l m i) (Finset.mem_range.2 a), Finset.sum_eq_single_of_mem (lo_md l m j) (Finset.mem_range.2 b)]
  --> ⊢ (if lo_md l m i = lo_md l m i ∧ lo_md l m j = lo_md l m j then … else 0) * X (lo_md l m i) (lo_md l m j) = …
  · simp
  --> ⊢ ∀ b ∈ Finset.range lo_D, b ≠ lo_md l m j → (if lo_md l m i = lo_md l m i ∧ lo_md l m j = b then … else 0) * X (lo_md l m i) b = 0
  · intro q _ hq; /-> q : ℕ;  a✝ : q ∈ Finset.range lo_D;  hq : q ≠ lo_md l m j  ⊢ (if lo_md l m i = lo_md l m i ∧ lo_md l m j = q then … else 0) * X (lo_md l m i) q = 0 -/ rw [if_neg (fun h => hq h.2.symm), zero_mul]
  --> ⊢ ∀ b ∈ Finset.range lo_D, b ≠ lo_md l m i → ∑ q ∈ Finset.range lo_D, (if lo_md l m i = b ∧ lo_md l m j = q then … else 0) * X b q = 0
  · intro p _ hp
    --> p : ℕ;  a✝ : p ∈ Finset.range lo_D;  hp : p ≠ lo_md l m i
    --> ⊢ ∑ q ∈ Finset.range lo_D, (if lo_md l m i = p ∧ lo_md l m j = q then … else 0) * X p q = 0
    refine Finset.sum_eq_zero fun q _ => ?_
    --> q : ℕ;  x✝ : q ∈ Finset.range lo_D
    rw [if_neg (fun h => hp h.1.symm), zero_mul]

theorem rapid_md (h : LowT.Facts) (h' : LowOne.Facts) (a : ℕ) {p : ℕ} (hp : p < lo_D) : Rapid (md a p) := by
  have hm : lo_pm p ≤ 2 * lo_pl p := by
    obtain ⟨-, -, -, -, -, -, -, -, -, -, -, -, -, -, -, w, -⟩ := h'
    --> w : ∀ p < lo_D, lo_pm p ≤ 2 * lo_pl p
    exact w p hp
  have := rapid_mo h (lo_pl p) (m := (lo_pm p : ℤ) - lo_pl p) (by rw [Finset.mem_Icc]; omega) (lo_pi p)
  --> this : Rapid (mo (lo_pl p) (↑(lo_pm p) - ↑(lo_pl p)) (lo_pi p))
  have : Rapid fun x => mo (lo_pl p) ((lo_pm p : ℤ) - lo_pl p) (lo_pi p) (x - Geo.P a) := by fun_prop
  exact this

theorem md_eq (h' : LowOne.Facts) (a : ℕ) {l m i : ℕ} (hl : l < 3) (hm : m < 2 * l + 1) (hi : i < lo_nl l) (x : Space) :
    md a (lo_md l m i) x = mo l ((m : ℤ) - l) i (x - Geo.P a) := by
  obtain ⟨-, -, -, -, -, -, -, -, -, -, -, -, wl, wm, wi, -⟩ := h'
  --> wl : ∀ l < 3, ∀ m < 2 * l + 1, ∀ i < lo_nl l, lo_pl (lo_md l m i) = l
  --> wm : ∀ l < 3, ∀ m < 2 * l + 1, ∀ i < lo_nl l, lo_pm (lo_md l m i) = m
  --> wi : ∀ l < 3, ∀ m < 2 * l + 1, ∀ i < lo_nl l, lo_pi (lo_md l m i) = i
  rw [md, mo, wl l hl m hm i hi, wm l hl m hm i hi, wi l hl m hm i hi]

theorem co_eq (h : LowT.Facts) (a l : ℕ) {m : ℤ} (hm : m ∈ Finset.Icc (-l : ℤ) l) (i : ℕ) {u : Space → ℝ} (hu : Test u) :
    co l (partialWave (Geo.P a) l m u) i = ∫ x, mo l m i (x - Geo.P a) * u x := by
  have r := rapid_mo h l hm i
  --> r : Rapid (mo l m i)
  have int : Integrable fun x => mo l m i (x - Geo.P a) * u x := by fun_prop
  have tp := tN_pos h
  --> tp : 0 < lo_t lo_N
  have := integral_timesHarmonic_mul (R := gR l i) (l := l) (m := m) (Geo.P a) int
  --> this : ∫ (x : Space), timesHarmonic (gR l i) l m (x - Geo.P a) * u x = ∫ (r : ℝ) in Ioi 0, r ^ 2 * (gR l i r * partialWave (Geo.P a) l m u r)
  rw [show (fun x => mo l m i (x - Geo.P a) * u x) = fun x => timesHarmonic (gR l i) l m (x - Geo.P a) * u x from rfl, this, co,
    intervalIntegral.integral_of_le tp.le, integral_Ioc_eq_integral_Ioo, ← integral_indicator measurableSet_Ioo, ← integral_indicator measurableSet_Ioi]
  --> ⊢ ∫ (x : ℝ), (Ioo 0 (lo_t lo_N)).indicator (fun t => fR l i t * (t * partialWave (Geo.P a) l m u t)) x ∂volume = ∫ (x : ℝ), (Ioi 0).indicator (fun r => r ^ 2 * (gR l i r * partialWave (Geo.P a) l m u r)) x
  congr 1; funext r
  --> r : ℝ  ⊢ (Ioo 0 (lo_t lo_N)).indicator … r = (Ioi 0).indicator … r
  simp only [indicator, mem_Ioi, mem_Ioo, gR, fR]
  --> ⊢ (if 0 < r ∧ r < lo_t lo_N then (r ^ (l + 1) * ∑ j ∈ Finset.range lo_P, lo_C l i j * rexp (-lo_a l j * r ^ 2)) * (r * partialWave (Geo.P a) l m u r) else 0) = if 0 < r then r ^ 2 * ((if r < lo_t lo_N then r ^ l * ∑ j ∈ Finset.range lo_P, lo_C l i j * rexp (-lo_a l j * r ^ 2) else 0) * partialWave (Geo.P a) l m u r) else 0
  by_cases h0 : 0 < r <;> by_cases h1 : r < lo_t lo_N <;> simp only [h0, h1, if_true, if_false, and_true, and_false, and_self, mul_zero, zero_mul]
  --> h0 : 0 < r;  h1 : r < lo_t lo_N  ⊢ … = r ^ 2 * ((r ^ l * …) * partialWave (Geo.P a) l m u r)
  ring

theorem one_form (h : LowT.Facts) (h' : LowOne.Facts) {u : Space → ℝ} (hu : Test u) :
    ∑ a ∈ range 13, ∑ p ∈ range lo_D, ∑ q ∈ range lo_D, lo_Tm p q * ((∫ x, md a p x * u x) * ∫ x, md a q x * u x) ≤
      form₁ (V h) u u - (lo_mu - 12 * lo_del) * ∫ x, u x ^ 2 := by
  refine (Finset.sum_le_sum fun a _ => ?_).trans (balls h h' hu)
  --> a : ℕ;  x✝ : a ∈ Finset.range 13
  --> ⊢ … ≤ ∑ l ∈ Finset.range 3, ∑ m ∈ Finset.Icc (-↑l) ↑l, radialEnergy wB vB l (partialWave (Geo.P a) l m u)
  rw [Tm_sum h']
  --> ⊢ ∑ l ∈ Finset.range 3, ∑ m ∈ Finset.range (2 * l + 1), ∑ i ∈ Finset.range (lo_nl l), ∑ j ∈ Finset.range (lo_nl l), (lo_T l i j - if i = j then lo_Lam l else 0) * ((∫ (x : Space), md a (lo_md l m i) x * u x) * ∫ (x : Space), md a (lo_md l m j) x * u x) ≤ …
  refine Finset.sum_le_sum fun l hl => ?_
  --> l : ℕ;  hl : l ∈ Finset.range 3
  --> ⊢ ∑ m ∈ Finset.range (2 * l + 1), ∑ i ∈ Finset.range (lo_nl l), ∑ j ∈ Finset.range (lo_nl l), (lo_T l i j - if i = j then lo_Lam l else 0) * ((∫ (x : Space), md a (lo_md l m i) x * u x) * ∫ (x : Space), md a (lo_md l m j) x * u x) ≤ ∑ m ∈ Finset.Icc (-↑l) ↑l, radialEnergy wB vB l (partialWave (Geo.P a) l m u)
  have hl := Finset.mem_range.1 hl
  --> hl : l < 3
  rw [sum_Icc]
  --> ⊢ … ≤ ∑ m ∈ Finset.range (2 * l + 1), radialEnergy wB vB l (partialWave (Geo.P a) l (↑m - ↑l) u)
  refine Finset.sum_le_sum fun m hm => ?_
  --> m : ℕ;  hm : m ∈ Finset.range (2 * l + 1)
  --> ⊢ ∑ i ∈ Finset.range (lo_nl l), ∑ j ∈ Finset.range (lo_nl l), (lo_T l i j - if i = j then lo_Lam l else 0) * ((∫ (x : Space), md a (lo_md l m i) x * u x) * ∫ (x : Space), md a (lo_md l m j) x * u x) ≤ radialEnergy wB vB l (partialWave (Geo.P a) l (↑m - ↑l) u)
  have hm := Finset.mem_range.1 hm
  --> hm : m < 2 * l + 1
  have hmI : (m : ℤ) - l ∈ Finset.Icc (-l : ℤ) l := by rw [Finset.mem_Icc]; omega
  have R := rad_T h hl (test_partialWave hu (Geo.P a) l ((m : ℤ) - l))
  --> R : ∑ i ∈ Finset.range lo_M, ∑ j ∈ Finset.range lo_M, co l (partialWave (Geo.P a) l (↑m - ↑l) u) i * lo_T l i j * co l (partialWave (Geo.P a) l (↑m - ↑l) u) j - lo_Lam l * ∑ i ∈ Finset.range lo_M, co l (partialWave (Geo.P a) l (↑m - ↑l) u) i ^ 2 ≤ radialEnergy (fun r => if r < lo_t lo_N then 1 else 0) (fun r => if r < lo_t lo_N then lo_scr r - lo_mu - 10 / r else 0) l (partialWave (Geo.P a) l (↑m - ↑l) u)
  refine le_trans (le_of_eq ?_) R
  --> ⊢ … = ∑ i ∈ Finset.range lo_M, ∑ j ∈ Finset.range lo_M, co l … i * lo_T l i j * co l (partialWave (Geo.P a) l (↑m - ↑l) u) j - lo_Lam l * ∑ i ∈ Finset.range lo_M, co l (partialWave (Geo.P a) l (↑m - ↑l) u) i ^ 2
  obtain ⟨-, -, -, -, -, -, -, -, -, nl, cz, -⟩ := id h'
  --> nl : ∀ l < 3, lo_nl l ≤ lo_M;  cz : ∀ l < 3, ∀ i < lo_M, ∀ j < lo_P, lo_C l i j = 0 ∨ i < lo_nl l
  have z : ∀ i ∈ range lo_M, i ∉ range (lo_nl l) → co l (partialWave (Geo.P a) l ((m : ℤ) - l) u) i = 0 := by
    intro i hi hn
    --> i : ℕ;  hi : i ∈ Finset.range lo_M;  hn : i ∉ Finset.range (lo_nl l)
    have : ∀ r, fR l i r = 0 := by
      intro r
      --> r : ℝ
      rw [fR, Finset.sum_eq_zero, mul_zero]
      --> ⊢ ∀ x ∈ Finset.range lo_P, lo_C l i x * rexp (-lo_a l x * r ^ 2) = 0
      intro j hj
      --> j : ℕ;  hj : j ∈ Finset.range lo_P  ⊢ lo_C l i j * rexp (-lo_a l j * r ^ 2) = 0
      rcases cz l hl i (Finset.mem_range.1 hi) j (Finset.mem_range.1 hj) with h | h
      --> h : lo_C l i j = 0
      · rw [h, zero_mul]
      --> h : i < lo_nl l
      · exact absurd (Finset.mem_range.2 h) hn
    simp only [co, this, zero_mul, intervalIntegral.integral_zero]
  have sub : range (lo_nl l) ⊆ range lo_M := Finset.range_subset_range.2 (nl l hl)
  rw [← Finset.sum_subset sub fun i hi hn => by
      --> i : ℕ;  hi : i ∈ Finset.range lo_M;  hn : i ∉ Finset.range (lo_nl l)
      --> ⊢ ∑ j ∈ Finset.range lo_M, co l (partialWave (Geo.P a) l (↑m - ↑l) u) i * lo_T l i j * co l (partialWave (Geo.P a) l (↑m - ↑l) u) j = 0
      rw [z i hi hn]; /-> ⊢ ∑ j ∈ Finset.range lo_M, 0 * lo_T l i j * co l (partialWave (Geo.P a) l (↑m - ↑l) u) j = 0 -/ simp,
    ← Finset.sum_subset (f := fun i => co l (partialWave (Geo.P a) l ((m : ℤ) - l) u) i ^ 2) sub fun i hi hn => by rw [z i hi hn]; /-> i : ℕ;  hi : i ∈ Finset.range lo_M;  hn : i ∉ Finset.range (lo_nl l)  ⊢ 0 ^ 2 = 0 -/ simp]
  --> ⊢ … = ∑ x ∈ Finset.range (lo_nl l), ∑ j ∈ Finset.range lo_M, co l … x * lo_T l x j * … - lo_Lam l * ∑ x ∈ Finset.range (lo_nl l), co l … x ^ 2
  rw [Finset.sum_congr rfl fun i _ => (Finset.sum_subset (f := fun j => co l (partialWave (Geo.P a) l ((m : ℤ) - l) u) i * lo_T l i j * co l (partialWave (Geo.P a) l ((m : ℤ) - l) u) j) sub fun j hj hn => by rw [z j hj hn]; simp).symm]
  --> ⊢ … = ∑ i ∈ Finset.range (lo_nl l), ∑ x ∈ Finset.range (lo_nl l), co l … i * lo_T l i x * … - lo_Lam l * ∑ x ∈ Finset.range (lo_nl l), co l (partialWave (Geo.P a) l (↑m - ↑l) u) x ^ 2
  rw [Finset.mul_sum, ← Finset.sum_sub_distrib]
  --> ⊢ … = ∑ x ∈ Finset.range (lo_nl l), (∑ x_1 ∈ Finset.range (lo_nl l), … * lo_T l x x_1 * co l … x_1 - lo_Lam l * co l (partialWave (Geo.P a) l (↑m - ↑l) u) x ^ 2)
  refine Finset.sum_congr rfl fun i hi => ?_
  --> i : ℕ;  hi : i ∈ Finset.range (lo_nl l)
  --> ⊢ … = ∑ x ∈ Finset.range (lo_nl l), co l … i * lo_T l i x * … - lo_Lam l * co l (partialWave (Geo.P a) l (↑m - ↑l) u) i ^ 2
  have e : lo_Lam l * co l (partialWave (Geo.P a) l ((m : ℤ) - l) u) i ^ 2 = ∑ j ∈ range (lo_nl l), if i = j then lo_Lam l * (co l (partialWave (Geo.P a) l ((m : ℤ) - l) u) i * co l (partialWave (Geo.P a) l ((m : ℤ) - l) u) j) else 0 := by
    rw [Finset.sum_ite_eq, if_pos hi]; /-> ⊢ … = lo_Lam l * (… * co l … i) -/ ring
  rw [e, ← Finset.sum_sub_distrib]
  --> ⊢ … = ∑ x ∈ Finset.range (lo_nl l), (… - if i = x then lo_Lam l * (… * co l (partialWave (Geo.P a) l (↑m - ↑l) u) x) else 0)
  refine Finset.sum_congr rfl fun j hj => ?_
  --> j : ℕ;  hj : j ∈ Finset.range (lo_nl l)
  --> ⊢ … = … * lo_T l i j * co l … j - if i = j then lo_Lam l * (… * co l … j) else 0
  simp only [md_eq h' a hl hm (Finset.mem_range.1 hi), md_eq h' a hl hm (Finset.mem_range.1 hj), co_eq h a l hmI _ hu]
  --> ⊢ … * ((∫ (x : Space), mo l (↑m - ↑l) i (x - Geo.P a) * u x) * ∫ (x : Space), mo l (↑m - ↑l) j (x - Geo.P a) * u x) = ((∫ (x : Space), mo l (↑m - ↑l) i (x - Geo.P a) * u x) * lo_T l i j * ∫ (x : Space), mo l (↑m - ↑l) j (x - Geo.P a) * u x) - if i = j then lo_Lam l * ((∫ (x : Space), mo l (↑m - ↑l) i (x - Geo.P a) * u x) * ∫ (x : Space), mo l (↑m - ↑l) j (x - Geo.P a) * u x) else 0
  split_ifs <;> ring

theorem diag {n D : ℕ} (F : ℕ → ℕ → ℕ → ℕ → ℝ) {G : ℕ × ℕ → ℕ × ℕ → ℝ} (hG : ∀ a p b q, G (a, p) (b, q) = if a = b then -F a p b q else 0) :
    ∑ x ∈ range n ×ˢ range D, ∑ y ∈ range n ×ˢ range D, G x y = -∑ a ∈ range n, ∑ p ∈ range D, ∑ q ∈ range D, F a p a q := by
  simp only [Finset.sum_product, hG]
  --> ⊢ (∑ x ∈ Finset.range n, ∑ x_1 ∈ Finset.range D, ∑ x_2 ∈ Finset.range n, ∑ x_3 ∈ Finset.range D, if x = x_2 then -F x x_1 x_2 x_3 else 0) = …
  rw [← Finset.sum_neg_distrib]
  --> ⊢ … = ∑ x ∈ Finset.range n, -∑ p ∈ Finset.range D, ∑ q ∈ Finset.range D, F x p x q
  refine Finset.sum_congr rfl fun a ha => ?_
  --> a : ℕ;  ha : a ∈ Finset.range n
  --> ⊢ (∑ x ∈ Finset.range D, ∑ x_1 ∈ Finset.range n, ∑ x_2 ∈ Finset.range D, if a = x_1 then -F a x x_1 x_2 else 0) = -∑ p ∈ Finset.range D, ∑ q ∈ Finset.range D, F a p a q
  rw [← Finset.sum_neg_distrib]
  --> ⊢ … = ∑ x ∈ Finset.range D, -∑ q ∈ Finset.range D, F a x a q
  refine Finset.sum_congr rfl fun p _ => ?_
  --> p : ℕ;  x✝ : p ∈ Finset.range D
  --> ⊢ (∑ x ∈ Finset.range n, ∑ x_1 ∈ Finset.range D, if a = x then -F a p x x_1 else 0) = -∑ q ∈ Finset.range D, F a p a q
  rw [Finset.sum_eq_single_of_mem a ha fun b _ hb => Finset.sum_eq_zero fun q _ => if_neg (Ne.symm hb), ← Finset.sum_neg_distrib]
  --> ⊢ (∑ x ∈ Finset.range D, if a = a then -F a p a x else 0) = ∑ x ∈ Finset.range D, -F a p a x
  simp

/-- Summed over the electrons of one spin. -/
theorem one_spin (h : LowT.Facts) (h' : LowOne.Facts) {N up : ℕ} {ψ : Config N → ℝ} (s : ℕ) (hup : up ≤ N) (hψ : Test ψ) :
    spinCount N up s * (lo_mu - 12 * lo_del) * (∫ x, ψ x ^ 2) +
      ∑ a ∈ range 13, ∑ p ∈ range lo_D, ∑ q ∈ range lo_D, lo_Tm p q * spinRdm₁ up ψ s (md a p) (md a q) ≤
      ∑ i with spin up i = s, ((∫ x, gradSqOf i ψ x) / 2 + ∫ x, V h (x i) * ψ x ^ 2) := by
  have L := lift_spin (e := lo_mu - 12 * lo_del) (v := V h) (t := range 13 ×ˢ range lo_D) (M := fun x y => if x.1 = y.1 then -lo_Tm x.2 y.2 else 0)
    (f := fun x => md x.1 x.2) s hup hψ (weight_V h) (fun x hx => rapid_md h h' x.1 (Finset.mem_range.1 (Finset.mem_product.1 hx).2)) (fun u hu => by
      --> u : Space → ℝ;  hu : Test u
      --> ⊢ (lo_mu - 12 * lo_del) * ∫ (y : Space), u y ^ 2 ≤ form₁ (V h) u u + ∑ a ∈ Finset.range 13 ×ˢ Finset.range lo_D, ∑ b ∈ Finset.range 13 ×ˢ Finset.range lo_D, (if a.1 = b.1 then -lo_Tm a.2 b.2 else 0) * ((∫ (y : Space), md a.1 a.2 y * u y) * ∫ (y : Space), md b.1 b.2 y * u y)
      have := one_form h h' hu
      --> this : ∑ a ∈ Finset.range 13, ∑ p ∈ Finset.range lo_D, ∑ q ∈ Finset.range lo_D, lo_Tm p q * ((∫ (x : Space), md a p x * u x) * ∫ (x : Space), md a q x * u x) ≤ form₁ (V h) u u - (lo_mu - 12 * lo_del) * ∫ (x : Space), u x ^ 2
      have e : ∑ x ∈ range 13 ×ˢ range lo_D, ∑ y ∈ range 13 ×ˢ range lo_D, (if x.1 = y.1 then -lo_Tm x.2 y.2 else 0) * ((∫ z, md x.1 x.2 z * u z) * ∫ z, md y.1 y.2 z * u z) =
        -∑ a ∈ range 13, ∑ p ∈ range lo_D, ∑ q ∈ range lo_D, lo_Tm p q * ((∫ x, md a p x * u x) * ∫ x, md a q x * u x) := by
        exact diag (fun a p b q => lo_Tm p q * ((∫ x, md a p x * u x) * ∫ x, md b q x * u x)) (fun a p b q => by split_ifs <;> ring)
      rw [e]; /-> ⊢ … ≤ form₁ (V h) u u + -∑ a ∈ Finset.range 13, ∑ p ∈ Finset.range lo_D, ∑ q ∈ Finset.range lo_D, lo_Tm p q * ((∫ (x : Space), md a p x * u x) * ∫ (x : Space), md a q x * u x) -/ linarith)
  --> L : (↑(spinCount N up s) * (lo_mu - 12 * lo_del) * ∫ (x : Config N), ψ x ^ 2) - ∑ a ∈ Finset.range 13 ×ˢ Finset.range lo_D, ∑ b ∈ Finset.range 13 ×ˢ Finset.range lo_D, (if a.1 = b.1 then -lo_Tm a.2 b.2 else 0) * spinRdm₁ up ψ s (md a.1 a.2) (md b.1 b.2) ≤ ∑ i with spin up i = s, ((∫ (x : Config N), gradSqOf i ψ x) / 2 + ∫ (x : Config N), V h (x i) * ψ x ^ 2)
  have e : ∑ x ∈ range 13 ×ˢ range lo_D, ∑ y ∈ range 13 ×ˢ range lo_D, (if x.1 = y.1 then -lo_Tm x.2 y.2 else 0) * spinRdm₁ up ψ s (md x.1 x.2) (md y.1 y.2) =
        -∑ a ∈ range 13, ∑ p ∈ range lo_D, ∑ q ∈ range lo_D, lo_Tm p q * spinRdm₁ up ψ s (md a p) (md a q) :=
    diag (fun a p b q => lo_Tm p q * spinRdm₁ up ψ s (md a p) (md b q)) (fun a p b q => by split_ifs <;> ring)
  rw [e] at L
  --> L : … - -∑ a ∈ Finset.range 13, ∑ p ∈ Finset.range lo_D, ∑ q ∈ Finset.range lo_D, lo_Tm p q * spinRdm₁ up ψ s (md a p) (md a q) ≤ …
  linarith

end Low
end
end

-- Module LowMom
section
open MeasureTheory QM ECG
noncomputable section
namespace Low

/-- A moment of two normal variables with twice the covariances `a`, `b`, `c`. -/
def mom (a b c : ℝ) : ℕ → ℕ → ℝ
  | 0, 0 => 1
  | 0, m + 1 => m * c / 2 * mom a b c 0 (m - 1)
  | n + 1, m => n * a / 2 * mom a b c (n - 1) m + m * b / 2 * mom a b c n (m - 1)
termination_by n m => n + m
decreasing_by all_goals omega

def mono (n m : Fin 3 → ℕ) (x : Config 2) : ℝ := ∏ k, (x 0 k ^ n k * x 1 k ^ m k)

theorem tempered_mono (n m : Fin 3 → ℕ) : Tempered (mono n m) := by unfold mono; /-> ⊢ Tempered fun x => ∏ k, (x 0).ofLp k ^ n k * (x 1).ofLp k ^ m k -/ fun_prop

open Matrix in
theorem pd_mono (n m : Fin 3 → ℕ) (k : Fin 3) (s t : ℝ) (x : Config 2) :
    pd (fun i => (if i = 0 then s else t) • QM.unit k) (mono n m) x =
      s * n k * mono (Function.update n k (n k - 1)) m x + t * m k * mono n (Function.update m k (m k - 1)) x := by
  have d : ∀ (j : Fin 3), HasFDerivAt (fun x : Config 2 => x 0 j ^ n j * x 1 j ^ m j) (fderiv ℝ (fun x : Config 2 => x 0 j ^ n j * x 1 j ^ m j) x) x :=
    fun j => (by fun_prop : DifferentiableAt ℝ (fun x : Config 2 => x 0 j ^ n j * x 1 j ^ m j) x).hasFDerivAt
  have e : DifferentiableAt ℝ (mono n m) x := by unfold mono; /-> ⊢ DifferentiableAt ℝ (fun x => ∏ k, (x 0).ofLp k ^ n k * (x 1).ofLp k ^ m k) x -/ fun_prop
  refine pd_of_line e ?_
  --> ⊢ HasDerivAt (fun t_1 => mono n m (x + t_1 • fun i => (if i = 0 then s else t) • unit k)) (… + …) 0
  have l : ∀ (r : ℝ) (j : Fin 3), (x + r • fun i : Fin 2 => (if i = 0 then s else t) • QM.unit k) 0 j = x 0 j + r * (if j = k then s else 0) ∧
      (x + r • fun i : Fin 2 => (if i = 0 then s else t) • QM.unit k) 1 j = x 1 j + r * (if j = k then t else 0) := by
    intro r j
    --> r : ℝ;  j : Fin 3
    constructor <;> simp [QM.unit, EuclideanSpace.single_apply]
  simp only [mono, l]
  --> ⊢ HasDerivAt (fun t_1 => ∏ x_1, ((x 0).ofLp x_1 + t_1 * if x_1 = k then s else 0) ^ n x_1 * ((x 1).ofLp x_1 + t_1 * if x_1 = k then t else 0) ^ m x_1) (s * ↑(n k) * ∏ x_1, (x 0).ofLp x_1 ^ Function.update n k (n k - 1) x_1 * (x 1).ofLp x_1 ^ m x_1 + t * ↑(m k) * ∏ x_1, (x 0).ofLp x_1 ^ n x_1 * (x 1).ofLp x_1 ^ Function.update m k (m k - 1) x_1) 0
  have h : ∀ j : Fin 3, HasDerivAt (fun r : ℝ => (x 0 j + r * (if j = k then s else 0)) ^ n j * (x 1 j + r * (if j = k then t else 0)) ^ m j)
      ((if j = k then s else 0) * n j * x 0 j ^ (n j - 1) * x 1 j ^ m j + (if j = k then t else 0) * m j * x 0 j ^ n j * x 1 j ^ (m j - 1)) 0 := by
    intro j
    --> j : Fin 3
    have a := (((hasDerivAt_id (0 : ℝ)).mul_const (if j = k then s else 0)).const_add (x 0 j)).pow (n j)
    --> a : HasDerivAt ((fun x_1 => (x 0).ofLp j + id x_1 * if j = k then s else 0) ^ n j) (↑(n j) * ((x 0).ofLp j + id 0 * if j = k then s else 0) ^ (n j - 1) * (1 * if j = k then s else 0)) 0
    have b := (((hasDerivAt_id (0 : ℝ)).mul_const (if j = k then t else 0)).const_add (x 1 j)).pow (m j)
    --> b : HasDerivAt ((fun x_1 => (x 1).ofLp j + id x_1 * if j = k then t else 0) ^ m j) (↑(m j) * ((x 1).ofLp j + id 0 * if j = k then t else 0) ^ (m j - 1) * (1 * if j = k then t else 0)) 0
    exact (a.mul b).congr_deriv (by simp; /-> ⊢ ((if j = k then ↑(n j) * (x 0).ofLp j ^ (n j - 1) * s * (x 1).ofLp j ^ m j else 0) + if j = k then (x 0).ofLp j ^ n j * (↑(m j) * (x 1).ofLp j ^ (m j - 1) * t) else 0) = (if j = k then s * ↑(n j) * (x 0).ofLp j ^ (n j - 1) * (x 1).ofLp j ^ m j else 0) + if j = k then t * ↑(m j) * (x 0).ofLp j ^ n j * (x 1).ofLp j ^ (m j - 1) else 0 -/ ring)
  simp only [Fin.prod_univ_three]
  refine (((h 0).mul (h 1)).mul (h 2)).congr_deriv ?_
  fin_cases k <;> simp <;> ring

open Matrix in
theorem avg_mono {K : Matrix (Fin 2) (Fin 2) ℝ} (hK : K.PosDef) (n m : Fin 3 → ℕ) :
    avg K 0 (mono n m) = ∏ k, mom (K 0 0) (K 1 0) (K 1 1) (n k) (m k) := by
  have sy : K 0 1 = K 1 0 := by simpa using (hK.1.apply 0 1).symm
  induction hd : ∑ k, (n k + m k) using Nat.strong_induction_on generalizing n m with
  | _ d ih =>
    --> d : ℕ
    --> ih : ∀ m < d, ∀ (n m_1 : Fin 3 → ℕ), ∑ k, (n k + m_1 k) = m → avg K 0 (mono n m_1) = ∏ k, mom (K 0 0) (K 1 0) (K 1 1) (n k) (m_1 k)
    --> hd : ∑ k, (n k + m k) = d
    subst hd
    --> ih : ∀ m_1 < ∑ k, (n k + m k), ∀ (n m : Fin 3 → ℕ), ∑ k, (n k + m k) = m_1 → avg K 0 (mono n m) = ∏ k, mom (K 0 0) (K 1 0) (K 1 1) (n k) (m k)
    have T := tempered_mono
    --> T : ∀ (n m : Fin 3 → ℕ), Tempered (mono n m)
    have c0 : ∀ (k : Fin 3) (x : Config 2), x 0 k = combo (Pi.single 0 1) x k - 0 := by intro k x; /-> k : Fin 3;  x : Config 2 -/ simp [combo, Fin.sum_univ_two]
    have c1 : ∀ (k : Fin 3) (x : Config 2), x 1 k = combo (Pi.single 1 1) x k - 0 := by intro k x; simp [combo, Fin.sum_univ_two]
    have z : ∀ (u : Fin 2 → ℝ) (k : Fin 3), combo u (0 : Config 2) k - 0 = 0 := by intro u k; /-> u : Fin 2 → ℝ;  k : Fin 3 -/ simp [combo]
    have lin : ∀ (s t : ℝ) (n m n' m' : Fin 3 → ℕ), avg K 0 (fun x => s * mono n m x + t * mono n' m' x) = s * avg K 0 (mono n m) + t * avg K 0 (mono n' m') := by
      intro s t n m n' m'
      --> ih : ∀ m < ∑ k, (n✝ k + m✝ k), ∀ (n m_1 : Fin 3 → ℕ), ∑ k, (n k + m_1 k) = m → avg K 0 (mono n m_1) = ∏ k, mom (K 0 0) (K 1 0) (K 1 1) (n k) (m_1 k)
      --> s t : ℝ;  n' m' : Fin 3 → ℕ
      have := T n m
      --> this : Tempered (mono n m)
      have := T n' m'
      --> this : Tempered (mono n' m')
      rw [avg_add hK _ (by fun_prop) (by fun_prop), avg_const_mul, avg_const_mul]
    by_cases h0 : ∃ k, 0 < n k
    --> h0 : ∃ k, 0 < n k
    · obtain ⟨k, hk⟩ := h0
      --> k : Fin 3;  hk : 0 < n k
      obtain ⟨j, hj⟩ : ∃ j, n k = j + 1 := ⟨n k - 1, by omega⟩
      have e : mono n m = fun x => (combo (Pi.single 0 1) x k - 0) * mono (Function.update n k j) m x := by
        funext x
        --> x : Config 2
        --> ⊢ mono n m x = ((combo (Pi.single 0 1) x).ofLp k - 0) * mono (Function.update n k j) m x
        rw [← c0]
        --> ⊢ mono n m x = (x 0).ofLp k * mono (Function.update n k j) m x
        simp only [mono, Fin.prod_univ_three]
        --> ⊢ (x 0).ofLp 0 ^ n 0 * (x 1).ofLp 0 ^ m 0 * ((x 0).ofLp 1 ^ n 1 * (x 1).ofLp 1 ^ m 1) * ((x 0).ofLp 2 ^ n 2 * (x 1).ofLp 2 ^ m 2) = (x 0).ofLp k * ((x 0).ofLp 0 ^ Function.update n k j 0 * (x 1).ofLp 0 ^ m 0 * ((x 0).ofLp 1 ^ Function.update n k j 1 * (x 1).ofLp 1 ^ m 1) * ((x 0).ofLp 2 ^ Function.update n k j 2 * (x 1).ofLp 2 ^ m 2))
        fin_cases k <;> simp at hj ⊢ <;> rw [hj] <;> ring
      have v : (fun i => (K *ᵥ Pi.single 0 1) i • QM.unit k) = fun i : Fin 2 => (if i = 0 then K 0 0 else K 1 0) • QM.unit k := by
        funext i; /-> i : Fin 2  ⊢ (K *ᵥ Pi.single 0 1) i • unit k = (if i = 0 then K 0 0 else K 1 0) • unit k -/ fin_cases i <;> simp
      rw [e, avg_coord_mul hK 0 _ k 0 (T _ _), z, zero_mul, zero_add, v]
      --> ⊢ avg K 0 (pd (fun i => (if i = 0 then K 0 0 else K 1 0) • unit k) (mono (Function.update n k j) m)) / 2 = …
      rw [show pd _ _ = _ from funext fun x => pd_mono _ _ k _ _ x]
      --> ⊢ (avg K 0 fun x => K 0 0 * ↑(Function.update n k j k) * mono (Function.update (Function.update n k j) k (Function.update n k j k - 1)) m x + K 1 0 * ↑(m k) * mono (Function.update n k j) (Function.update m k (m k - 1)) x) / 2 = …
      simp only [Function.update_self, Function.update_idem]
      --> ⊢ (avg K 0 fun x => K 0 0 * ↑j * mono (Function.update n k (j - 1)) m x + …) / 2 = …
      rw [lin]
      --> ⊢ (K 0 0 * ↑j * avg K 0 (mono (Function.update n k (j - 1)) m) + K 1 0 * ↑(m k) * avg K 0 (mono (Function.update n k j) (Function.update m k (m k - 1)))) / 2 = …
      have s1 : ∀ (f : Fin 3 → ℕ) (k : Fin 3) (i : ℕ), i ≤ f k → ∑ l, Function.update f k i l + (f k - i) = ∑ l, f l := by
        intro f k i hi
        --> hk : 0 < n k✝;  hj : n k✝ = j + 1
        --> e : mono n m = fun x => ((combo (Pi.single 0 1) x).ofLp k✝ - 0) * mono (Function.update n k✝ j) m x
        --> v : (fun i => (K *ᵥ Pi.single 0 1) i • unit k✝) = fun i => (if i = 0 then K 0 0 else K 1 0) • unit k✝
        --> f : Fin 3 → ℕ;  i : ℕ;  hi : i ≤ f k
        simp only [Fin.sum_univ_three]
        --> ⊢ Function.update f k i 0 + Function.update f k i 1 + Function.update f k i 2 + (f k - i) = f 0 + f 1 + f 2
        fin_cases k <;> simp at hi ⊢ <;> omega
      have q1 := s1 n k (j - 1) (by omega)
      --> q1 : ∑ l, Function.update n k (j - 1) l + (n k - (j - 1)) = ∑ l, n l
      have q2 := s1 n k j (by omega)
      --> q2 : ∑ l, Function.update n k j l + (n k - j) = ∑ l, n l
      have q3 := s1 m k (m k - 1) (by omega)
      --> q3 : ∑ l, Function.update m k (m k - 1) l + (m k - (m k - 1)) = ∑ l, m l
      have r1 := ih _ (by simp only [Finset.sum_add_distrib]; omega) (Function.update n k (j - 1)) m rfl
      --> r1 : avg K 0 (mono (Function.update n k (j - 1)) m) = ∏ k_1, mom (K 0 0) (K 1 0) (K 1 1) (Function.update n k (j - 1) k_1) (m k_1)
      have r2 := ih _ (by simp only [Finset.sum_add_distrib]; omega) (Function.update n k j) (Function.update m k (m k - 1)) rfl
      --> r2 : avg K 0 (mono (Function.update n k j) (Function.update m k (m k - 1))) = ∏ k_1, mom (K 0 0) (K 1 0) (K 1 1) (Function.update n k j k_1) (Function.update m k (m k - 1) k_1)
      rw [r1, r2]
      --> ⊢ (K 0 0 * ↑j * ∏ k_1, mom (K 0 0) (K 1 0) (K 1 1) (Function.update n k (j - 1) k_1) (m k_1) + K 1 0 * ↑(m k) * ∏ k_1, mom (K 0 0) (K 1 0) (K 1 1) (Function.update n k j k_1) (Function.update m k (m k - 1) k_1)) / 2 = …
      have mm : mom (K 0 0) (K 1 0) (K 1 1) (j + 1) (m k) = j * K 0 0 / 2 * mom (K 0 0) (K 1 0) (K 1 1) (j - 1) (m k) + m k * K 1 0 / 2 * mom (K 0 0) (K 1 0) (K 1 1) j (m k - 1) := by rw [mom]
      simp only [Fin.prod_univ_three]
      fin_cases k <;> simp at hj mm ⊢ <;> rw [hj, mm] <;> ring
    --> h0 : ¬∃ k, 0 < n k
    · push Not at h0
      --> h0 : ∀ (k : Fin 3), n k ≤ 0
      have n0 : n = fun _ => 0 := funext fun k => Nat.le_zero.1 (h0 k)
      --> n0 : n = fun x => 0
      subst n0
      --> ih : ∀ m_1 < ∑ k, ((fun x => 0) k + m k), …;  h0 : ∀ (k : Fin 3), (fun x => 0) k ≤ 0
      --> ⊢ avg K 0 (mono (fun x => 0) m) = ∏ k, mom (K 0 0) (K 1 0) (K 1 1) ((fun x => 0) k) (m k)
      by_cases h1 : ∃ k, 0 < m k
      --> h1 : ∃ k, 0 < m k
      · obtain ⟨k, hk⟩ := h1
        --> k : Fin 3;  hk : 0 < m k
        obtain ⟨j, hj⟩ : ∃ j, m k = j + 1 := ⟨m k - 1, by omega⟩
        have e : mono (fun _ => 0) m = fun x => (combo (Pi.single 1 1) x k - 0) * mono (fun _ => 0) (Function.update m k j) x := by
          funext x
          --> x : Config 2
          --> ⊢ mono (fun x => 0) m x = ((combo (Pi.single 1 1) x).ofLp k - 0) * mono (fun x => 0) (Function.update m k j) x
          rw [← c1]
          --> ⊢ mono (fun x => 0) m x = (x 1).ofLp k * mono (fun x => 0) (Function.update m k j) x
          simp only [mono, Fin.prod_univ_three]
          --> ⊢ (x 0).ofLp 0 ^ 0 * (x 1).ofLp 0 ^ m 0 * ((x 0).ofLp 1 ^ 0 * (x 1).ofLp 1 ^ m 1) * ((x 0).ofLp 2 ^ 0 * (x 1).ofLp 2 ^ m 2) = (x 1).ofLp k * ((x 0).ofLp 0 ^ 0 * (x 1).ofLp 0 ^ Function.update m k j 0 * ((x 0).ofLp 1 ^ 0 * (x 1).ofLp 1 ^ Function.update m k j 1) * ((x 0).ofLp 2 ^ 0 * (x 1).ofLp 2 ^ Function.update m k j 2))
          fin_cases k <;> simp at hj ⊢ <;> rw [hj] <;> ring
        --> e : mono (fun x => 0) m = fun x => ((combo (Pi.single 1 1) x).ofLp k - 0) * mono (fun x => 0) (Function.update m k j) x
        have v : (fun i => (K *ᵥ Pi.single 1 1) i • QM.unit k) = fun i : Fin 2 => (if i = 0 then K 0 1 else K 1 1) • QM.unit k := by
          funext i; /-> i : Fin 2  ⊢ (K *ᵥ Pi.single 1 1) i • unit k = (if i = 0 then K 0 1 else K 1 1) • unit k -/ fin_cases i <;> simp
        rw [e, avg_coord_mul hK 0 _ k 0 (T _ _), z, zero_mul, zero_add, v]
        --> ⊢ avg K 0 (pd (fun i => (if i = 0 then K 0 1 else K 1 1) • unit k) (mono (fun x => 0) (Function.update m k j))) / 2 = …
        rw [show pd _ _ = _ from funext fun x => pd_mono _ _ k _ _ x]
        --> ⊢ (avg K 0 fun x => K 0 1 * ↑0 * mono (Function.update (fun x => 0) k (0 - 1)) (Function.update m k j) x + K 1 1 * ↑(Function.update m k j k) * mono (fun x => 0) (Function.update (Function.update m k j) k (Function.update m k j k - 1)) x) / 2 = …
        simp only [Function.update_self, Function.update_idem]
        --> ⊢ (avg K 0 fun x => … + K 1 1 * ↑j * mono (fun x => 0) (Function.update m k (j - 1)) x) / 2 = ∏ x, mom (K 0 0) (K 1 0) (K 1 1) 0 (m x)
        rw [lin]
        --> ⊢ (K 0 1 * ↑0 * avg K 0 (mono … (Function.update m k j)) + K 1 1 * ↑j * avg K 0 (mono (fun x => 0) (Function.update m k (j - 1)))) / 2 = …
        have q3 : ∑ l, Function.update m k (j - 1) l + (m k - (j - 1)) = ∑ l, m l := by
          simp only [Fin.sum_univ_three]
          --> ⊢ Function.update m k (j - 1) 0 + Function.update m k (j - 1) 1 + Function.update m k (j - 1) 2 + (m k - (j - 1)) = m 0 + m 1 + m 2
          fin_cases k <;> simp at hj ⊢ <;> omega
        have r2 := ih _ (by simp only [Finset.sum_add_distrib]; omega) (fun _ => 0) (Function.update m k (j - 1)) rfl
        --> r2 : avg K 0 (mono (fun x => 0) (Function.update m k (j - 1))) = ∏ k_1, mom (K 0 0) (K 1 0) (K 1 1) 0 (Function.update m k (j - 1) k_1)
        rw [r2]
        --> ⊢ (… + K 1 1 * ↑j * ∏ k_1, mom (K 0 0) (K 1 0) (K 1 1) 0 (Function.update m k (j - 1) k_1)) / 2 = …
        have mm : mom (K 0 0) (K 1 0) (K 1 1) 0 (j + 1) = j * K 1 1 / 2 * mom (K 0 0) (K 1 0) (K 1 1) 0 (j - 1) := by rw [mom]
        simp only [Fin.prod_univ_three]
        --> ⊢ (… + K 1 1 * ↑j * (mom (K 0 0) (K 1 0) (K 1 1) 0 (Function.update m k (j - 1) 0) * mom (K 0 0) (K 1 0) (K 1 1) 0 (Function.update m k (j - 1) 1) * mom (K 0 0) (K 1 0) (K 1 1) 0 (Function.update m k (j - 1) 2))) / 2 = mom (K 0 0) (K 1 0) (K 1 1) 0 (m 0) * mom (K 0 0) (K 1 0) (K 1 1) 0 (m 1) * mom (K 0 0) (K 1 0) (K 1 1) 0 (m 2)
        fin_cases k <;> simp at hj mm ⊢ <;> rw [hj, mm] <;> ring
      --> h1 : ¬∃ k, 0 < m k
      · push Not at h1
        --> h1 : ∀ (k : Fin 3), m k ≤ 0
        have m0 : m = fun _ => 0 := funext fun k => Nat.le_zero.1 (h1 k)
        --> m0 : m = fun x => 0
        subst m0
        --> ih : ∀ m < ∑ k, ((fun x => 0) k + (fun x => 0) k), ∀ (n m_1 : Fin 3 → ℕ), ∑ k, (n k + m_1 k) = m → avg K 0 (mono n m_1) = ∏ k, mom (K 0 0) (K 1 0) (K 1 1) (n k) (m_1 k)
        --> h1 : ∀ (k : Fin 3), (fun x => 0) k ≤ 0
        --> ⊢ avg K 0 (mono (fun x => 0) fun x => 0) = ∏ k, mom (K 0 0) (K 1 0) (K 1 1) ((fun x => 0) k) ((fun x => 0) k)
        have e : mono (fun _ => 0) (fun _ => 0) = fun _ => (1 : ℝ) := by funext x; /-> x : Config 2  ⊢ mono (fun x => 0) (fun x => 0) x = 1 -/ simp [mono]
        --> e : (mono (fun x => 0) fun x => 0) = fun x => 1
        rw [e, avg_const hK]
        --> ⊢ 1 = ∏ k, mom (K 0 0) (K 1 0) (K 1 1) ((fun x => 0) k) ((fun x => 0) k)
        simp [mom]

end Low
end
end

-- Module LowGau
def LowGau.Facts : Prop :=
  (∀ «p» : ℕ, «p» < (Numerics.«lo_D») → ((0 : ℝ) < (Numerics.«lo_a» (Numerics.«lo_pl» «p») (Numerics.«lo_pi» «p»)))) ∧
  (∀ «p» : ℕ, «p» < (Numerics.«lo_D») → ((Numerics.«lo_pl» «p») < (3 : ℕ))) ∧
  (∀ «l» : ℕ, «l» < (3 : ℕ) → (∀ «i» : ℕ, «i» < (Numerics.«lo_M») → (∀ «j» : ℕ, «j» < (Numerics.«lo_P») → (((Numerics.«lo_C» «l» «i» «j») = (0 : ℝ)) ∨ («j» < (Numerics.«lo_nl» «l»)))))) ∧
  (∀ «l» : ℕ, «l» < (3 : ℕ) → ((Numerics.«lo_nl» «l») ≤ (Numerics.«lo_P»))) ∧
  (∀ «p» : ℕ, «p» < (Numerics.«lo_D») → ((Numerics.«lo_pi» «p») < (Numerics.«lo_M»))) ∧
  True
section
open MeasureTheory Set Real QM Numerics ECG
noncomputable section
namespace Low
open Finset (range)

theorem mom_eq (a b c : ℝ) (n m : ℕ) : lo_mom a b c n m = mom a b c n m := by
  have h0 : ∀ m, lo_m0 c m = mom a b c 0 m := by
    intro m
    induction m using Nat.strong_induction_on with
    | _ m ih =>
      --> ih : ∀ m_1 < m, lo_m0 c m_1 = mom a b c 0 m_1
      match m with
      --> ih : ∀ m < 0, lo_m0 c m = mom a b c 0 m  ⊢ lo_m0 c 0 = mom a b c 0 0
      | 0 => rw [lo_m0, mom]; /-> ⊢ (if 0 = 0 then 1 else if 0 = 1 then 0 else ↑(0 - 1) * c / 2 * lo_m0 c (0 - 2)) = 1 -/ simp
      --> ih : ∀ m < 1, lo_m0 c m = mom a b c 0 m  ⊢ lo_m0 c 1 = mom a b c 0 1
      | 1 => rw [lo_m0, mom]; /-> ⊢ (if 1 = 0 then 1 else if 1 = 1 then 0 else ↑(1 - 1) * c / 2 * lo_m0 c (1 - 2)) = ↑0 * c / 2 * mom a b c 0 (0 - 1) -/ simp
      --> ih : ∀ m_1 < m + 2, lo_m0 c m_1 = mom a b c 0 m_1  ⊢ lo_m0 c (m + 2) = mom a b c 0 (m + 2)
      | m + 2 => rw [lo_m0, mom]; /-> ⊢ (if m + 2 = 0 then 1 else if m + 2 = 1 then 0 else ↑(m + 2 - 1) * c / 2 * lo_m0 c (m + 2 - 2)) = ↑(m + 1) * c / 2 * mom a b c 0 (m + 1 - 1) -/ simp [ih m (by omega)]
  induction n using Nat.strong_induction_on generalizing m with
  | _ n ih =>
    --> ih : ∀ m < n, ∀ (m_1 : ℕ), lo_mom a b c m m_1 = mom a b c m m_1
    match n with
    --> ih : ∀ m < 0, ∀ (m_1 : ℕ), lo_mom a b c m m_1 = mom a b c m m_1  ⊢ lo_mom a b c 0 m = mom a b c 0 m
    | 0 => rw [lo_mom, if_pos rfl, h0]
    | n + 1 =>
      --> ih : ∀ m < n + 1, ∀ (m_1 : ℕ), lo_mom a b c m m_1 = mom a b c m m_1
      --> ⊢ lo_mom a b c (n + 1) m = mom a b c (n + 1) m
      rw [lo_mom, mom, if_neg (by omega)]
      --> ⊢ ((if n + 1 = 1 then 0 else ↑(n + 1 - 1) * a / 2 * lo_mom a b c (n + 1 - 2) m) + if m = 0 then 0 else ↑m * b / 2 * lo_mom a b c (n + 1 - 1) (m - 1)) = ↑n * a / 2 * mom a b c (n - 1) m + ↑m * b / 2 * mom a b c n (m - 1)
      congr 1
      --> ⊢ … = ↑n * a / 2 * mom a b c (n - 1) m
      · split_ifs with h
        --> h : n + 1 = 1  ⊢ 0 = ↑n * a / 2 * mom a b c (n - 1) m
        · have : n = 0 := by omega
          subst this; /-> ih : ∀ m < 0 + 1, ∀ (m_1 : ℕ), lo_mom a b c m m_1 = mom a b c m m_1;  h : 0 + 1 = 1  ⊢ 0 = ↑0 * a / 2 * mom a b c (0 - 1) m -/ simp
        --> h : ¬n + 1 = 1
        --> ⊢ ↑(n + 1 - 1) * a / 2 * lo_mom a b c (n + 1 - 2) m = ↑n * a / 2 * mom a b c (n - 1) m
        · rw [ih _ (by omega)]; /-> ⊢ ↑(n + 1 - 1) * a / 2 * mom a b c (n + 1 - 2) m = ↑n * a / 2 * mom a b c (n - 1) m -/ simp
      --> ⊢ (if m = 0 then 0 else ↑m * b / 2 * lo_mom a b c (n + 1 - 1) (m - 1)) = ↑m * b / 2 * mom a b c n (m - 1)
      · split_ifs with h
        --> h : m = 0  ⊢ 0 = ↑m * b / 2 * mom a b c n (m - 1)
        · subst h; /-> ⊢ 0 = ↑0 * b / 2 * mom a b c n (0 - 1) -/ simp
        --> h : ¬m = 0  ⊢ ↑m * b / 2 * lo_mom a b c (n + 1 - 1) (m - 1) = ↑m * b / 2 * mom a b c n (m - 1)
        · rw [ih _ (by omega)]; /-> ⊢ ↑m * b / 2 * mom a b c (n + 1 - 1) (m - 1) = ↑m * b / 2 * mom a b c n (m - 1) -/ simp

theorem sqv {A c : ℝ} (hc : 0 ≤ c) (h : A = c ^ 2 / (4 * π)) : √A = c / (√4 * √π) := by
  rw [h, Real.sqrt_div (sq_nonneg _), Real.sqrt_sq hc, Real.sqrt_mul (by norm_num)]

theorem solid_eq {l m : ℕ} (hl : l < 3) (hm : m ≤ 2 * l) (x : Space) :
    solidHarmonic l ((m : ℤ) - l) x = ∑ s ∈ range (lo_ns l m), lo_co l m s * ∏ k : Fin 3, x k ^ lo_ex l m s k := by
  have n3 : ‖x‖ ^ 2 = x 0 ^ 2 + x 1 ^ 2 + x 2 ^ 2 := by rw [EuclideanSpace.norm_sq_eq]; /-> ⊢ ∑ i, ‖x.ofLp i‖ ^ 2 = x.ofLp 0 ^ 2 + x.ofLp 1 ^ 2 + x.ofLp 2 ^ 2 -/ simp [Fin.sum_univ_three]
  interval_cases l <;> interval_cases m <;>
    simp [solidHarmonic, legendreFactor, lo_ns, lo_co, lo_ex, Fin.prod_univ_three, Finset.sum_range_succ, Nat.factorial, n3]
  --> hl : 1 < 3;  hm : 0 ≤ 2 * 1  ⊢ √((2 + 1) / (2 * π * 2)) = √3 / (√4 * √π) ∨ x.ofLp 1 = 0
  · left; /-> ⊢ √((2 + 1) / (2 * π * 2)) = √3 / (√4 * √π) -/ exact sqv (by positivity) (by rw [Real.sq_sqrt (by norm_num)]; /-> ⊢ (2 + 1) / (2 * π * 2) = 3 / (4 * π) -/ ring)
  --> hl : 1 < 3;  hm : 1 ≤ 2 * 1  ⊢ √((2 + 1) / (4 * π)) = √3 / (√4 * √π) ∨ x.ofLp 2 = 0
  · left; /-> ⊢ √((2 + 1) / (4 * π)) = √3 / (√4 * √π) -/ exact sqv (by positivity) (by rw [Real.sq_sqrt (by norm_num)]; /-> ⊢ (2 + 1) / (4 * π) = 3 / (4 * π) -/ ring)
  --> hl : 1 < 3;  hm : 2 ≤ 2 * 1  ⊢ √((2 + 1) / (2 * π * 2)) = √3 / (√4 * √π) ∨ x.ofLp 0 = 0
  · left; exact sqv (by positivity) (by rw [Real.sq_sqrt (by norm_num)]; ring)
  --> hl : 2 < 3;  hm : 0 ≤ 2 * 2
  --> ⊢ √((2 * 2 + 1) / (2 * π * 24)) * ((∏ i ∈ Finset.range 2, (2 * ↑i + 1)) * ((↑(x.ofLp 0) + ↑(x.ofLp 1) * Complex.I) ^ 2).im) = √15 / (√4 * √π) * (x.ofLp 0 * x.ofLp 1)
  · rw [sqv (c := √15 / 6) (by positivity) (by rw [div_pow, Real.sq_sqrt (by norm_num)]; /-> ⊢ (2 * 2 + 1) / (2 * π * 24) = 15 / 6 ^ 2 / (4 * π) -/ ring)]
    --> ⊢ √15 / 6 / (√4 * √π) * … = …
    simp [Finset.prod_range_succ, sq]; /-> ⊢ √15 / 6 / (√4 * √π) * ((2 + 1) * (x.ofLp 0 * x.ofLp 1 + x.ofLp 1 * x.ofLp 0)) = … -/ ring
  --> hl : 2 < 3;  hm : 1 ≤ 2 * 2
  --> ⊢ √((2 * 2 + 1) / (2 * π * 6)) * ((2 + 1) * x.ofLp 2 * x.ofLp 1) = √15 / (√4 * √π) * (x.ofLp 1 * x.ofLp 2)
  · rw [sqv (c := √15 / 3) (by positivity) (by rw [div_pow, Real.sq_sqrt (by norm_num)]; /-> ⊢ (2 * 2 + 1) / (2 * π * 6) = 15 / 3 ^ 2 / (4 * π) -/ ring)]
    --> ⊢ √15 / 3 / (√4 * √π) * ((2 + 1) * x.ofLp 2 * x.ofLp 1) = √15 / (√4 * √π) * (x.ofLp 1 * x.ofLp 2)
    ring
  --> hl : 2 < 3;  hm : 2 ≤ 2 * 2
  --> ⊢ √((2 * 2 + 1) * 2 / (4 * π * 2)) * ((3 * x.ofLp 2 * x.ofLp 2 - (x.ofLp 0 ^ 2 + x.ofLp 1 ^ 2 + x.ofLp 2 ^ 2)) / 2) = -√5 / 2 / (√4 * √π) * x.ofLp 0 ^ 2 + -√5 / 2 / (√4 * √π) * x.ofLp 1 ^ 2 + √5 / (√4 * √π) * x.ofLp 2 ^ 2
  · rw [sqv (c := √5) (by positivity) (by rw [Real.sq_sqrt (by norm_num)]; /-> ⊢ (2 * 2 + 1) * 2 / (4 * π * 2) = 5 / (4 * π) -/ ring)]
    --> ⊢ √5 / (√4 * √π) * … = …
    ring
  --> hl : 2 < 3;  hm : 3 ≤ 2 * 2
  --> ⊢ √((2 * 2 + 1) / (2 * π * 6)) * ((2 + 1) * x.ofLp 2 * x.ofLp 0) = √15 / (√4 * √π) * (x.ofLp 0 * x.ofLp 2)
  · rw [sqv (c := √15 / 3) (by positivity) (by rw [div_pow, Real.sq_sqrt (by norm_num)]; ring)]
    --> ⊢ √15 / 3 / (√4 * √π) * ((2 + 1) * x.ofLp 2 * x.ofLp 0) = √15 / (√4 * √π) * (x.ofLp 0 * x.ofLp 2)
    ring
  --> hl : 2 < 3;  hm : 4 ≤ 2 * 2
  --> ⊢ √((2 * 2 + 1) / (2 * π * 24)) * ((∏ i ∈ Finset.range 2, (2 * ↑i + 1)) * ((↑(x.ofLp 0) + ↑(x.ofLp 1) * Complex.I) ^ 2).re) = √15 / 2 / (√4 * √π) * x.ofLp 0 ^ 2 + -√15 / 2 / (√4 * √π) * x.ofLp 1 ^ 2
  · rw [sqv (c := √15 / 6) (by positivity) (by rw [div_pow, Real.sq_sqrt (by norm_num)]; ring)]
    --> ⊢ √15 / 6 / (√4 * √π) * … = …
    simp [Finset.prod_range_succ, sq]; /-> ⊢ √15 / 6 / (√4 * √π) * ((2 + 1) * (x.ofLp 0 * x.ofLp 0 - x.ofLp 1 * x.ofLp 1)) = √15 / 2 / (√4 * √π) * (x.ofLp 0 * x.ofLp 0) + -√15 / 2 / (√4 * √π) * (x.ofLp 1 * x.ofLp 1) -/ ring

/-- A primitive about the origin. -/
def Bf (p : ℕ) (x : Space) : ℝ := exp (-lo_al p * ‖x‖ ^ 2) * solidHarmonic (lo_pl p) ((lo_pm p : ℤ) - lo_pl p) x

theorem Bf_trial (h : LowGau.Facts) {p : ℕ} (hp : p < lo_D) : Trial (Bf p) := by
  have : 0 < lo_al p := h.1 p hp
  unfold Bf; /-> ⊢ Trial fun x => rexp (-lo_al p * ‖x‖ ^ 2) * solidHarmonic (lo_pl p) (↑(lo_pm p) - ↑(lo_pl p)) x -/ fun_prop (disch := positivity)

/-- The integral of four primitives and a Gaussian. -/
theorem integral_g1 (h : LowGau.Facts) (h' : LowOne.Facts) {p q r t : ℕ} (hp : p < lo_D) (hq : q < lo_D) (hr : r < lo_D) (ht : t < lo_D) {a : ℝ} (ha : 0 ≤ a) :
    ∫ x : Config 2, (Bf p (x 0) * Bf q (x 1)) * (Bf r (x 0) * Bf t (x 1)) * exp (-a * ‖x 0 - x 1‖ ^ 2) = lo_g1 p q r t a := by
  have pm : ∀ p < lo_D, lo_pm p ≤ 2 * lo_pl p := by
    obtain ⟨-, -, -, -, -, -, -, -, -, -, -, -, -, -, -, w, -⟩ := h'
    --> w : ∀ p < lo_D, lo_pm p ≤ 2 * lo_pl p
    exact w
  have ap : 0 < lo_al p := h.1 p hp
  have aq : 0 < lo_al q := h.1 q hq
  have ar : 0 < lo_al r := h.1 r hr
  have at' : 0 < lo_al t := h.1 t ht
  set P := lo_al p + lo_al r with hP
  set Q := lo_al q + lo_al t with hQ
  have P0 : 0 < P := by positivity
  have Q0 : 0 < Q := by positivity
  set d := P * Q + a * (P + Q) with hd
  have d0 : 0 < d := by positivity
  let K : Matrix (Fin 2) (Fin 2) ℝ := !![(Q + a) / d, a / d; a / d, (P + a) / d]
  let A : Matrix (Fin 2) (Fin 2) ℝ := !![P + a, -a; -a, Q + a]
  have KA : K * A = 1 := by
    ext i j
    --> i j : Fin 2  ⊢ (K * A) i j = 1 i j
    fin_cases i <;> fin_cases j <;> simp [K, A, Matrix.mul_apply, Fin.sum_univ_two] <;> field_simp <;> rw [hd] <;> ring
  have AK : A * K = 1 := mul_eq_one_comm.1 KA
  have Kinv : K⁻¹ = A := Matrix.inv_eq_left_inv AK
  have detK : K.det = 1 / d := by
    simp only [K, Matrix.det_fin_two_of]; field_simp; rw [hd]; /-> ⊢ (Q + a) * (P + a) - a ^ 2 = P * Q + a * (P + Q) -/ ring
  have hK : K.PosDef := by
    refine Matrix.PosDef.of_dotProduct_mulVec_pos ?_ fun x hx => ?_
    --> ⊢ K.IsHermitian
    · ext i j; /-> i j : Fin 2  ⊢ K.conjTranspose i j = K i j -/ fin_cases i <;> fin_cases j <;> simp [K]
    --> x : Fin 2 → ℝ;  hx : x ≠ 0  ⊢ 0 < star x ⬝ᵥ K.mulVec x
    · have e : star x ⬝ᵥ K.mulVec x = (Q * x 0 ^ 2 + P * x 1 ^ 2 + a * (x 0 + x 1) ^ 2) / d := by
        simp [K, Matrix.mulVec, dotProduct, Fin.sum_univ_two]; field_simp; /-> ⊢ x 0 * (x 0 * (Q + a) + a * x 1) + x 1 * (x 0 * a + x 1 * (P + a)) = x 0 ^ 2 * Q + x 1 ^ 2 * P + a * (x 0 + x 1) ^ 2 -/ ring
      rw [e]
      --> ⊢ 0 < (Q * x 0 ^ 2 + P * x 1 ^ 2 + a * (x 0 + x 1) ^ 2) / d
      have : x 0 ≠ 0 ∨ x 1 ≠ 0 := by
        by_contra hh
        --> hh : ¬(x 0 ≠ 0 ∨ x 1 ≠ 0)  ⊢ False
        push Not at hh
        --> hh : x 0 = 0 ∧ x 1 = 0
        exact hx (funext fun i => by fin_cases i <;> simp [hh.1, hh.2])
      refine div_pos ?_ d0
      --> ⊢ 0 < Q * x 0 ^ 2 + P * x 1 ^ 2 + a * (x 0 + x 1) ^ 2
      rcases this with h0 | h0
      --> h0 : x 0 ≠ 0
      · have := sq_pos_of_ne_zero h0
        --> this : 0 < x 0 ^ 2
        positivity
      --> h0 : x 1 ≠ 0
      · have := sq_pos_of_ne_zero h0
        --> this : 0 < x 1 ^ 2
        positivity
  have g : ∀ x : Config 2, (Bf p (x 0) * Bf q (x 1)) * (Bf r (x 0) * Bf t (x 1)) * exp (-a * ‖x 0 - x 1‖ ^ 2) =
      (∑ i ∈ range (lo_pn p), ∑ j ∈ range (lo_pn r), lo_pc p i * lo_pc r j * ∑ k ∈ range (lo_pn q), ∑ l ∈ range (lo_pn t), lo_pc q k * lo_pc t l *
        mono (fun y => lo_pe p i y + lo_pe r j y) (fun y => lo_pe q k y + lo_pe t l y) x) * gauss K⁻¹ 0 x := by
    intro x
    --> x : Config 2
    have eg : gauss K⁻¹ 0 x = exp (-lo_al p * ‖x 0‖ ^ 2) * exp (-lo_al q * ‖x 1‖ ^ 2) * (exp (-lo_al r * ‖x 0‖ ^ 2) * exp (-lo_al t * ‖x 1‖ ^ 2)) * exp (-a * ‖x 0 - x 1‖ ^ 2) := by
      rw [Kinv, gauss, ← exp_add, ← exp_add, ← exp_add, ← exp_add]
      --> ⊢ rexp (-∑ i, ∑ j, A i j * inner ℝ (x i - 0 i) (x j - 0 j)) = rexp (-lo_al p * ‖x 0‖ ^ 2 + -lo_al q * ‖x 1‖ ^ 2 + (-lo_al r * ‖x 0‖ ^ 2 + -lo_al t * ‖x 1‖ ^ 2) + -a * ‖x 0 - x 1‖ ^ 2)
      congr 1
      --> ⊢ -… = … + -a * ‖x 0 - x 1‖ ^ 2
      rw [norm_sub_sq_real]
      --> ⊢ … = … + -a * (‖x 0‖ ^ 2 - 2 * inner ℝ (x 0) (x 1) + ‖x 1‖ ^ 2)
      simp only [A, Fin.sum_univ_two, Pi.zero_apply, sub_zero, real_inner_self_eq_norm_sq, real_inner_comm (x 0) (x 1)]
      --> ⊢ -(!![P + a, -a; -a, Q + a] 0 0 * ‖x 0‖ ^ 2 + !![P + a, -a; -a, Q + a] 0 1 * inner ℝ (x 0) (x 1) + (!![P + a, -a; -a, Q + a] 1 0 * inner ℝ (x 0) (x 1) + !![P + a, -a; -a, Q + a] 1 1 * ‖x 1‖ ^ 2)) = …
      simp [hP, hQ]; /-> ⊢ -((lo_al q + lo_al t + a) * ‖x 1‖ ^ 2) + a * inner ℝ (x 0) (x 1) + (a * inner ℝ (x 0) (x 1) + -((lo_al p + lo_al r + a) * ‖x 0‖ ^ 2)) = -(lo_al p * ‖x 0‖ ^ 2) + -(lo_al q * ‖x 1‖ ^ 2) + (-(lo_al r * ‖x 0‖ ^ 2) + -(lo_al t * ‖x 1‖ ^ 2)) + -(a * …) -/ ring
    rw [eg]
    --> ⊢ … = … * (rexp (-lo_al p * ‖x 0‖ ^ 2) * rexp (-lo_al q * ‖x 1‖ ^ 2) * (rexp (-lo_al r * ‖x 0‖ ^ 2) * rexp (-lo_al t * ‖x 1‖ ^ 2)) * rexp (-a * ‖x 0 - x 1‖ ^ 2))
    have s := fun (p : ℕ) (hp : p < lo_D) (y : Space) => solid_eq (h.2.1 p hp) (pm p hp) y
    --> s : ∀ p < lo_D, ∀ (y : Space), solidHarmonic (lo_pl p) (↑(lo_pm p) - ↑(lo_pl p)) y = ∑ s ∈ Finset.range (lo_ns (lo_pl p) (lo_pm p)), lo_co (lo_pl p) (lo_pm p) s * ∏ k, y.ofLp k ^ lo_ex (lo_pl p) (lo_pm p) s ↑k
    simp only [Bf, s p hp, s q hq, s r hr, s t ht]
    have m : ∀ i j k l, mono (fun y => lo_pe p i y + lo_pe r j y) (fun y => lo_pe q k y + lo_pe t l y) x =
        (∏ y : Fin 3, x 0 y ^ lo_ex (lo_pl p) (lo_pm p) i y) * (∏ y : Fin 3, x 0 y ^ lo_ex (lo_pl r) (lo_pm r) j y) *
        ((∏ y : Fin 3, x 1 y ^ lo_ex (lo_pl q) (lo_pm q) k y) * (∏ y : Fin 3, x 1 y ^ lo_ex (lo_pl t) (lo_pm t) l y)) := by
      intro i j k l
      --> i j k l : ℕ
      simp only [mono, ← Finset.prod_mul_distrib, lo_pe, pow_add]

    have e : (∑ i ∈ range (lo_pn p), ∑ j ∈ range (lo_pn r), lo_pc p i * lo_pc r j * ∑ k ∈ range (lo_pn q), ∑ l ∈ range (lo_pn t), lo_pc q k * lo_pc t l *
        mono (fun y => lo_pe p i y + lo_pe r j y) (fun y => lo_pe q k y + lo_pe t l y) x) =
        ((∑ i ∈ range (lo_pn p), lo_pc p i * ∏ y : Fin 3, x 0 y ^ lo_ex (lo_pl p) (lo_pm p) i y) * ∑ j ∈ range (lo_pn r), lo_pc r j * ∏ y : Fin 3, x 0 y ^ lo_ex (lo_pl r) (lo_pm r) j y) *
        ((∑ i ∈ range (lo_pn q), lo_pc q i * ∏ y : Fin 3, x 1 y ^ lo_ex (lo_pl q) (lo_pm q) i y) * ∑ j ∈ range (lo_pn t), lo_pc t j * ∏ y : Fin 3, x 1 y ^ lo_ex (lo_pl t) (lo_pm t) j y) := by
      rw [Finset.sum_mul_sum, Finset.sum_mul_sum, Finset.sum_mul]
      --> ⊢ … = ∑ i ∈ Finset.range (lo_pn p), (∑ j ∈ Finset.range (lo_pn r), (lo_pc p i * …) * (lo_pc r j * …)) * ∑ i ∈ Finset.range (lo_pn q), ∑ j ∈ Finset.range (lo_pn t), (lo_pc q i * …) * (lo_pc t j * …)
      refine Finset.sum_congr rfl fun i _ => ?_
      --> i : ℕ;  x✝ : i ∈ Finset.range (lo_pn p)  ⊢ (long)
      rw [Finset.sum_mul]
      --> ⊢ … = ∑ i_1 ∈ Finset.range (lo_pn r), … * (lo_pc r i_1 * ∏ y, (x 0).ofLp y ^ lo_ex (lo_pl r) (lo_pm r) i_1 ↑y) * …
      refine Finset.sum_congr rfl fun j _ => ?_
      --> j : ℕ;  x✝ : j ∈ Finset.range (lo_pn r)
      --> ⊢ … = … * (lo_pc r j * ∏ y, (x 0).ofLp y ^ lo_ex (lo_pl r) (lo_pm r) j ↑y) * …
      simp only [m, Finset.mul_sum]
      refine Finset.sum_congr rfl fun k _ => Finset.sum_congr rfl fun l _ => by ring
    rw [e]
    simp only [lo_pn, lo_pc]
    ring
  simp only [g]
  --> ⊢ ∫ (x : Config 2), (∑ i ∈ Finset.range (lo_pn p), ∑ j ∈ Finset.range (lo_pn r), lo_pc p i * lo_pc r j * ∑ k ∈ Finset.range (lo_pn q), ∑ l ∈ Finset.range (lo_pn t), lo_pc q k * lo_pc t l * mono (fun y => lo_pe p i ↑y + lo_pe r j ↑y) (fun y => lo_pe q k ↑y + lo_pe t l ↑y) x) * gauss K⁻¹ 0 x = lo_g1 p q r t a
  have T := tempered_mono
  --> T : ∀ (n m : Fin 3 → ℕ), Tempered (mono n m)
  have av := avg_mono hK
  --> av : ∀ (n m : Fin 3 → ℕ), avg K 0 (mono n m) = ∏ k, mom (K 0 0) (K 1 0) (K 1 1) (n k) (m k)
  have val : ∀ F : Config 2 → ℝ, ∫ x, F x * gauss K⁻¹ 0 x = √(π ^ 2 / d) ^ 3 * avg K 0 F := by
    intro F
    --> F : Config 2 → ℝ
    have : √(π ^ 2 * K.det) ^ 3 = √(π ^ 2 / d) ^ 3 := by rw [detK, mul_one_div]
    have pos : √(π ^ 2 / d) ^ 3 ≠ 0 := by positivity
    rw [avg, this]; /-> ⊢ … = √(π ^ 2 / d) ^ 3 * ((∫ (x : Config 2), F x * gauss K⁻¹ 0 x) / √(π ^ 2 / d) ^ 3) -/ field_simp
  rw [val, lo_g1]
  simp only [← hP, ← hQ, ← hd]
  --> ⊢ (√(π ^ 2 / d) ^ 3 * avg K 0 fun x => ∑ i ∈ Finset.range (lo_pn p), …) = √(π ^ 2 / d) ^ 3 * ∑ x ∈ Finset.range (lo_pn p), ∑ x_1 ∈ Finset.range (lo_pn r), lo_pc p x * lo_pc r x_1 * ∑ x_2 ∈ Finset.range (lo_pn q), ∑ x_3 ∈ Finset.range (lo_pn t), lo_pc q x_2 * lo_pc t x_3 * ∏ x_4 ∈ Finset.range 3, lo_mom ((Q + a) / d) (a / d) ((P + a) / d) (lo_pe p x x_4 + lo_pe r x_1 x_4) (lo_pe q x_2 x_4 + lo_pe t x_3 x_4)
  congr 1
  --> ⊢ (avg K 0 …) = …
  rw [avg_sum hK 0 fun i _ => by fun_prop]
  --> ⊢ (∑ i ∈ Finset.range (lo_pn p), avg K 0 fun x => …) = …
  refine Finset.sum_congr rfl fun i _ => ?_
  --> i : ℕ;  x✝ : i ∈ Finset.range (lo_pn p)
  --> ⊢ (avg K 0 …) = ∑ x ∈ Finset.range (lo_pn r), lo_pc p i * lo_pc r x * ∑ x_1 ∈ Finset.range (lo_pn q), ∑ x_2 ∈ Finset.range (lo_pn t), lo_pc q x_1 * lo_pc t x_2 * ∏ x_3 ∈ Finset.range 3, lo_mom ((Q + a) / d) (a / d) ((P + a) / d) (lo_pe p i x_3 + lo_pe r x x_3) (lo_pe q x_1 x_3 + lo_pe t x_2 x_3)
  rw [avg_sum hK 0 fun i _ => by fun_prop]
  --> ⊢ (∑ i_1 ∈ Finset.range (lo_pn r), avg K 0 fun x => lo_pc p i * lo_pc r i_1 * ∑ k ∈ Finset.range (lo_pn q), ∑ l ∈ Finset.range (lo_pn t), lo_pc q k * lo_pc t l * mono (fun y => lo_pe p i ↑y + lo_pe r i_1 ↑y) … x) = …
  refine Finset.sum_congr rfl fun j _ => ?_
  --> j : ℕ;  x✝ : j ∈ Finset.range (lo_pn r)  ⊢ (long)
  rw [avg_const_mul]
  congr 1
  --> ⊢ (avg K 0 fun x => ∑ k ∈ Finset.range (lo_pn q), ∑ l ∈ Finset.range (lo_pn t), lo_pc q k * lo_pc t l * mono (fun y => lo_pe p i ↑y + lo_pe r j ↑y) … x) = ∑ x ∈ Finset.range (lo_pn q), ∑ x_1 ∈ Finset.range (lo_pn t), lo_pc q x * lo_pc t x_1 * ∏ x_2 ∈ Finset.range 3, lo_mom ((Q + a) / d) (a / d) ((P + a) / d) (lo_pe p i x_2 + lo_pe r j x_2) (lo_pe q x x_2 + lo_pe t x_1 x_2)
  rw [avg_sum hK 0 fun i _ => by fun_prop]
  --> ⊢ (∑ i_1 ∈ Finset.range (lo_pn q), avg K 0 fun x => ∑ l ∈ Finset.range (lo_pn t), lo_pc q i_1 * lo_pc t l * mono … (fun y => lo_pe q i_1 ↑y + lo_pe t l ↑y) x) = …
  refine Finset.sum_congr rfl fun k _ => ?_
  --> k : ℕ;  x✝ : k ∈ Finset.range (lo_pn q)
  --> ⊢ (avg K 0 fun x => ∑ l ∈ Finset.range (lo_pn t), lo_pc q k * lo_pc t l * mono … (fun y => lo_pe q k ↑y + lo_pe t l ↑y) x) = ∑ x ∈ Finset.range (lo_pn t), lo_pc q k * lo_pc t x * ∏ x_1 ∈ Finset.range 3, lo_mom ((Q + a) / d) (a / d) ((P + a) / d) (lo_pe p i x_1 + lo_pe r j x_1) (lo_pe q k x_1 + lo_pe t x x_1)
  rw [avg_sum hK 0 fun i _ => by fun_prop]
  --> ⊢ (∑ i_1 ∈ Finset.range (lo_pn t), avg K 0 fun x => lo_pc q k * lo_pc t i_1 * mono … (fun y => lo_pe q k ↑y + lo_pe t i_1 ↑y) x) = …
  refine Finset.sum_congr rfl fun l _ => ?_
  --> l : ℕ;  x✝ : l ∈ Finset.range (lo_pn t)
  --> ⊢ (avg K 0 fun x => lo_pc q k * lo_pc t l * mono … (fun y => lo_pe q k ↑y + lo_pe t l ↑y) x) = lo_pc q k * lo_pc t l * ∏ x ∈ Finset.range 3, lo_mom ((Q + a) / d) (a / d) ((P + a) / d) (lo_pe p i x + lo_pe r j x) (lo_pe q k x + lo_pe t l x)
  rw [avg_const_mul, av]
  --> ⊢ lo_pc q k * lo_pc t l * ∏ k_1, mom (K 0 0) (K 1 0) (K 1 1) (lo_pe p i ↑k_1 + lo_pe r j ↑k_1) (lo_pe q k ↑k_1 + lo_pe t l ↑k_1) = …
  congr 1
  --> ⊢ ∏ k_1, mom (K 0 0) (K 1 0) (K 1 1) (lo_pe p i ↑k_1 + lo_pe r j ↑k_1) (lo_pe q k ↑k_1 + lo_pe t l ↑k_1) = ∏ x ∈ Finset.range 3, lo_mom ((Q + a) / d) (a / d) ((P + a) / d) (lo_pe p i x + lo_pe r j x) (lo_pe q k x + lo_pe t l x)
  simp only [Fin.prod_univ_three, Finset.prod_range_succ, Finset.prod_range_zero, one_mul, mom_eq]
  simp [K]

end Low
end
end

-- Module LowDual
def LowDual.Facts : Prop :=
  (Numerics.psd (((Numerics.«lo_D») * (Numerics.«lo_D»)) + (1 : ℕ)) fun «i» «j» : ℕ => (Numerics.«lo_Z» «i» «j»)) ∧
  (Numerics.psd ((Numerics.«lo_D») * (Numerics.«lo_D»)) fun «i» «j» : ℕ => (Numerics.«lo_Y» «i» «j»)) ∧
  (Numerics.psd (Numerics.«lo_D») fun «i» «j» : ℕ => (Numerics.«lo_V» «i» «j»)) ∧
  (Numerics.psd (Numerics.«lo_D») fun «i» «j» : ℕ => ((Numerics.«lo_Tm» «i» «j») - (Numerics.«lo_H» «i» «j»))) ∧
  True
section
open QM Numerics
noncomputable section
namespace Low
open Finset (range)

section
variable {count : ℕ → ℕ} (m : SpinOrbitals (fun p => p % 2) count)

def D1 (p q : ℕ) : ℝ := ∑ s ∈ range 2, m.γ (2 * p + s) (2 * q + s)
def D2 (p q r t : ℕ) : ℝ := ∑ s ∈ range 2, ∑ u ∈ range 2, m.Γ (2 * p + s) (2 * q + u) (2 * r + s) (2 * t + u)

def kr (p q : ℕ) : ℝ := if p = q then 1 else 0

theorem δe (p q s u : ℕ) (hs : s < 2) (hu : u < 2) : SpinOrbitals.δ (2 * p + s) (2 * q + u) = if s = u then kr p q else 0 := by
  unfold SpinOrbitals.δ kr
  by_cases h : s = u
  · subst h; simp
  · rw [if_neg h, if_neg (by omega)]

/-- An electron moves, keeping its spin. -/
def vS (q p : ℕ) : Fock := m.c (2 * q) (m.a (2 * p) m.Ψ) + m.c (2 * q + 1) (m.a (2 * p + 1) m.Ψ)
def v1 (q p : ℕ) : Fock := m.c (2 * q) (m.a (2 * p) m.Ψ) - m.c (2 * q + 1) (m.a (2 * p + 1) m.Ψ)
def v2 (q p : ℕ) : Fock := m.c (2 * q + 1) (m.a (2 * p) m.Ψ)
def v3 (q p : ℕ) : Fock := m.c (2 * q) (m.a (2 * p + 1) m.Ψ)

theorem g00 (p q r s : ℕ) : SpinOrbitals.δ (2 * p) (2 * q) = kr p q ∧ SpinOrbitals.δ (2 * p + 1) (2 * q + 1) = kr p q ∧
    SpinOrbitals.δ (2 * p) (2 * q + 1) = 0 ∧ SpinOrbitals.δ (2 * p + 1) (2 * q) = 0 := by
  have a := δe p q 0 0 (by norm_num) (by norm_num)
  --> a : SpinOrbitals.δ (2 * p + 0) (2 * q + 0) = if 0 = 0 then kr p q else 0
  have b := δe p q 1 1 (by norm_num) (by norm_num)
  --> b : SpinOrbitals.δ (2 * p + 1) (2 * q + 1) = if 1 = 1 then kr p q else 0
  have c := δe p q 0 1 (by norm_num) (by norm_num)
  --> c : SpinOrbitals.δ (2 * p + 0) (2 * q + 1) = if 0 = 1 then kr p q else 0
  have d := δe p q 1 0 (by norm_num) (by norm_num)
  --> d : SpinOrbitals.δ (2 * p + 1) (2 * q + 0) = if 1 = 0 then kr p q else 0
  simp at a b c d
  --> a : SpinOrbitals.δ (2 * p) (2 * q) = kr p q;  b : SpinOrbitals.δ (2 * p + 1) (2 * q + 1) = kr p q
  --> c : SpinOrbitals.δ (2 * p) (2 * q + 1) = 0;  d : SpinOrbitals.δ (2 * p + 1) (2 * q) = 0
  exact ⟨a, b, c, d⟩

theorem inner_vS (q p s r : ℕ) : inner ℝ (vS m q p) (vS m s r) = kr q s * D1 m p r + D2 m p s q r := by
  obtain ⟨e1, e2, e3, e4⟩ := g00 q s 0 0
  --> e1 : SpinOrbitals.δ (2 * q) (2 * s) = kr q s;  e2 : SpinOrbitals.δ (2 * q + 1) (2 * s + 1) = kr q s
  --> e3 : SpinOrbitals.δ (2 * q) (2 * s + 1) = 0;  e4 : SpinOrbitals.δ (2 * q + 1) (2 * s) = 0
  simp only [vS, inner_add_left, inner_add_right, m.G, e1, e2, e3, e4, D1, D2, Finset.sum_range_succ, Finset.sum_range_zero, zero_add, add_zero,
    m.Γ_swap_right _ _ (2 * q), m.Γ_swap_right _ _ (2 * q + 1)]
  ring

theorem inner_vT (q p s r : ℕ) : inner ℝ (v1 m q p) (v1 m s r) / 2 + inner ℝ (v2 m q p) (v2 m s r) + inner ℝ (v3 m q p) (v3 m s r) =
    3 / 2 * (kr q s * D1 m p r) - D2 m p s r q - D2 m p s q r / 2 := by
  obtain ⟨e1, e2, e3, e4⟩ := g00 q s 0 0
  --> e1 : SpinOrbitals.δ (2 * q) (2 * s) = kr q s;  e2 : SpinOrbitals.δ (2 * q + 1) (2 * s + 1) = kr q s
  --> e3 : SpinOrbitals.δ (2 * q) (2 * s + 1) = 0;  e4 : SpinOrbitals.δ (2 * q + 1) (2 * s) = 0
  simp only [v1, v2, v3, inner_sub_left, inner_sub_right, m.G, e1, e2, e3, e4, D1, D2, Finset.sum_range_succ, Finset.sum_range_zero, zero_add, add_zero,
    m.Γ_swap_right _ _ (2 * q), m.Γ_swap_right _ _ (2 * q + 1)]
  rw [m.Γ_swap_right (2 * p) (2 * s) (2 * r) (2 * q), m.Γ_swap_right (2 * p + 1) (2 * s + 1) (2 * r + 1) (2 * q + 1),
    m.Γ_swap_right (2 * p) (2 * s + 1) (2 * r) (2 * q + 1), m.Γ_swap_right (2 * p + 1) (2 * s) (2 * r + 1) (2 * q)]
  ring

theorem inner_Ψ (s r : ℕ) : inner ℝ m.Ψ (vS m s r) = D1 m s r := by
  simp only [vS, inner_add_right, m.adjoint', D1, SpinOrbitals.γ, Finset.sum_range_succ, Finset.sum_range_zero, zero_add, add_zero]

theorem inner_Ψ' (s r : ℕ) : inner ℝ (vS m s r) m.Ψ = D1 m s r := by rw [real_inner_comm, inner_Ψ]

theorem split {D : ℕ} (F : ℕ → ℕ → ℕ → ℕ → ℝ) : ∑ i ∈ range (D * D), ∑ j ∈ range (D * D), F (i / D) (i % D) (j / D) (j % D) =
    ∑ q ∈ range D, ∑ p ∈ range D, ∑ s ∈ range D, ∑ r ∈ range D, F q p s r := by
  rw [← sum_range_div_mod D D fun q p => ∑ s ∈ range D, ∑ r ∈ range D, F q p s r]
  exact Finset.sum_congr rfl fun i _ => sum_range_div_mod D D fun s r => F (i / D) (i % D) s r

theorem dm (D i : ℕ) : i / D * D + i % D = i := by rw [mul_comm]; /-> ⊢ D * (i / D) + i % D = i -/ exact Nat.div_add_mod i D

theorem perm4 {D : ℕ} (F : ℕ → ℕ → ℕ → ℕ → ℝ) : ∑ q ∈ range D, ∑ p ∈ range D, ∑ s ∈ range D, ∑ r ∈ range D, F p s q r =
    ∑ a ∈ range D, ∑ b ∈ range D, ∑ c ∈ range D, ∑ d ∈ range D, F a b c d := by
  rw [Finset.sum_comm]
  --> ⊢ ∑ y ∈ range D, ∑ x ∈ range D, ∑ s ∈ range D, ∑ r ∈ range D, F y s x r = …
  refine Finset.sum_congr rfl fun a _ => ?_
  --> a : ℕ;  x✝ : a ∈ range D  ⊢ ∑ x ∈ range D, ∑ s ∈ range D, ∑ r ∈ range D, F a s x r = …
  rw [Finset.sum_comm]

theorem D2_swap (a b c d : ℕ) : D2 m b a d c = D2 m a b c d := by
  unfold D2
  rw [Finset.sum_comm]
  refine Finset.sum_congr rfl fun s _ => Finset.sum_congr rfl fun u _ => ?_
  rw [m.Γ_swap_left, m.Γ_swap_right, neg_neg]

theorem R_sum (D : ℕ) : ∑ a ∈ range D, ∑ b ∈ range D, ∑ c ∈ range D, ∑ d ∈ range D, lo_R a b c d * D2 m a b c d =
    ∑ a ∈ range D, ∑ b ∈ range D, ∑ c ∈ range D, ∑ d ∈ range D, lo_R0 a b c d * D2 m a b c d := by
  have e : ∑ a ∈ range D, ∑ b ∈ range D, ∑ c ∈ range D, ∑ d ∈ range D, lo_R0 b a d c * D2 m a b c d =
      ∑ a ∈ range D, ∑ b ∈ range D, ∑ c ∈ range D, ∑ d ∈ range D, lo_R0 a b c d * D2 m a b c d := by
    rw [Finset.sum_comm]
    --> ⊢ ∑ y ∈ range D, ∑ x ∈ range D, ∑ c ∈ range D, ∑ d ∈ range D, lo_R0 y x d c * D2 m x y c d = …
    refine Finset.sum_congr rfl fun a _ => Finset.sum_congr rfl fun b _ => ?_
    --> a : ℕ;  x✝¹ : a ∈ range D;  b : ℕ;  x✝ : b ∈ range D
    --> ⊢ ∑ c ∈ range D, ∑ d ∈ range D, lo_R0 a b d c * D2 m b a c d = …
    rw [Finset.sum_comm]
    --> ⊢ ∑ y ∈ range D, ∑ x ∈ range D, lo_R0 a b y x * D2 m b a x y = …
    refine Finset.sum_congr rfl fun c _ => Finset.sum_congr rfl fun d _ => ?_
    --> c : ℕ;  x✝¹ : c ∈ range D;  d : ℕ;  x✝ : d ∈ range D
    --> ⊢ lo_R0 a b c d * D2 m b a d c = lo_R0 a b c d * D2 m a b c d
    rw [D2_swap]
  have f : ∑ a ∈ range D, ∑ b ∈ range D, ∑ c ∈ range D, ∑ d ∈ range D, lo_R a b c d * D2 m a b c d =
      (∑ a ∈ range D, ∑ b ∈ range D, ∑ c ∈ range D, ∑ d ∈ range D, lo_R0 a b c d * D2 m a b c d + ∑ a ∈ range D, ∑ b ∈ range D, ∑ c ∈ range D, ∑ d ∈ range D, lo_R0 b a d c * D2 m a b c d) / 2 := by
    simp only [← Finset.sum_add_distrib, Finset.sum_div]
    --> ⊢ … = ∑ x ∈ range D, ∑ x_1 ∈ range D, ∑ x_2 ∈ range D, ∑ i ∈ range D, (lo_R0 x x_1 x_2 i * D2 m x x_1 x_2 i + lo_R0 x_1 x i x_2 * D2 m x x_1 x_2 i) / 2
    refine Finset.sum_congr rfl fun a _ => Finset.sum_congr rfl fun b _ => Finset.sum_congr rfl fun c _ => Finset.sum_congr rfl fun d _ => ?_
    --> a : ℕ;  x✝³ : a ∈ range D;  b : ℕ;  x✝² : b ∈ range D;  c : ℕ;  x✝¹ : c ∈ range D;  d : ℕ
    --> x✝ : d ∈ range D
    --> ⊢ lo_R a b c d * D2 m a b c d = (lo_R0 a b c d * D2 m a b c d + lo_R0 b a d c * D2 m a b c d) / 2
    rw [lo_R]; /-> ⊢ (lo_R0 a b c d + lo_R0 b a d c) / 2 * D2 m a b c d = … -/ ring
  rw [f, e]; /-> ⊢ (… + ∑ a ∈ range D, ∑ b ∈ range D, ∑ c ∈ range D, ∑ d ∈ range D, lo_R0 a b c d * D2 m a b c d) / 2 = ∑ a ∈ range D, ∑ b ∈ range D, ∑ c ∈ range D, ∑ d ∈ range D, lo_R0 a b c d * D2 m a b c d -/ ring

theorem dual (h : LowDual.Facts) : lo_low ≤
    ∑ p ∈ range lo_D, ∑ q ∈ range lo_D, lo_Tm p q * D1 m p q +
      ∑ a ∈ range lo_D, ∑ b ∈ range lo_D, ∑ c ∈ range lo_D, ∑ d ∈ range lo_D, lo_R a b c d * D2 m a b c d := by
  obtain ⟨hZ, hY, hV, hH, -⟩ := h
  --> hZ : psd (lo_D * lo_D + 1) fun i j => lo_Z i j;  hY : psd (lo_D * lo_D) fun i j => lo_Y i j
  --> hV : psd lo_D fun i j => lo_V i j;  hH : psd lo_D fun i j => lo_Tm i j - lo_H i j
  unfold lo_low
  --> ⊢ -lo_Z (lo_D * lo_D) (lo_D * lo_D) - 2 * ∑ p ∈ range lo_D, lo_V p p ≤ …
  rw [R_sum]
  --> ⊢ … ≤ … + ∑ a ∈ range lo_D, ∑ b ∈ range lo_D, ∑ c ∈ range lo_D, ∑ d ∈ range lo_D, lo_R0 a b c d * D2 m a b c d
  set D := lo_D
  -- holes and electrons that keep their spin
  --> ⊢ -lo_Z (D * D) (D * D) - 2 * ∑ p ∈ range D, lo_V p p ≤ ∑ p ∈ range D, ∑ q ∈ range D, lo_Tm p q * D1 m p q + ∑ a ∈ range D, ∑ b ∈ range D, ∑ c ∈ range D, ∑ d ∈ range D, lo_R0 a b c d * D2 m a b c d
  have S := Fock.sum_inner_nonneg hZ fun i => if i < D * D then vS m (i / D) (i % D) else m.Ψ
  --> S : 0 ≤ ∑ i ∈ range (D * D + 1), ∑ j ∈ range (D * D + 1), lo_Z i j * inner ℝ (if i < D * D then vS m (i / D) (i % D) else m.Ψ) (if j < D * D then vS m (j / D) (j % D) else m.Ψ)
  rw [Finset.sum_range_succ] at S
  --> S : 0 ≤ ∑ x ∈ range (D * D), ∑ j ∈ range (D * D + 1), lo_Z x j * inner ℝ (if x < D * D then vS m (x / D) (x % D) else m.Ψ) … + ∑ j ∈ range (D * D + 1), lo_Z (D * D) j * inner ℝ (if D * D < D * D then vS m (D * D / D) (D * D % D) else m.Ψ) (if j < D * D then vS m (j / D) (j % D) else m.Ψ)
  simp only [Finset.sum_range_succ _ (D * D), lt_irrefl, if_false, m.normal, Finset.sum_add_distrib] at S
  --> S : 0 ≤ ∑ x ∈ range (D * D), ∑ j ∈ range (D * D), … + ∑ x ∈ range (D * D), lo_Z x (D * D) * inner ℝ (if x < D * D then vS m (x / D) (x % D) else m.Ψ) m.Ψ + (∑ x ∈ range (D * D), lo_Z (D * D) x * inner ℝ m.Ψ (if x < D * D then vS m (x / D) (x % D) else m.Ψ) + lo_Z (D * D) (D * D) * 1)
  have S1 : ∑ i ∈ range (D * D), ∑ j ∈ range (D * D), lo_Z i j * inner ℝ (if i < D * D then vS m (i / D) (i % D) else m.Ψ) (if j < D * D then vS m (j / D) (j % D) else m.Ψ) =
      ∑ q ∈ range D, ∑ p ∈ range D, ∑ s ∈ range D, ∑ r ∈ range D, lo_Z (q * D + p) (s * D + r) * (kr q s * D1 m p r + D2 m p s q r) := by
    rw [← split]
    --> ⊢ … = ∑ i ∈ range (D * D), ∑ j ∈ range (D * D), lo_Z (i / D * D + i % D) (j / D * D + j % D) * (kr (i / D) (j / D) * D1 m (i % D) (j % D) + D2 m (i % D) (j / D) (i / D) (j % D))
    refine Finset.sum_congr rfl fun i hi => Finset.sum_congr rfl fun j hj => ?_
    --> i : ℕ;  hi : i ∈ range (D * D);  j : ℕ;  hj : j ∈ range (D * D)
    --> ⊢ lo_Z i j * inner ℝ (if i < D * D then vS m (i / D) (i % D) else m.Ψ) (if j < D * D then vS m (j / D) (j % D) else m.Ψ) = lo_Z (i / D * D + i % D) (j / D * D + j % D) * (kr (i / D) (j / D) * D1 m (i % D) (j % D) + D2 m (i % D) (j / D) (i / D) (j % D))
    rw [if_pos (Finset.mem_range.1 hi), if_pos (Finset.mem_range.1 hj), inner_vS, dm, dm]
  have S2 : ∑ i ∈ range (D * D), lo_Z i (D * D) * inner ℝ (if i < D * D then vS m (i / D) (i % D) else m.Ψ) m.Ψ =
      ∑ p ∈ range D, ∑ r ∈ range D, lo_Z (p * D + r) (D * D) * D1 m p r := by
    rw [← sum_range_div_mod D D fun p r => lo_Z (p * D + r) (D * D) * D1 m p r]
    --> ⊢ … = ∑ p ∈ range (D * D), lo_Z (p / D * D + p % D) (D * D) * D1 m (p / D) (p % D)
    refine Finset.sum_congr rfl fun i hi => ?_
    --> i : ℕ;  hi : i ∈ range (D * D)  ⊢ … = lo_Z (i / D * D + i % D) (D * D) * D1 m (i / D) (i % D)
    rw [if_pos (Finset.mem_range.1 hi), inner_Ψ', dm]
  have S3 : ∑ i ∈ range (D * D), lo_Z (D * D) i * inner ℝ m.Ψ (if i < D * D then vS m (i / D) (i % D) else m.Ψ) =
      ∑ p ∈ range D, ∑ r ∈ range D, lo_Z (D * D) (p * D + r) * D1 m p r := by
    rw [← sum_range_div_mod D D fun p r => lo_Z (D * D) (p * D + r) * D1 m p r]
    --> ⊢ … = ∑ p ∈ range (D * D), lo_Z (D * D) (p / D * D + p % D) * D1 m (p / D) (p % D)
    refine Finset.sum_congr rfl fun i hi => ?_
    --> i : ℕ;  hi : i ∈ range (D * D)  ⊢ … = lo_Z (D * D) (i / D * D + i % D) * D1 m (i / D) (i % D)
    rw [if_pos (Finset.mem_range.1 hi), inner_Ψ, dm]
  rw [S1, S2, S3] at S
  -- those that flip it
  --> S : 0 ≤ ∑ q ∈ range D, ∑ p ∈ range D, ∑ s ∈ range D, ∑ r ∈ range D, lo_Z (q * D + p) (s * D + r) * (kr q s * D1 m p r + D2 m p s q r) + ∑ p ∈ range D, ∑ r ∈ range D, lo_Z (p * D + r) (D * D) * D1 m p r + (∑ p ∈ range D, ∑ r ∈ range D, lo_Z (D * D) (p * D + r) * D1 m p r + lo_Z (D * D) (D * D) * 1)
  have T1 := Fock.sum_inner_nonneg hY fun i => v1 m (i / D) (i % D)
  --> T1 : 0 ≤ ∑ i ∈ range (D * D), ∑ j ∈ range (D * D), lo_Y i j * inner ℝ (v1 m (i / D) (i % D)) (v1 m (j / D) (j % D))
  have T2 := Fock.sum_inner_nonneg hY fun i => v2 m (i / D) (i % D)
  --> T2 : 0 ≤ ∑ i ∈ range (D * D), ∑ j ∈ range (D * D), lo_Y i j * inner ℝ (v2 m (i / D) (i % D)) (v2 m (j / D) (j % D))
  have T3 := Fock.sum_inner_nonneg hY fun i => v3 m (i / D) (i % D)
  --> T3 : 0 ≤ ∑ i ∈ range (D * D), ∑ j ∈ range (D * D), lo_Y i j * inner ℝ (v3 m (i / D) (i % D)) (v3 m (j / D) (j % D))
  have T : 0 ≤ ∑ q ∈ range D, ∑ p ∈ range D, ∑ s ∈ range D, ∑ r ∈ range D, lo_Y (q * D + p) (s * D + r) * (3 / 2 * (kr q s * D1 m p r) - D2 m p s r q - D2 m p s q r / 2) := by
    have e : ∑ q ∈ range D, ∑ p ∈ range D, ∑ s ∈ range D, ∑ r ∈ range D, lo_Y (q * D + p) (s * D + r) * (3 / 2 * (kr q s * D1 m p r) - D2 m p s r q - D2 m p s q r / 2) =
        (∑ i ∈ range (D * D), ∑ j ∈ range (D * D), lo_Y i j * inner ℝ (v1 m (i / D) (i % D)) (v1 m (j / D) (j % D))) / 2 +
        ∑ i ∈ range (D * D), ∑ j ∈ range (D * D), lo_Y i j * inner ℝ (v2 m (i / D) (i % D)) (v2 m (j / D) (j % D)) +
        ∑ i ∈ range (D * D), ∑ j ∈ range (D * D), lo_Y i j * inner ℝ (v3 m (i / D) (i % D)) (v3 m (j / D) (j % D)) := by
      rw [← split]
      --> ⊢ ∑ i ∈ range (D * D), ∑ j ∈ range (D * D), lo_Y (i / D * D + i % D) (j / D * D + j % D) * (3 / 2 * (kr (i / D) (j / D) * D1 m (i % D) (j % D)) - D2 m (i % D) (j / D) (j % D) (i / D) - D2 m (i % D) (j / D) (i / D) (j % D) / 2) = …
      simp only [Finset.sum_div, ← Finset.sum_add_distrib]
      --> ⊢ … = ∑ x ∈ range (D * D), ∑ x_1 ∈ range (D * D), (lo_Y x x_1 * inner ℝ (v1 m (x / D) (x % D)) (v1 m (x_1 / D) (x_1 % D)) / 2 + lo_Y x x_1 * inner ℝ (v2 m (x / D) (x % D)) (v2 m (x_1 / D) (x_1 % D)) + lo_Y x x_1 * inner ℝ (v3 m (x / D) (x % D)) (v3 m (x_1 / D) (x_1 % D)))
      refine Finset.sum_congr rfl fun i hi => Finset.sum_congr rfl fun j hj => ?_
      --> i : ℕ;  hi : i ∈ range (D * D);  j : ℕ;  hj : j ∈ range (D * D)
      --> ⊢ … = lo_Y i j * inner ℝ (v1 m (i / D) (i % D)) (v1 m (j / D) (j % D)) / 2 + lo_Y i j * inner ℝ (v2 m (i / D) (i % D)) (v2 m (j / D) (j % D)) + lo_Y i j * inner ℝ (v3 m (i / D) (i % D)) (v3 m (j / D) (j % D))
      rw [← inner_vT, dm, dm]; /-> ⊢ lo_Y i j * (… / 2 + … + …) = lo_Y i j * inner ℝ (v1 m (i / D) (i % D)) (v1 m (j / D) (j % D)) / 2 + lo_Y i j * inner ℝ (v2 m (i / D) (i % D)) (v2 m (j / D) (j % D)) + lo_Y i j * inner ℝ (v3 m (i / D) (i % D)) (v3 m (j / D) (j % D)) -/ ring
    rw [e]; /-> ⊢ 0 ≤ (∑ i ∈ range (D * D), ∑ j ∈ range (D * D), lo_Y i j * inner ℝ (v1 m (i / D) (i % D)) (v1 m (j / D) (j % D))) / 2 + ∑ i ∈ range (D * D), ∑ j ∈ range (D * D), lo_Y i j * inner ℝ (v2 m (i / D) (i % D)) (v2 m (j / D) (j % D)) + ∑ i ∈ range (D * D), ∑ j ∈ range (D * D), lo_Y i j * inner ℝ (v3 m (i / D) (i % D)) (v3 m (j / D) (j % D)) -/ linarith
  have H := Fock.sum_inner_nonneg (n := D) (M := fun i j => lo_Tm i j - lo_H i j) hH fun p => m.a (2 * p) m.Ψ
  --> H : 0 ≤ ∑ i ∈ range D, ∑ j ∈ range D, (lo_Tm i j - lo_H i j) * inner ℝ ((m.a (2 * i)) m.Ψ) ((m.a (2 * j)) m.Ψ)
  have H' := Fock.sum_inner_nonneg (n := D) (M := fun i j => lo_Tm i j - lo_H i j) hH fun p => m.a (2 * p + 1) m.Ψ
  --> H' : 0 ≤ ∑ i ∈ range D, ∑ j ∈ range D, (lo_Tm i j - lo_H i j) * inner ℝ ((m.a (2 * i + 1)) m.Ψ) ((m.a (2 * j + 1)) m.Ψ)
  have HD : 0 ≤ ∑ p ∈ range D, ∑ r ∈ range D, (lo_Tm p r - lo_H p r) * D1 m p r := by
    have e : ∑ p ∈ range D, ∑ r ∈ range D, (lo_Tm p r - lo_H p r) * D1 m p r = ∑ p ∈ range D, ∑ r ∈ range D, (lo_Tm p r - lo_H p r) * inner ℝ (m.a (2 * p) m.Ψ) (m.a (2 * r) m.Ψ) +
        ∑ p ∈ range D, ∑ r ∈ range D, (lo_Tm p r - lo_H p r) * inner ℝ (m.a (2 * p + 1) m.Ψ) (m.a (2 * r + 1) m.Ψ) := by
      simp only [← Finset.sum_add_distrib]
      --> ⊢ … = ∑ x ∈ range D, ∑ x_1 ∈ range D, ((lo_Tm x x_1 - lo_H x x_1) * inner ℝ ((m.a (2 * x)) m.Ψ) ((m.a (2 * x_1)) m.Ψ) + (lo_Tm x x_1 - lo_H x x_1) * inner ℝ ((m.a (2 * x + 1)) m.Ψ) ((m.a (2 * x_1 + 1)) m.Ψ))
      refine Finset.sum_congr rfl fun i hi => Finset.sum_congr rfl fun j hj => ?_
      --> i : ℕ;  hi : i ∈ range D;  j : ℕ;  hj : j ∈ range D
      --> ⊢ (lo_Tm i j - lo_H i j) * D1 m i j = (lo_Tm i j - lo_H i j) * inner ℝ ((m.a (2 * i)) m.Ψ) ((m.a (2 * j)) m.Ψ) + (lo_Tm i j - lo_H i j) * inner ℝ ((m.a (2 * i + 1)) m.Ψ) ((m.a (2 * j + 1)) m.Ψ)
      simp only [D1, SpinOrbitals.γ, Finset.sum_range_succ, Finset.sum_range_zero, zero_add, add_zero]; /-> ⊢ (lo_Tm i j - lo_H i j) * (… + …) = (lo_Tm i j - lo_H i j) * inner ℝ ((m.a (2 * i)) m.Ψ) ((m.a (2 * j)) m.Ψ) + (lo_Tm i j - lo_H i j) * inner ℝ ((m.a (2 * i + 1)) m.Ψ) ((m.a (2 * j + 1)) m.Ψ) -/ ring
    rw [e]; /-> ⊢ 0 ≤ ∑ p ∈ range D, ∑ r ∈ range D, (lo_Tm p r - lo_H p r) * inner ℝ ((m.a (2 * p)) m.Ψ) ((m.a (2 * r)) m.Ψ) + ∑ p ∈ range D, ∑ r ∈ range D, (lo_Tm p r - lo_H p r) * inner ℝ ((m.a (2 * p + 1)) m.Ψ) ((m.a (2 * r + 1)) m.Ψ) -/ exact add_nonneg H H'
  have V := Fock.sum_inner_nonneg hV fun p => m.c (2 * p) m.Ψ
  --> V : 0 ≤ ∑ i ∈ range D, ∑ j ∈ range D, lo_V i j * inner ℝ ((m.c (2 * i)) m.Ψ) ((m.c (2 * j)) m.Ψ)
  have V' := Fock.sum_inner_nonneg hV fun p => m.c (2 * p + 1) m.Ψ
  --> V' : 0 ≤ ∑ i ∈ range D, ∑ j ∈ range D, lo_V i j * inner ℝ ((m.c (2 * i + 1)) m.Ψ) ((m.c (2 * j + 1)) m.Ψ)
  have VD : 0 ≤ 2 * ∑ p ∈ range D, lo_V p p - ∑ p ∈ range D, ∑ r ∈ range D, lo_V p r * D1 m p r := by
    have e : 2 * ∑ p ∈ range D, lo_V p p - ∑ p ∈ range D, ∑ r ∈ range D, lo_V p r * D1 m p r = ∑ p ∈ range D, ∑ r ∈ range D, lo_V p r * inner ℝ (m.c (2 * p) m.Ψ) (m.c (2 * r) m.Ψ) +
        ∑ p ∈ range D, ∑ r ∈ range D, lo_V p r * inner ℝ (m.c (2 * p + 1) m.Ψ) (m.c (2 * r + 1) m.Ψ) := by
      rw [Finset.mul_sum, ← Finset.sum_sub_distrib, ← Finset.sum_add_distrib]
      --> ⊢ ∑ x ∈ range D, (2 * lo_V x x - ∑ r ∈ range D, lo_V x r * D1 m x r) = ∑ x ∈ range D, (∑ r ∈ range D, lo_V x r * inner ℝ ((m.c (2 * x)) m.Ψ) ((m.c (2 * r)) m.Ψ) + ∑ r ∈ range D, lo_V x r * inner ℝ ((m.c (2 * x + 1)) m.Ψ) ((m.c (2 * r + 1)) m.Ψ))
      refine Finset.sum_congr rfl fun i hi => ?_
      --> i : ℕ;  hi : i ∈ range D
      --> ⊢ 2 * lo_V i i - ∑ r ∈ range D, lo_V i r * D1 m i r = ∑ r ∈ range D, lo_V i r * inner ℝ ((m.c (2 * i)) m.Ψ) ((m.c (2 * r)) m.Ψ) + ∑ r ∈ range D, lo_V i r * inner ℝ ((m.c (2 * i + 1)) m.Ψ) ((m.c (2 * r + 1)) m.Ψ)
      have d : 2 * lo_V i i = ∑ j ∈ range D, lo_V i j * (2 * kr i j) := by
        rw [Finset.sum_eq_single_of_mem i hi fun j _ hj => by simp [kr, Ne.symm hj]]
        --> ⊢ 2 * lo_V i i = lo_V i i * (2 * kr i i)
        simp [kr]; /-> ⊢ 2 * lo_V i i = lo_V i i * 2 -/ ring
      rw [d, ← Finset.sum_sub_distrib, ← Finset.sum_add_distrib]
      --> ⊢ ∑ x ∈ range D, (lo_V i x * (2 * kr i x) - lo_V i x * D1 m i x) = ∑ x ∈ range D, (lo_V i x * inner ℝ ((m.c (2 * i)) m.Ψ) ((m.c (2 * x)) m.Ψ) + lo_V i x * inner ℝ ((m.c (2 * i + 1)) m.Ψ) ((m.c (2 * x + 1)) m.Ψ))
      refine Finset.sum_congr rfl fun j _ => ?_
      --> j : ℕ;  x✝ : j ∈ range D
      --> ⊢ lo_V i j * (2 * kr i j) - lo_V i j * D1 m i j = lo_V i j * inner ℝ ((m.c (2 * i)) m.Ψ) ((m.c (2 * j)) m.Ψ) + lo_V i j * inner ℝ ((m.c (2 * i + 1)) m.Ψ) ((m.c (2 * j + 1)) m.Ψ)
      obtain ⟨e1, e2, -, -⟩ := g00 i j 0 0
      --> e1 : SpinOrbitals.δ (2 * i) (2 * j) = kr i j;  e2 : SpinOrbitals.δ (2 * i + 1) (2 * j + 1) = kr i j
      rw [m.inner_c, m.inner_c, e1, e2, m.normal]
      --> ⊢ … = lo_V i j * (kr i j * 1 - inner ℝ ((m.a (2 * j)) m.Ψ) ((m.a (2 * i)) m.Ψ)) + lo_V i j * (kr i j * 1 - inner ℝ ((m.a (2 * j + 1)) m.Ψ) ((m.a (2 * i + 1)) m.Ψ))
      simp only [D1, Finset.sum_range_succ, Finset.sum_range_zero, zero_add, add_zero]
      --> ⊢ lo_V i j * (2 * kr i j) - lo_V i j * (m.γ (2 * i) (2 * j) + m.γ (2 * i + 1) (2 * j + 1)) = …
      rw [show inner ℝ (m.a (2 * j) m.Ψ) (m.a (2 * i) m.Ψ) = m.γ (2 * i) (2 * j) from real_inner_comm _ _,
        show inner ℝ (m.a (2 * j + 1) m.Ψ) (m.a (2 * i + 1) m.Ψ) = m.γ (2 * i + 1) (2 * j + 1) from real_inner_comm _ _]
      --> ⊢ … = lo_V i j * (kr i j * 1 - m.γ (2 * i) (2 * j)) + lo_V i j * (kr i j * 1 - m.γ (2 * i + 1) (2 * j + 1))
      ring
    rw [e]; /-> ⊢ 0 ≤ ∑ p ∈ range D, ∑ r ∈ range D, lo_V p r * inner ℝ ((m.c (2 * p)) m.Ψ) ((m.c (2 * r)) m.Ψ) + ∑ p ∈ range D, ∑ r ∈ range D, lo_V p r * inner ℝ ((m.c (2 * p + 1)) m.Ψ) ((m.c (2 * r + 1)) m.Ψ) -/ exact add_nonneg V V'
  -- collect the coefficients
  have k1 : ∀ F : ℕ → ℕ → ℕ → ℕ → ℝ, ∑ q ∈ range D, ∑ p ∈ range D, ∑ s ∈ range D, ∑ r ∈ range D, F q p s r * (kr q s * D1 m p r) =
      ∑ p ∈ range D, ∑ r ∈ range D, (∑ q ∈ range D, F q p q r) * D1 m p r := by
    intro F
    --> F : ℕ → ℕ → ℕ → ℕ → ℝ
    simp only [Finset.sum_mul]
    --> ⊢ … = ∑ x ∈ range D, ∑ x_1 ∈ range D, ∑ i ∈ range D, F i x i x_1 * D1 m x x_1
    rw [Finset.sum_comm]
    --> ⊢ ∑ y ∈ range D, ∑ x ∈ range D, ∑ s ∈ range D, ∑ r ∈ range D, F x y s r * (kr x s * D1 m y r) = …
    refine Finset.sum_congr rfl fun p _ => ?_
    --> p : ℕ;  x✝ : p ∈ range D
    --> ⊢ ∑ x ∈ range D, ∑ s ∈ range D, ∑ r ∈ range D, F x p s r * (kr x s * D1 m p r) = ∑ x ∈ range D, ∑ i ∈ range D, F i p i x * D1 m p x
    rw [Finset.sum_comm (s := range D) (t := range D) (f := fun r q => F q p q r * D1 m p r)]
    --> ⊢ … = ∑ y ∈ range D, ∑ x ∈ range D, F y p y x * D1 m p x
    refine Finset.sum_congr rfl fun q hq => ?_
    --> q : ℕ;  hq : q ∈ range D
    --> ⊢ ∑ s ∈ range D, ∑ r ∈ range D, F q p s r * (kr q s * D1 m p r) = ∑ x ∈ range D, F q p q x * D1 m p x
    rw [Finset.sum_eq_single_of_mem q hq fun s _ hs => Finset.sum_eq_zero fun r _ => by simp [kr, Ne.symm hs]]
    --> ⊢ ∑ x ∈ range D, F q p q x * (kr q q * D1 m p x) = ∑ x ∈ range D, F q p q x * D1 m p x
    simp [kr]
  have R1 : ∑ a ∈ range D, ∑ b ∈ range D, ∑ c ∈ range D, ∑ d ∈ range D, lo_R0 a b c d * D2 m a b c d =
      ∑ q ∈ range D, ∑ p ∈ range D, ∑ s ∈ range D, ∑ r ∈ range D, (lo_Z (q * D + p) (s * D + r) * D2 m p s q r - lo_Y (q * D + p) (s * D + r) * (D2 m p s q r / 2)) -
      ∑ q ∈ range D, ∑ p ∈ range D, ∑ s ∈ range D, ∑ r ∈ range D, lo_Y (q * D + p) (s * D + r) * D2 m p s r q := by
    have b : ∑ q ∈ range D, ∑ p ∈ range D, ∑ s ∈ range D, ∑ r ∈ range D, lo_Y (q * D + p) (s * D + r) * D2 m p s r q =
        ∑ a ∈ range D, ∑ b ∈ range D, ∑ c ∈ range D, ∑ d ∈ range D, lo_Y (d * D + a) (b * D + c) * D2 m a b c d := by
      rw [perm4 fun p s q r => lo_Y (q * D + p) (s * D + r) * D2 m p s r q]
      --> ⊢ ∑ a ∈ range D, ∑ b ∈ range D, ∑ c ∈ range D, ∑ d ∈ range D, lo_Y (c * D + a) (b * D + d) * D2 m a b d c = …
      refine Finset.sum_congr rfl fun a _ => Finset.sum_congr rfl fun b _ => Finset.sum_comm
    rw [b, perm4 fun p s q r => lo_Z (q * D + p) (s * D + r) * D2 m p s q r - lo_Y (q * D + p) (s * D + r) * (D2 m p s q r / 2)]
    --> ⊢ … = ∑ a ∈ range D, ∑ b ∈ range D, ∑ c ∈ range D, ∑ d ∈ range D, (lo_Z (c * D + a) (b * D + d) * D2 m a b c d - lo_Y (c * D + a) (b * D + d) * (D2 m a b c d / 2)) - ∑ a ∈ range D, ∑ b ∈ range D, ∑ c ∈ range D, ∑ d ∈ range D, lo_Y (d * D + a) (b * D + c) * D2 m a b c d
    simp only [← Finset.sum_sub_distrib]
    --> ⊢ … = ∑ x ∈ range D, ∑ x_1 ∈ range D, ∑ x_2 ∈ range D, ∑ x_3 ∈ range D, (lo_Z (x_2 * D + x) (x_1 * D + x_3) * D2 m x x_1 x_2 x_3 - lo_Y (x_2 * D + x) (x_1 * D + x_3) * (D2 m x x_1 x_2 x_3 / 2) - lo_Y (x_3 * D + x) (x_1 * D + x_2) * D2 m x x_1 x_2 x_3)
    refine Finset.sum_congr rfl fun a _ => Finset.sum_congr rfl fun b _ => Finset.sum_congr rfl fun c _ => Finset.sum_congr rfl fun d _ => ?_
    --> a : ℕ;  x✝³ : a ∈ range D;  b : ℕ;  x✝² : b ∈ range D;  c : ℕ;  x✝¹ : c ∈ range D;  d : ℕ
    --> x✝ : d ∈ range D
    --> ⊢ lo_R0 a b c d * D2 m a b c d = lo_Z (c * D + a) (b * D + d) * D2 m a b c d - lo_Y (c * D + a) (b * D + d) * (D2 m a b c d / 2) - lo_Y (d * D + a) (b * D + c) * D2 m a b c d
    simp only [lo_R0, lo_ix]; /-> ⊢ (lo_Z (c * lo_D + a) (b * lo_D + d) - lo_Y (c * lo_D + a) (b * lo_D + d) / 2 - lo_Y (d * lo_D + a) (b * lo_D + c)) * D2 m a b c d = … -/ ring
  have eH : ∑ p ∈ range D, ∑ r ∈ range D, lo_H p r * D1 m p r =
      ∑ p ∈ range D, ∑ r ∈ range D, (∑ q ∈ range D, lo_Z (q * D + p) (q * D + r)) * D1 m p r + 3 / 2 * ∑ p ∈ range D, ∑ r ∈ range D, (∑ q ∈ range D, lo_Y (q * D + p) (q * D + r)) * D1 m p r +
      ∑ p ∈ range D, ∑ r ∈ range D, lo_Z (D * D) (p * D + r) * D1 m p r + ∑ p ∈ range D, ∑ r ∈ range D, lo_Z (p * D + r) (D * D) * D1 m p r -
      ∑ p ∈ range D, ∑ r ∈ range D, lo_V p r * D1 m p r := by
    simp only [Finset.mul_sum, ← Finset.sum_add_distrib, ← Finset.sum_sub_distrib]
    --> ⊢ … = ∑ x ∈ range D, ∑ x_1 ∈ range D, ((∑ q ∈ range D, lo_Z (q * D + x) (q * D + x_1)) * D1 m x x_1 + 3 / 2 * ((∑ q ∈ range D, lo_Y (q * D + x) (q * D + x_1)) * D1 m x x_1) + lo_Z (D * D) (x * D + x_1) * D1 m x x_1 + lo_Z (x * D + x_1) (D * D) * D1 m x x_1 - lo_V x x_1 * D1 m x x_1)
    refine Finset.sum_congr rfl fun p _ => Finset.sum_congr rfl fun r _ => ?_
    --> p : ℕ;  x✝¹ : p ∈ range D;  r : ℕ;  x✝ : r ∈ range D
    --> ⊢ lo_H p r * D1 m p r = (∑ q ∈ range D, lo_Z (q * D + p) (q * D + r)) * D1 m p r + 3 / 2 * ((∑ q ∈ range D, lo_Y (q * D + p) (q * D + r)) * D1 m p r) + lo_Z (D * D) (p * D + r) * D1 m p r + lo_Z (p * D + r) (D * D) * D1 m p r - lo_V p r * D1 m p r
    simp only [lo_H, lo_ix, Finset.sum_add_distrib, ← Finset.mul_sum]
    --> ⊢ (∑ x ∈ range lo_D, lo_Z (x * lo_D + p) (x * lo_D + r) + 3 / 2 * ∑ i ∈ range lo_D, lo_Y (i * lo_D + p) (i * lo_D + r) + (lo_Z (lo_D * lo_D) (p * lo_D + r) + lo_Z (p * lo_D + r) (lo_D * lo_D) - lo_V p r)) * D1 m p r = …
    ring
  rw [← k1 fun q p s r => lo_Z (q * D + p) (s * D + r), ← k1 fun q p s r => lo_Y (q * D + p) (s * D + r)] at eH
  --> eH : … = ∑ q ∈ range D, ∑ p ∈ range D, ∑ s ∈ range D, ∑ r ∈ range D, lo_Z (q * D + p) (s * D + r) * (kr q s * D1 m p r) + 3 / 2 * ∑ q ∈ range D, ∑ p ∈ range D, ∑ s ∈ range D, ∑ r ∈ range D, lo_Y (q * D + p) (s * D + r) * (kr q s * D1 m p r) + … + … - …
  simp only [sub_mul, Finset.sum_sub_distrib] at HD
  --> HD : 0 ≤ ∑ x ∈ range D, ∑ x_1 ∈ range D, lo_Tm x x_1 * D1 m x x_1 - ∑ x ∈ range D, ∑ x_1 ∈ range D, lo_H x x_1 * D1 m x x_1
  simp only [mul_add, mul_sub, Finset.sum_add_distrib, Finset.sum_sub_distrib] at S T R1
  --> S : 0 ≤ ∑ x ∈ range D, ∑ x_1 ∈ range D, ∑ x_2 ∈ range D, ∑ x_3 ∈ range D, lo_Z (x * D + x_1) (x_2 * D + x_3) * (kr x x_2 * D1 m x_1 x_3) + ∑ x ∈ range D, ∑ x_1 ∈ range D, ∑ x_2 ∈ range D, ∑ x_3 ∈ range D, lo_Z (x * D + x_1) (x_2 * D + x_3) * D2 m x_1 x_2 x x_3 + … + …
  --> T : 0 ≤ ∑ x ∈ range D, ∑ x_1 ∈ range D, ∑ x_2 ∈ range D, ∑ x_3 ∈ range D, lo_Y (x * D + x_1) (x_2 * D + x_3) * (3 / 2 * (kr x x_2 * D1 m x_1 x_3)) - ∑ x ∈ range D, ∑ x_1 ∈ range D, ∑ x_2 ∈ range D, ∑ x_3 ∈ range D, lo_Y (x * D + x_1) (x_2 * D + x_3) * D2 m x_1 x_2 x_3 x - ∑ x ∈ range D, ∑ x_1 ∈ range D, ∑ x_2 ∈ range D, ∑ x_3 ∈ range D, lo_Y (x * D + x_1) (x_2 * D + x_3) * (D2 m x_1 x_2 x x_3 / 2)
  --> R1 : … = ∑ x ∈ range D, ∑ x_1 ∈ range D, ∑ x_2 ∈ range D, ∑ x_3 ∈ range D, lo_Z (x * D + x_1) (x_2 * D + x_3) * D2 m x_1 x_2 x x_3 - ∑ x ∈ range D, ∑ x_1 ∈ range D, ∑ x_2 ∈ range D, ∑ x_3 ∈ range D, lo_Y (x * D + x_1) (x_2 * D + x_3) * (D2 m x_1 x_2 x x_3 / 2) - …
  have t : ∑ q ∈ range D, ∑ p ∈ range D, ∑ s ∈ range D, ∑ r ∈ range D, lo_Y (q * D + p) (s * D + r) * (3 / 2 * (kr q s * D1 m p r)) =
      3 / 2 * ∑ q ∈ range D, ∑ p ∈ range D, ∑ s ∈ range D, ∑ r ∈ range D, lo_Y (q * D + p) (s * D + r) * (kr q s * D1 m p r) := by
    simp only [Finset.mul_sum]
    --> ⊢ … = ∑ x ∈ range D, ∑ x_1 ∈ range D, ∑ x_2 ∈ range D, ∑ i ∈ range D, 3 / 2 * (lo_Y (x * D + x_1) (x_2 * D + i) * (kr x x_2 * D1 m x_1 i))
    refine Finset.sum_congr rfl fun a _ => Finset.sum_congr rfl fun b _ => Finset.sum_congr rfl fun c _ => Finset.sum_congr rfl fun d _ => by ring
  rw [t] at T
  --> T : 0 ≤ 3 / 2 * ∑ q ∈ range D, ∑ p ∈ range D, ∑ s ∈ range D, ∑ r ∈ range D, lo_Y (q * D + p) (s * D + r) * (kr q s * D1 m p r) - … - …
  rw [eH] at HD
  linarith

end
end Low
end
end

-- Module LowPair
def LowPair.Facts : Prop :=
  (Numerics.psd ((Numerics.«lo_D») * (Numerics.«lo_D»)) fun «i» «j» : ℕ => ((Numerics.«lo_A» «i» «j») - (if («i» = «j») then (0.001 : ℝ) else (0 : ℝ)))) ∧
  (Numerics.psd ((Numerics.«lo_D») * (Numerics.«lo_D»)) fun «i» «j» : ℕ => ((Numerics.«lo_A» «i» «j») - … (the rest restates the numerics in Lean)
section
open MeasureTheory Set Real QM Numerics
noncomputable section
namespace Low
open Finset (range)

/-- The weight. -/
def Uw (r : ℝ) : ℝ := ∑ u ∈ range lo_U, lo_uc u * exp (-lo_ua u * r ^ 2)

theorem ua_nonneg (u : ℕ) : 0 ≤ lo_ua u := le_max_left _ _

theorem Uw_tempered : Tempered fun x : Config 2 => Uw ‖x 0 - x 1‖ :=
  Tempered.sum _ fun u _ => by have := ua_nonneg u; /-> this : 0 ≤ lo_ua u  ⊢ Tempered fun x => lo_uc u * rexp (-lo_ua u * ‖x 0 - x 1‖ ^ 2) -/ fun_prop

def I4 (f g f' g' : Space → ℝ) : ℝ := ∫ x : Config 2, (f (x 0) * g (x 1)) * (f' (x 0) * g' (x 1)) * Uw ‖x 0 - x 1‖

theorem int4 {f g f' g' : Space → ℝ} (hf : Trial f) (hg : Trial g) (hf' : Trial f') (hg' : Trial g') :
    Integrable fun x : Config 2 => (f (x 0) * g (x 1)) * (f' (x 0) * g' (x 1)) * Uw ‖x 0 - x 1‖ := by
  have a : Trial fun x : Config 2 => f (x 0) * g (x 1) := by fun_prop
  have b : Tempered fun x : Config 2 => f' (x 0) * g' (x 1) := (show Trial fun x : Config 2 => f' (x 0) * g' (x 1) by fun_prop).tempered
  exact ((a.mul_tempered b).mul_tempered Uw_tempered).rapid.integrable

theorem I4_swap (f g f' g' : Space → ℝ) : I4 f g f' g' = I4 f' g' f g := by
  unfold I4; congr 1; funext x; /-> x : Config 2  ⊢ f (x 0) * g (x 1) * (f' (x 0) * g' (x 1)) * Uw ‖x 0 - x 1‖ = f' (x 0) * g' (x 1) * (f (x 0) * g (x 1)) * Uw ‖x 0 - x 1‖ -/ ring

theorem I4_sum {n : ℕ} (c : ℕ → ℝ) {b : ℕ → Space → ℝ} {g f' g' : Space → ℝ} (hb : ∀ j < n, Trial (b j)) (hg : Trial g) (hf' : Trial f') (hg' : Trial g') :
    I4 (fun x => ∑ j ∈ range n, c j * b j x) g f' g' = ∑ j ∈ range n, c j * I4 (b j) g f' g' := by
  unfold I4
  --> ⊢ ∫ (x : Config 2), … (x 0) * g (x 1) * (f' (x 0) * g' (x 1)) * Uw ‖x 0 - x 1‖ = ∑ j ∈ Finset.range n, c j * ∫ (x : Config 2), b j (x 0) * g (x 1) * (f' (x 0) * g' (x 1)) * Uw ‖x 0 - x 1‖
  simp only [← integral_const_mul]
  --> ⊢ ∫ (x : Config 2), (∑ j ∈ Finset.range n, c j * b j (x 0)) * g (x 1) * (f' (x 0) * g' (x 1)) * Uw ‖x 0 - x 1‖ = ∑ x ∈ Finset.range n, ∫ (a : Config 2), c x * (b x (a 0) * g (a 1) * (f' (a 0) * g' (a 1)) * Uw ‖a 0 - a 1‖)
  rw [← integral_finsetSum _ fun j hj => (int4 (hb j (Finset.mem_range.1 hj)) hg hf' hg').const_mul _]
  --> ⊢ … = ∫ (a : Config 2), ∑ i ∈ Finset.range n, c i * (b i (a 0) * g (a 1) * (f' (a 0) * g' (a 1)) * Uw ‖a 0 - a 1‖)
  congr 1; funext x
  --> x : Config 2
  --> ⊢ … = ∑ i ∈ Finset.range n, c i * (b i (x 0) * g (x 1) * (f' (x 0) * g' (x 1)) * Uw ‖x 0 - x 1‖)
  simp only [Finset.sum_mul]
  --> ⊢ ∑ i ∈ Finset.range n, c i * b i (x 0) * g (x 1) * (f' (x 0) * g' (x 1)) * Uw ‖x 0 - x 1‖ = …
  refine Finset.sum_congr rfl fun _ _ => by ring

theorem I4_sum' {n : ℕ} (c : ℕ → ℝ) {b : ℕ → Space → ℝ} {g f' g' : Space → ℝ} (hb : ∀ j < n, Trial (b j)) (hg : Trial g) (hf' : Trial f') (hg' : Trial g') :
    I4 g (fun x => ∑ j ∈ range n, c j * b j x) f' g' = ∑ j ∈ range n, c j * I4 g (b j) f' g' := by
  unfold I4
  --> ⊢ ∫ (x : Config 2), g (x 0) * … (x 1) * (f' (x 0) * g' (x 1)) * Uw ‖x 0 - x 1‖ = ∑ j ∈ Finset.range n, c j * ∫ (x : Config 2), g (x 0) * b j (x 1) * (f' (x 0) * g' (x 1)) * Uw ‖x 0 - x 1‖
  simp only [← integral_const_mul]
  --> ⊢ ∫ (x : Config 2), (g (x 0) * ∑ j ∈ Finset.range n, c j * b j (x 1)) * (f' (x 0) * g' (x 1)) * Uw ‖x 0 - x 1‖ = ∑ x ∈ Finset.range n, ∫ (a : Config 2), c x * (g (a 0) * b x (a 1) * (f' (a 0) * g' (a 1)) * Uw ‖a 0 - a 1‖)
  rw [← integral_finsetSum _ fun j hj => (int4 hg (hb j (Finset.mem_range.1 hj)) hf' hg').const_mul _]
  --> ⊢ … = ∫ (a : Config 2), ∑ i ∈ Finset.range n, c i * (g (a 0) * b i (a 1) * (f' (a 0) * g' (a 1)) * Uw ‖a 0 - a 1‖)
  congr 1; funext x
  --> x : Config 2
  --> ⊢ … = ∑ i ∈ Finset.range n, c i * (g (x 0) * b i (x 1) * (f' (x 0) * g' (x 1)) * Uw ‖x 0 - x 1‖)
  simp only [Finset.sum_mul, Finset.mul_sum]
  --> ⊢ ∑ i ∈ Finset.range n, g (x 0) * (c i * b i (x 1)) * (f' (x 0) * g' (x 1)) * Uw ‖x 0 - x 1‖ = …
  refine Finset.sum_congr rfl fun _ _ => by ring

/-- A mode, without its cutoff. -/
def Gm (p : ℕ) (x : Space) : ℝ := ∑ j ∈ range (lo_nj p), lo_cm p j * Bf (lo_mj p j) x

section
variable (h1 : LowOne.Facts) (hG : LowGau.Facts)
include h1 hG

theorem mj_lt {p : ℕ} (hp : p < lo_D) {j : ℕ} (hj : j < lo_nj p) : lo_mj p j < lo_D := by
  obtain ⟨-, -, -, -, -, -, -, -, -, -, -, w, -, -, -, pm, -⟩ := id h1
  --> w : ∀ l < 3, ∀ m < 2 * l + 1, ∀ i < lo_nl l, lo_md l m i < lo_D
  --> pm : ∀ p < lo_D, lo_pm p ≤ 2 * lo_pl p
  exact w _ (hG.2.1 p hp) _ (by have := pm p hp; omega) j hj

theorem Gm_trial {p : ℕ} (hp : p < lo_D) : Trial (Gm p) :=
  Trial.sum _ fun j hj => (Bf_trial hG (mj_lt h1 hG hp (Finset.mem_range.1 hj))).const_mul _

theorem A0_eq {p q r t : ℕ} (hp : p < lo_D) (hq : q < lo_D) (hr : r < lo_D) (ht : t < lo_D) :
    I4 (Bf p) (Bf q) (Bf r) (Bf t) = lo_A0 p q r t := by
  have T := fun p hp => Bf_trial hG (p := p) hp
  --> T : ∀ p < lo_D, Trial (Bf p)
  have i : ∀ u ∈ range lo_U, Integrable fun x : Config 2 => lo_uc u * ((Bf p (x 0) * Bf q (x 1)) * (Bf r (x 0) * Bf t (x 1)) * exp (-lo_ua u * ‖x 0 - x 1‖ ^ 2)) := by
    intro u _
    --> u : ℕ;  a✝ : u ∈ Finset.range lo_U
    have := ua_nonneg u
    --> this : 0 ≤ lo_ua u
    have a : Trial fun x : Config 2 => Bf p (x 0) * Bf q (x 1) := by have := T p hp; have := T q hq; /-> this✝ : Trial (Bf p);  this : Trial (Bf q) -/ fun_prop
    have b : Trial fun x : Config 2 => Bf r (x 0) * Bf t (x 1) := by have := T r hr; have := T t ht; /-> this✝ : Trial (Bf r);  this : Trial (Bf t) -/ fun_prop
    exact ((a.mul_tempered b.tempered).mul_tempered (by fun_prop)).rapid.integrable.const_mul _
  rw [I4, lo_A0]
  --> ⊢ ∫ (x : Config 2), Bf p (x 0) * Bf q (x 1) * (Bf r (x 0) * Bf t (x 1)) * Uw ‖x 0 - x 1‖ = ∑ u ∈ Finset.range lo_U, lo_uc u * lo_g1 p q r t (lo_ua u)
  rw [Finset.sum_congr rfl fun u _ => by rw [← integral_g1 hG h1 hp hq hr ht (ua_nonneg u), ← integral_const_mul], ← integral_finsetSum _ i]
  --> ⊢ … = ∫ (a : Config 2), ∑ i ∈ Finset.range lo_U, lo_uc i * (Bf p (a 0) * Bf q (a 1) * (Bf r (a 0) * Bf t (a 1)) * rexp (-lo_ua i * ‖a 0 - a 1‖ ^ 2)) ∂volume
  congr 1; funext x
  --> x : Config 2
  --> ⊢ … = ∑ i ∈ Finset.range lo_U, lo_uc i * (Bf p (x 0) * Bf q (x 1) * (Bf r (x 0) * Bf t (x 1)) * rexp (-lo_ua i * ‖x 0 - x 1‖ ^ 2))
  rw [Uw, Finset.mul_sum]
  --> ⊢ ∑ i ∈ Finset.range lo_U, … * (lo_uc i * rexp (-lo_ua i * ‖x 0 - x 1‖ ^ 2)) = …
  refine Finset.sum_congr rfl fun _ _ => by ring

theorem A4_eq {p q r t : ℕ} (hp : p < lo_D) (hq : q < lo_D) (hr : r < lo_D) (ht : t < lo_D) :
    I4 (Gm p) (Gm q) (Gm r) (Gm t) = lo_A4 p q r t := by
  have T := fun p hp => Bf_trial hG (p := p) hp
  --> T : ∀ p < lo_D, Trial (Bf p)
  have G := fun p hp => Gm_trial h1 hG (p := p) hp
  --> G : ∀ p < lo_D, Trial (Gm p)
  have M := fun p hp j hj => mj_lt h1 hG (p := p) hp (j := j) hj
  --> M : ∀ p < lo_D, ∀ j < lo_nj p, lo_mj p j < lo_D
  have a1 : ∀ q < lo_D, ∀ r < lo_D, ∀ t < lo_D, I4 (Gm p) (Bf q) (Bf r) (Bf t) = lo_A1 p q r t := by
    intro q hq r hr t ht
    --> hq✝ : q✝ < lo_D;  hr✝ : r✝ < lo_D;  ht✝ : t✝ < lo_D
    rw [show Gm p = fun x => ∑ j ∈ range (lo_nj p), lo_cm p j * Bf (lo_mj p j) x from rfl, I4_sum _ (fun j hj => T _ (M p hp j hj)) (T q hq) (T r hr) (T t ht), lo_A1]
    --> ⊢ ∑ j ∈ Finset.range (lo_nj p), lo_cm p j * I4 (Bf (lo_mj p j)) (Bf q) (Bf r) (Bf t) = ∑ j ∈ Finset.range (lo_nj p), lo_cm p j * lo_A0 (lo_mj p j) q r t
    exact Finset.sum_congr rfl fun j hj => by rw [A0_eq h1 hG (M p hp j (Finset.mem_range.1 hj)) hq hr ht]
  have a2 : ∀ r < lo_D, ∀ t < lo_D, I4 (Gm p) (Gm q) (Bf r) (Bf t) = lo_A2 p q r t := by
    intro r hr t ht
    --> hr✝ : r✝ < lo_D;  ht✝ : t✝ < lo_D
    rw [show Gm q = fun x => ∑ j ∈ range (lo_nj q), lo_cm q j * Bf (lo_mj q j) x from rfl, I4_sum' _ (fun j hj => T _ (M q hq j hj)) (G p hp) (T r hr) (T t ht), lo_A2]
    --> ⊢ ∑ j ∈ Finset.range (lo_nj q), lo_cm q j * I4 (Gm p) (Bf (lo_mj q j)) (Bf r) (Bf t) = ∑ j ∈ Finset.range (lo_nj q), lo_cm q j * lo_A1 p (lo_mj q j) r t
    exact Finset.sum_congr rfl fun j hj => by rw [a1 _ (M q hq j (Finset.mem_range.1 hj)) r hr t ht]
  have a3 : ∀ t < lo_D, I4 (Gm p) (Gm q) (Gm r) (Bf t) = lo_A3 p q r t := by
    intro t ht
    --> ht✝ : t✝ < lo_D
    rw [I4_swap, show Gm r = fun x => ∑ j ∈ range (lo_nj r), lo_cm r j * Bf (lo_mj r j) x from rfl, I4_sum _ (fun j hj => T _ (M r hr j hj)) (T t ht) (G p hp) (G q hq), lo_A3]
    --> ⊢ ∑ j ∈ Finset.range (lo_nj r), lo_cm r j * I4 (Bf (lo_mj r j)) (Bf t) (Gm p) (Gm q) = ∑ j ∈ Finset.range (lo_nj r), lo_cm r j * lo_A2 p q (lo_mj r j) t
    exact Finset.sum_congr rfl fun j hj => by rw [I4_swap, a2 _ (M r hr j (Finset.mem_range.1 hj)) t ht]
  rw [I4_swap, show Gm t = fun x => ∑ j ∈ range (lo_nj t), lo_cm t j * Bf (lo_mj t j) x from rfl, I4_sum' _ (fun j hj => T _ (M t ht j hj)) (G r hr) (G p hp) (G q hq), lo_A4]
  --> ⊢ ∑ j ∈ Finset.range (lo_nj t), lo_cm t j * I4 (Gm r) (Bf (lo_mj t j)) (Gm p) (Gm q) = ∑ j ∈ Finset.range (lo_nj t), lo_cm t j * lo_A3 p q r (lo_mj t j)
  exact Finset.sum_congr rfl fun j hj => by rw [I4_swap, a3 _ (M t ht j (Finset.mem_range.1 hj))]

end
end Low
end
end

-- Module LowPair2
section
open MeasureTheory Set Real QM Numerics
noncomputable section
namespace Low
open Finset (range)

theorem rem_nonneg (h : LowT.Facts) (h2 : LowPair.Facts) {r : ℝ} (hr : 0 < r) : 0 ≤ (mix h).rem r := by
  have L1 : ∑ j ∈ range lo_J, lo_L j ≤ 1 := by
    obtain ⟨-, -, -, -, -, -, -, -, -, -, -, -, w, -⟩ := h2
    --> w : ∑ j ∈ Finset.range lo_J, lo_L j ≤ 1
    exact w
  have : (mix h).ker r ≤ ∑ j ∈ range lo_J, lo_L j * (1 / r) :=
    Finset.sum_le_sum fun j hj => mul_le_mul_of_nonneg_left (softCoulomb_le _ hr) (h.2.1 j (Finset.mem_range.1 hj))
  rw [← Finset.sum_mul] at this
  --> this : (mix h).ker r ≤ (∑ i ∈ Finset.range lo_J, lo_L i) * (1 / r)
  have := mul_le_mul_of_nonneg_right L1 (show 0 ≤ 1 / r by positivity)
  --> this : (∑ j ∈ Finset.range lo_J, lo_L j) * (1 / r) ≤ 1 * (1 / r)
  unfold Mix.rem
  --> ⊢ 0 ≤ 1 / r - (mix h).ker r
  linarith

theorem minorant_U (r₀ : ℝ) : Minorant r₀ 3 Uw lo_up := by
  have := Minorant.sum (r₀ := r₀) (n := 3) (J := lo_U) fun u _ => minorant_gaussian (lo_uc u) (ua_nonneg u)
  --> this : Minorant r₀ 3 (fun x => ∑ j ∈ Finset.range lo_U, lo_uc j * rexp (-lo_ua j * x ^ 2)) fun r R k => ∑ j ∈ Finset.range lo_U, qm_below_gaussian (lo_uc j) (lo_ua j) 3 r R k
  exact this

theorem minorant_rem (h : LowT.Facts) (r₀ : ℝ) : Minorant r₀ 3 (mix h).rem lo_mp := by
  have := (minorant_poles (r₀ := r₀) (n := 3) 0 1 (by simp)).add (Minorant.sum (J := lo_J) fun j _ => minorant_soft (-lo_L j) (1 / √(lo_s j + lo_s j)))
  --> this : Minorant r₀ 3 (fun x => 0 / x ^ 2 + 1 / x + ∑ j ∈ Finset.range lo_J, -lo_L j * softCoulomb (1 / √(lo_s j + lo_s j)) x) fun r R k => qm_below_poles 0 1 3 r R k + ∑ j ∈ Finset.range lo_J, qm_below_soft (-lo_L j) (1 / √(lo_s j + lo_s j)) 3 r R k
  have e : (mix h).rem = fun x => 0 / x ^ 2 + 1 / x + ∑ j ∈ range lo_J, -lo_L j * softCoulomb (1 / √(lo_s j + lo_s j)) x := by
    funext x
    --> x : ℝ
    --> ⊢ (mix h).rem x = 0 / x ^ 2 + 1 / x + ∑ j ∈ Finset.range lo_J, -lo_L j * softCoulomb (1 / √(lo_s j + lo_s j)) x
    simp only [Mix.rem, Mix.ker, neg_mul, Finset.sum_neg_distrib, zero_div, zero_add]
    --> ⊢ 1 / x - ∑ j ∈ Finset.range (mix h).J, (mix h).L j * softCoulomb (1 / √((mix h).s j + (mix h).s j)) x = 1 / x + -∑ x_1 ∈ Finset.range lo_J, lo_L x_1 * softCoulomb (1 / √(lo_s x_1 + lo_s x_1)) x
    rfl
  rw [e]; /-> ⊢ Minorant r₀ 3 (fun x => 0 / x ^ 2 + 1 / x + ∑ j ∈ Finset.range lo_J, -lo_L j * softCoulomb (1 / √(lo_s j + lo_s j)) x) lo_mp -/ exact this

/-- On the balls, the weight lies above the inverse of the remainder. -/
theorem U_rem (h : LowT.Facts) (h2 : LowPair.Facts) {r : ℝ} (hr : 0 < r) (h5 : r ≤ 5.9) :
    0 < (mix h).rem r ∧ 1 ≤ Uw r * (mix h).rem r := by
  obtain ⟨-, -, um, u0, u5, un, mp, ul, -⟩ := h2
  --> um : 0 < lo_um;  u0 : lo_ug 0 = 0;  u5 : 5.9 ≤ lo_ug lo_um;  un : ∀ i < lo_um, 0 ≤ lo_ug i
  --> mp : ∀ i < lo_um, 0 < lo_ml i;  ul : ∀ i < lo_um, 1 ≤ lo_ul i * lo_ml i
  obtain ⟨i, hi, hx⟩ := exists_mesh_cell lo_ug um (x := r) ⟨by rw [u0]; exact hr.le, h5.trans u5⟩
  --> i : ℕ;  hi : i < lo_um;  hx : r ∈ Icc (lo_ug i) (lo_ug (i + 1))
  let g : ℕ → ℝ := fun k => if k = 0 then lo_ug i else lo_ug (i + 1)
  have a := (minorant_U (g 0)).le (g := g) (m := 1) (B := lo_ul i) (by
    --> ⊢ ∀ i_1 < 1, lo_ul i ≤ lo_up (g i_1) (g (i_1 + 1)) 0 + ∑ k ∈ Finset.range 3, min 0 (lo_up (g i_1) (g (i_1 + 1)) (k + 1))
    intro k hk; obtain rfl : k = 0 := by omega
    --> ⊢ lo_ul i ≤ lo_up (g 0) (g (0 + 1)) 0 + ∑ k ∈ Finset.range 3, min 0 (lo_up (g 0) (g (0 + 1)) (k + 1))
    exact le_rfl) one_pos (un i hi) hr hx.1 (.inr hx.2)
  --> a : lo_ul i ≤ Uw r
  have b := (minorant_rem h (g 0)).le (g := g) (m := 1) (B := lo_ml i) (by
    --> ⊢ ∀ i_1 < 1, lo_ml i ≤ lo_mp (g i_1) (g (i_1 + 1)) 0 + ∑ k ∈ Finset.range 3, min 0 (lo_mp (g i_1) (g (i_1 + 1)) (k + 1))
    intro k hk; obtain rfl : k = 0 := by omega
    --> ⊢ lo_ml i ≤ lo_mp (g 0) (g (0 + 1)) 0 + ∑ k ∈ Finset.range 3, min 0 (lo_mp (g 0) (g (0 + 1)) (k + 1))
    exact le_rfl) one_pos (un i hi) hr hx.1 (.inr hx.2)
  --> b : lo_ml i ≤ (mix h).rem r
  have m0 := mp i hi
  --> m0 : 0 < lo_ml i
  have pr := ul i hi
  --> pr : 1 ≤ lo_ul i * lo_ml i
  have ul0 : 0 ≤ lo_ul i := by
    by_contra hn
    --> hn : ¬0 ≤ lo_ul i  ⊢ False
    push Not at hn
    --> hn : lo_ul i < 0
    nlinarith
  exact ⟨m0.trans_le b, pr.trans (mul_le_mul a b m0.le (ul0.trans a))⟩

theorem Uw_nonneg (h : LowT.Facts) (h2 : LowPair.Facts) {r : ℝ} (hr : 0 < r) : 0 ≤ Uw r := by
  rcases le_total r 5.9 with h5 | h5
  --> h5 : r ≤ 5.9
  · have := U_rem h h2 hr h5
    --> this : 0 < (mix h).rem r ∧ 1 ≤ Uw r * (mix h).rem r
    by_contra hn
    --> hn : ¬0 ≤ Uw r  ⊢ False
    push Not at hn
    --> hn : Uw r < 0
    nlinarith [this.1, this.2]
  --> h5 : 5.9 ≤ r
  · obtain ⟨-, -, -, -, -, -, -, -, hm, h0, hz, hc, -, ud, U0, -⟩ := h2
    --> hm : 0 < lo_hm;  h0 : lo_hg 0 = 5.5;  hz : lo_hg lo_hm = 0
    --> hc : ∀ i < lo_hm, -lo_uc 0 ≤ lo_vp (lo_hg i) (lo_hg (i + 1)) 0 + ∑ k ∈ Finset.range 3, min 0 (lo_vp (lo_hg i) (lo_hg (i + 1)) (k + 1))
    --> ud : lo_ud 0 = 0;  U0 : 0 < lo_U
    have M : Minorant (lo_hg 0) 3 (fun x => ∑ u ∈ range (lo_U - 1), lo_uc (u + 1) * exp (-lo_ua (u + 1) * x ^ 2)) lo_vp :=
      Minorant.sum fun u _ => minorant_gaussian (lo_uc (u + 1)) (ua_nonneg (u + 1))
    have b := M.le (g := lo_hg) hc hm (by rw [h0]; norm_num) hr (by rw [h0]; refine le_trans ?_ h5; norm_num) (.inl hz)
    --> b : -lo_uc 0 ≤ ∑ u ∈ Finset.range (lo_U - 1), lo_uc (u + 1) * rexp (-lo_ua (u + 1) * r ^ 2)
    obtain ⟨n, hn⟩ : ∃ n, lo_U = n + 1 := ⟨lo_U - 1, by omega⟩
    rw [hn, Nat.add_sub_cancel] at b
    --> b : -lo_uc 0 ≤ ∑ u ∈ Finset.range n, lo_uc (u + 1) * rexp (-lo_ua (u + 1) * r ^ 2)
    have z : lo_ua 0 = 0 := by simp [lo_ua, ud]
    rw [Uw, hn, Finset.sum_range_succ', z]
    --> ⊢ 0 ≤ ∑ k ∈ Finset.range n, lo_uc (k + 1) * rexp (-lo_ua (k + 1) * r ^ 2) + lo_uc 0 * rexp (-0 * r ^ 2)
    simp only [neg_zero, zero_mul, exp_zero, mul_one]
    --> ⊢ 0 ≤ ∑ k ∈ Finset.range n, lo_uc (k + 1) * rexp (-lo_ua (k + 1) * r ^ 2) + lo_uc 0
    linarith

theorem md_ball (h : LowT.Facts) (h1 : LowOne.Facts) (hG : LowGau.Facts) (a : ℕ) {p : ℕ} (hp : p < lo_D) (x : Space) :
    md a p x = if ‖x - Geo.P a‖ < lo_t lo_N then Gm p (x - Geo.P a) else 0 := by
  obtain ⟨-, -, -, -, -, -, -, -, -, nl, cz, mD, wl, wm, wi, pm, -⟩ := id h1
  --> nl : ∀ l < 3, lo_nl l ≤ lo_M;  cz : ∀ l < 3, ∀ i < lo_M, ∀ j < lo_P, lo_C l i j = 0 ∨ i < lo_nl l
  --> mD : ∀ l < 3, ∀ m < 2 * l + 1, ∀ i < lo_nl l, lo_md l m i < lo_D
  --> wl : ∀ l < 3, ∀ m < 2 * l + 1, ∀ i < lo_nl l, lo_pl (lo_md l m i) = l
  --> wm : ∀ l < 3, ∀ m < 2 * l + 1, ∀ i < lo_nl l, lo_pm (lo_md l m i) = m
  --> wi : ∀ l < 3, ∀ m < 2 * l + 1, ∀ i < lo_nl l, lo_pi (lo_md l m i) = i
  --> pm : ∀ p < lo_D, lo_pm p ≤ 2 * lo_pl p
  have pi_lt := hG.2.2.2.2.1
  --> pi_lt : ∀ p < lo_D, lo_pi p < lo_M
  have pl := hG.2.1 p hp
  --> pl : lo_pl p < 3
  have := mo_eq (lo_pl p) (m := (lo_pm p : ℤ) - lo_pl p) (by have := pm p hp; rw [Finset.mem_Icc]; omega) (lo_pi p) (x - Geo.P a)
  --> this : mo (lo_pl p) (↑(lo_pm p) - ↑(lo_pl p)) (lo_pi p) (x - Geo.P a) = if ‖x - Geo.P a‖ < lo_t lo_N then (∑ j ∈ Finset.range lo_P, lo_C (lo_pl p) (lo_pi p) j * rexp (-lo_a (lo_pl p) j * ‖x - Geo.P a‖ ^ 2)) * solidHarmonic (lo_pl p) (↑(lo_pm p) - ↑(lo_pl p)) (x - Geo.P a) else 0
  rw [show md a p x = mo (lo_pl p) ((lo_pm p : ℤ) - lo_pl p) (lo_pi p) (x - Geo.P a) from rfl, this]
  --> ⊢ (if ‖x - Geo.P a‖ < lo_t lo_N then (∑ j ∈ Finset.range lo_P, lo_C (lo_pl p) (lo_pi p) j * rexp (-lo_a (lo_pl p) j * ‖x - Geo.P a‖ ^ 2)) * solidHarmonic (lo_pl p) (↑(lo_pm p) - ↑(lo_pl p)) (x - Geo.P a) else 0) = …
  split_ifs with hx
  --> hx : ‖x - Geo.P a‖ < lo_t lo_N  ⊢ … = Gm p (x - Geo.P a)
  · have e : ∀ j ∈ range (lo_nj p), lo_cm p j * Bf (lo_mj p j) (x - Geo.P a) =
        lo_C (lo_pl p) (lo_pi p) j * exp (-lo_a (lo_pl p) j * ‖x - Geo.P a‖ ^ 2) * solidHarmonic (lo_pl p) ((lo_pm p : ℤ) - lo_pl p) (x - Geo.P a) := by
      intro j hj
      --> j : ℕ;  hj : j ∈ Finset.range (lo_nj p)
      have hj := Finset.mem_range.1 hj
      --> hj : j < lo_nj p
      have hm : lo_pm p < 2 * lo_pl p + 1 := by have := pm p hp; /-> this : lo_pm p ≤ 2 * lo_pl p -/ omega
      have e1 : lo_pl (lo_mj p j) = lo_pl p := wl _ pl _ hm j hj
      have e2 : lo_pm (lo_mj p j) = lo_pm p := wm _ pl _ hm j hj
      have e3 : lo_pi (lo_mj p j) = j := wi _ pl _ hm j hj
      rw [Bf, lo_al, e1, e2, e3, lo_cm]; /-> ⊢ lo_C (lo_pl p) (lo_pi p) j * (… * …) = lo_C (lo_pl p) (lo_pi p) j * rexp (-lo_a (lo_pl p) j * ‖x - Geo.P a‖ ^ 2) * solidHarmonic (lo_pl p) (↑(lo_pm p) - ↑(lo_pl p)) (x - Geo.P a) -/ ring
    have pil : lo_pi p < lo_M := pi_lt p hp
    rw [Gm, Finset.sum_congr rfl e, ← Finset.sum_mul]
    --> ⊢ … = (∑ i ∈ Finset.range (lo_nj p), lo_C (lo_pl p) (lo_pi p) i * rexp (-lo_a (lo_pl p) i * ‖x - Geo.P a‖ ^ 2)) * solidHarmonic (lo_pl p) (↑(lo_pm p) - ↑(lo_pl p)) (x - Geo.P a)
    congr 1
    --> ⊢ ∑ j ∈ Finset.range lo_P, … = ∑ i ∈ Finset.range (lo_nj p), …
    refine (Finset.sum_subset (Finset.range_subset_range.2 (hG.2.2.2.1 _ pl)) fun j hj hn => ?_).symm
    --> j : ℕ;  hj : j ∈ Finset.range lo_P;  hn : j ∉ Finset.range (lo_nl (lo_pl p))
    --> ⊢ lo_C (lo_pl p) (lo_pi p) j * rexp (-lo_a (lo_pl p) j * ‖x - Geo.P a‖ ^ 2) = 0
    rcases hG.2.2.1 _ pl _ pil j (Finset.mem_range.1 hj) with h | h
    --> h : lo_C (lo_pl p) (lo_pi p) j = 0
    · rw [h, zero_mul]
    --> h : j < lo_nl (lo_pl p)
    · exact absurd (Finset.mem_range.2 h) hn
  --> hx : ¬‖x - Geo.P a‖ < lo_t lo_N  ⊢ 0 = 0
  · rfl

theorem prod2 {f g : Space → ℝ} (hf : Rapid f) (hg : Rapid g) : Weight fun y : Config 2 => f (y 0) * g (y 1) := by fun_prop
theorem int_mul {w u : Config 2 → ℝ} (hw : Weight w) (hu : Test u) : Integrable fun y => w y * u y := by fun_prop

/-- The pairs inside one ball. -/
def inB (a : ℕ) (y : Config 2) : ℝ := if ‖y 0 - Geo.P a‖ < lo_t lo_N ∧ ‖y 1 - Geo.P a‖ < lo_t lo_N then 1 else 0

/-- The overlap of a pair's wave function with two modes. -/
def bb (a : ℕ) (u : Config 2 → ℝ) (i : ℕ) : ℝ := ∫ y, md a (i / lo_D) (y 0) * md a (i % lo_D) (y 1) * u y

theorem weight_rem (h : LowT.Facts) : Weight fun y : Config 2 => (mix h).rem ‖y 0 - y 1‖ := by
  have s : ∀ ν : ℝ, 0 ≤ ν → Weight fun y : Config 2 => softCoulomb ν ‖y 0 - y 1‖ := fun ν hν =>
    (Slow.of_bounded (by fun_prop) _ fun x => abs_softCoulomb_le hν _).weight
  have k : Weight fun y : Config 2 => (mix h).ker ‖y 0 - y 1‖ := by
    unfold Mix.ker
    --> ⊢ Weight fun y => ∑ j ∈ Finset.range (mix h).J, (mix h).L j * softCoulomb (1 / √((mix h).s j + (mix h).s j)) ‖y 0 - y 1‖
    exact Weight.sum _ fun j hj => Weight.const_mul (s _ (by positivity)) _
  unfold Mix.rem
  --> ⊢ Weight fun y => 1 / ‖y 0 - y 1‖ - (mix h).ker ‖y 0 - y 1‖
  fun_prop

theorem meas_inB (a : ℕ) : Measurable (inB a) := by
  unfold inB
  --> ⊢ Measurable fun y => if ‖y 0 - Geo.P a‖ < lo_t lo_N ∧ ‖y 1 - Geo.P a‖ < lo_t lo_N then 1 else 0
  have m0 : MeasurableSet {y : Config 2 | ‖y 0 - Geo.P a‖ < lo_t lo_N} := measurableSet_lt (by fun_prop) (by fun_prop)
  have m1 : MeasurableSet {y : Config 2 | ‖y 1 - Geo.P a‖ < lo_t lo_N} := measurableSet_lt (by fun_prop) (by fun_prop)
  exact Measurable.ite (m0.inter m1) measurable_const measurable_const

theorem pair_ball (h : LowT.Facts) (h1 : LowOne.Facts) (hG : LowGau.Facts) (h2 : LowPair.Facts) (a : ℕ) {u : Config 2 → ℝ} (hu : Test u) (c : ℕ → ℝ) :
    2 * ∑ i ∈ range (lo_D * lo_D), c i * bb a u i - ∑ i ∈ range (lo_D * lo_D), ∑ j ∈ range (lo_D * lo_D), c i * lo_A i j * c j ≤
      ∫ y, inB a y * ((mix h).rem ‖y 0 - y 1‖ * u y ^ 2) := by
  have dp : ∀ i ∈ range (lo_D * lo_D), i / lo_D < lo_D ∧ i % lo_D < lo_D := fun i hi => by
    --> i : ℕ;  hi : i ∈ Finset.range (lo_D * lo_D)  ⊢ i / lo_D < lo_D ∧ i % lo_D < lo_D
    have := Finset.mem_range.1 hi
    --> this : i < lo_D * lo_D
    have D0 : 0 < lo_D := by
      by_contra hn
      --> hn : ¬0 < lo_D  ⊢ False
      have : lo_D = 0 := by omega
      simp [this] at hi
    exact ⟨Nat.div_lt_of_lt_mul this, Nat.mod_lt _ D0⟩
  have G := fun p hp => Gm_trial h1 hG (p := p) hp
  --> G : ∀ p < lo_D, Trial (Gm p)
  have R := fun p hp => rapid_md h h1 a (p := p) hp
  --> R : ∀ p < lo_D, Rapid (md a p)
  let H : Config 2 → ℝ := fun y => ∑ i ∈ range (lo_D * lo_D), c i * (Gm (i / lo_D) (y 0) * Gm (i % lo_D) (y 1))
  let y' : Config 2 → Config 2 := fun y i => y i - Geo.P a
  have iG : ∀ i ∈ range (lo_D * lo_D), ∀ j ∈ range (lo_D * lo_D), Integrable fun x : Config 2 =>
      c i * c j * ((Gm (i / lo_D) (x 0) * Gm (i % lo_D) (x 1)) * (Gm (j / lo_D) (x 0) * Gm (j % lo_D) (x 1)) * Uw ‖x 0 - x 1‖) := fun i hi j hj =>
    (int4 (G _ (dp i hi).1) (G _ (dp i hi).2) (G _ (dp j hj).1) (G _ (dp j hj).2)).const_mul _
  have eH : ∀ x, H x ^ 2 * Uw ‖x 0 - x 1‖ = ∑ i ∈ range (lo_D * lo_D), ∑ j ∈ range (lo_D * lo_D),
      c i * c j * ((Gm (i / lo_D) (x 0) * Gm (i % lo_D) (x 1)) * (Gm (j / lo_D) (x 0) * Gm (j % lo_D) (x 1)) * Uw ‖x 0 - x 1‖) := by
    intro x
    --> x : Config 2
    simp only [H]
    --> ⊢ (∑ i ∈ Finset.range (lo_D * lo_D), c i * (Gm (i / lo_D) (x 0) * Gm (i % lo_D) (x 1))) ^ 2 * Uw ‖x 0 - x 1‖ = …
    rw [sq, Finset.sum_mul_sum, Finset.sum_mul]
    --> ⊢ ∑ i ∈ Finset.range (lo_D * lo_D), (∑ j ∈ Finset.range (lo_D * lo_D), … * (c j * …)) * Uw ‖x 0 - x 1‖ = ∑ i ∈ Finset.range (lo_D * lo_D), ∑ j ∈ Finset.range (lo_D * lo_D), c i * c j * (Gm (i / lo_D) (x 0) * Gm (i % lo_D) (x 1) * (Gm (j / lo_D) (x 0) * Gm (j % lo_D) (x 1)) * Uw ‖x 0 - x 1‖)
    refine Finset.sum_congr rfl fun _ _ => ?_
    --> x✝ : x✝¹ ∈ Finset.range (lo_D * lo_D)
    --> ⊢ (∑ j ∈ Finset.range (lo_D * lo_D), c x✝¹ * (Gm (x✝¹ / lo_D) (x 0) * Gm (x✝¹ % lo_D) (x 1)) * …) * Uw ‖x 0 - x 1‖ = ∑ j ∈ Finset.range (lo_D * lo_D), c x✝¹ * c j * (Gm (x✝¹ / lo_D) (x 0) * Gm (x✝¹ % lo_D) (x 1) * … * Uw ‖x 0 - x 1‖)
    rw [Finset.sum_mul]
    --> ⊢ ∑ i ∈ Finset.range (lo_D * lo_D), … * (c i * (Gm (i / lo_D) (x 0) * Gm (i % lo_D) (x 1))) * Uw ‖x 0 - x 1‖ = …
    refine Finset.sum_congr rfl fun _ _ => by ring
  have iH : Integrable fun x => H x ^ 2 * Uw ‖x 0 - x 1‖ := by
    simp only [eH]
    --> ⊢ Integrable (fun x => ∑ i ∈ Finset.range (lo_D * lo_D), ∑ j ∈ Finset.range (lo_D * lo_D), c i * c j * (Gm (i / lo_D) (x 0) * Gm (i % lo_D) (x 1) * (Gm (j / lo_D) (x 0) * Gm (j % lo_D) (x 1)) * Uw ‖x 0 - x 1‖)) volume
    exact integrable_finsetSum _ fun i hi => integrable_finsetSum _ fun j hj => iG i hi j hj
  have vH : ∫ x, H x ^ 2 * Uw ‖x 0 - x 1‖ = ∑ i ∈ range (lo_D * lo_D), ∑ j ∈ range (lo_D * lo_D), c i * lo_A i j * c j := by
    simp only [eH]
    --> ⊢ ∫ (x : Config 2), ∑ i ∈ Finset.range (lo_D * lo_D), ∑ j ∈ Finset.range (lo_D * lo_D), c i * c j * (Gm (i / lo_D) (x 0) * Gm (i % lo_D) (x 1) * (Gm (j / lo_D) (x 0) * Gm (j % lo_D) (x 1)) * Uw ‖x 0 - x 1‖) = …
    rw [integral_finsetSum _ fun i hi => integrable_finsetSum _ fun j hj => iG i hi j hj]
    --> ⊢ ∑ i ∈ Finset.range (lo_D * lo_D), ∫ (a : Config 2), ∑ i_1 ∈ Finset.range (lo_D * lo_D), c i * c i_1 * (Gm (i / lo_D) (a 0) * Gm (i % lo_D) (a 1) * (Gm (i_1 / lo_D) (a 0) * Gm (i_1 % lo_D) (a 1)) * Uw ‖a 0 - a 1‖) ∂volume = …
    refine Finset.sum_congr rfl fun i hi => ?_
    --> i : ℕ;  hi : i ∈ Finset.range (lo_D * lo_D)
    --> ⊢ ∫ (a : Config 2), ∑ i_1 ∈ Finset.range (lo_D * lo_D), c i * c i_1 * (Gm (i / lo_D) (a 0) * Gm (i % lo_D) (a 1) * (Gm (i_1 / lo_D) (a 0) * Gm (i_1 % lo_D) (a 1)) * Uw ‖a 0 - a 1‖) ∂volume = ∑ j ∈ Finset.range (lo_D * lo_D), c i * lo_A i j * c j
    rw [integral_finsetSum _ fun j hj => iG i hi j hj]
    --> ⊢ ∑ i_1 ∈ Finset.range (lo_D * lo_D), ∫ (a : Config 2), … ∂volume = …
    refine Finset.sum_congr rfl fun j hj => ?_
    --> j : ℕ;  hj : j ∈ Finset.range (lo_D * lo_D)
    --> ⊢ ∫ (a : Config 2), c i * c j * (… * (Gm (j / lo_D) (a 0) * Gm (j % lo_D) (a 1)) * Uw ‖a 0 - a 1‖) ∂volume = c i * lo_A i j * c j
    rw [integral_const_mul, lo_A, ← A4_eq h1 hG (dp i hi).1 (dp i hi).2 (dp j hj).1 (dp j hj).2, I4]
    --> ⊢ c i * c j * ∫ (a : Config 2), … * Uw ‖a 0 - a 1‖ ∂volume = (c i * ∫ (x : Config 2), Gm (i / lo_D) (x 0) * Gm (i % lo_D) (x 1) * (Gm (j / lo_D) (x 0) * Gm (j % lo_D) (x 1)) * Uw ‖x 0 - x 1‖) * c j
    ring
  -- translate to the atom
  let v : Config 2 := fun _ => Geo.P a
  have sh : ∀ F : Config 2 → ℝ, ∫ y, F (y - v) = ∫ y, F y := fun F => integral_sub_right_eq_self F v
  have iH' : Integrable fun y => H (y - v) ^ 2 * Uw ‖y 0 - y 1‖ := by
    have := iH.comp_sub_right v
    --> this : Integrable (fun t => H (t - v) ^ 2 * Uw ‖(t - v) 0 - (t - v) 1‖) volume
    refine this.congr (.of_forall fun y => ?_)
    --> y : Config 2
    --> ⊢ (fun t => H (t - v) ^ 2 * Uw ‖(t - v) 0 - (t - v) 1‖) y = (fun y => H (y - v) ^ 2 * Uw ‖y 0 - y 1‖) y
    simp [v]
  have vH' : ∫ y, H (y - v) ^ 2 * Uw ‖y 0 - y 1‖ = ∑ i ∈ range (lo_D * lo_D), ∑ j ∈ range (lo_D * lo_D), c i * lo_A i j * c j := by
    rw [← vH, ← sh fun x => H x ^ 2 * Uw ‖x 0 - x 1‖]
    --> ⊢ … = ∫ (y : Config 2), H (y - v) ^ 2 * Uw ‖(y - v) 0 - (y - v) 1‖
    congr 1; funext y; /-> y : Config 2  ⊢ H (y - v) ^ 2 * Uw ‖y 0 - y 1‖ = H (y - v) ^ 2 * Uw ‖(y - v) 0 - (y - v) 1‖ -/ simp [v]
  have ib : ∀ i ∈ range (lo_D * lo_D), Integrable fun y => 2 * (c i * (md a (i / lo_D) (y 0) * md a (i % lo_D) (y 1) * u y)) := fun i hi => by
    --> i : ℕ;  hi : i ∈ Finset.range (lo_D * lo_D)
    --> ⊢ Integrable (fun y => 2 * (c i * (md a (i / lo_D) (y 0) * md a (i % lo_D) (y 1) * u y))) volume
    have := R _ (dp i hi).1
    --> this : Rapid (md a (i / lo_D))
    have := R _ (dp i hi).2
    --> this : Rapid (md a (i % lo_D))
    have w := prod2 (R _ (dp i hi).1) (R _ (dp i hi).2)
    --> w : Weight fun y => md a (i / lo_D) (y 0) * md a (i % lo_D) (y 1)
    have : Integrable fun y : Config 2 => (md a (i / lo_D) (y 0) * md a (i % lo_D) (y 1)) * u y := int_mul w hu
    exact (this.const_mul _).const_mul _
  have vb : 2 * ∑ i ∈ range (lo_D * lo_D), c i * bb a u i = ∫ y, ∑ i ∈ range (lo_D * lo_D), 2 * (c i * (md a (i / lo_D) (y 0) * md a (i % lo_D) (y 1) * u y)) := by
    rw [integral_finsetSum _ ib, Finset.mul_sum]
    --> ⊢ ∑ i ∈ Finset.range (lo_D * lo_D), 2 * (c i * bb a u i) = ∑ i ∈ Finset.range (lo_D * lo_D), ∫ (a_1 : Config 2), 2 * (c i * (md a (i / lo_D) (a_1 0) * md a (i % lo_D) (a_1 1) * u a_1)) ∂volume
    refine Finset.sum_congr rfl fun i _ => ?_
    --> i : ℕ;  x✝ : i ∈ Finset.range (lo_D * lo_D)  ⊢ 2 * (c i * bb a u i) = …
    rw [integral_const_mul, integral_const_mul, bb]
  have im : Integrable fun y : Config 2 => inB a y * ((mix h).rem ‖y 0 - y 1‖ * u y ^ 2) := by
    have w := weight_rem h
    --> w : Weight fun y => (mix h).rem ‖y 0 - y 1‖
    have i0 : Integrable fun y : Config 2 => (mix h).rem ‖y 0 - y 1‖ * (u y * u y) := int_mul w (show Test fun y => u y * u y by fun_prop)
    refine (i0.bdd_mul (c := 1) (meas_inB a).aestronglyMeasurable (.of_forall fun y => ?_)).congr (.of_forall fun y => by simp only [sq])
    --> y : Config 2  ⊢ ‖inB a y‖ ≤ 1
    unfold inB; /-> ⊢ ‖if ‖y 0 - Geo.P a‖ < lo_t lo_N ∧ ‖y 1 - Geo.P a‖ < lo_t lo_N then 1 else 0‖ ≤ 1 -/ split_ifs <;> simp
  rw [vb, ← vH', ← integral_sub (integrable_finsetSum _ ib) iH']
  --> ⊢ ∫ (a_1 : Config 2), ∑ i ∈ Finset.range (lo_D * lo_D), 2 * (c i * (md a (i / lo_D) (a_1 0) * md a (i % lo_D) (a_1 1) * u a_1)) - H (a_1 - v) ^ 2 * Uw ‖a_1 0 - a_1 1‖ ∂volume ≤ …
  refine integral_mono_ae ((integrable_finsetSum _ ib).sub iH') im ?_
  --> ⊢ (fun a_1 => …) ≤ᵐ[volume] fun y => …
  filter_upwards [ae_distinct (N := 2)] with y hy
  --> y : Config 2;  hy : ∀ (i j : Fin 2), i ≠ j → y i ≠ y j
  --> ⊢ ∑ i ∈ Finset.range (lo_D * lo_D), 2 * (c i * (md a (i / lo_D) (y 0) * md a (i % lo_D) (y 1) * u y)) - H (y - v) ^ 2 * Uw ‖y 0 - y 1‖ ≤ …
  have r0 : 0 < ‖y 0 - y 1‖ := norm_pos_iff.2 (sub_ne_zero.2 (hy 0 1 (by simp)))
  have hR : lo_t lo_N ≤ 2.95 := h1.2.2.2.2.1
  by_cases hb : ‖y 0 - Geo.P a‖ < lo_t lo_N ∧ ‖y 1 - Geo.P a‖ < lo_t lo_N
  --> hb : ‖y 0 - Geo.P a‖ < lo_t lo_N ∧ ‖y 1 - Geo.P a‖ < lo_t lo_N
  · have e : ∑ i ∈ range (lo_D * lo_D), 2 * (c i * (md a (i / lo_D) (y 0) * md a (i % lo_D) (y 1) * u y)) = 2 * H (y - v) * u y := by
      simp only [H, Finset.mul_sum, Finset.sum_mul]
      --> ⊢ … = ∑ i ∈ Finset.range (lo_D * lo_D), 2 * (c i * (Gm (i / lo_D) ((y - v) 0) * Gm (i % lo_D) ((y - v) 1))) * u y
      refine Finset.sum_congr rfl fun i hi => ?_
      --> i : ℕ;  hi : i ∈ Finset.range (lo_D * lo_D)
      --> ⊢ 2 * (c i * (md a (i / lo_D) (y 0) * md a (i % lo_D) (y 1) * u y)) = 2 * (c i * (Gm (i / lo_D) ((y - v) 0) * Gm (i % lo_D) ((y - v) 1))) * u y
      rw [md_ball h h1 hG a (dp i hi).1, md_ball h h1 hG a (dp i hi).2, if_pos hb.1, if_pos hb.2]
      --> ⊢ 2 * (c i * (Gm (i / lo_D) (y 0 - Geo.P a) * Gm (i % lo_D) (y 1 - Geo.P a) * u y)) = …
      simp only [v, Pi.sub_apply]; /-> ⊢ … = 2 * (c i * (Gm (i / lo_D) (y 0 - Geo.P a) * Gm (i % lo_D) (y 1 - Geo.P a))) * u y -/ ring
    have d5 : ‖y 0 - y 1‖ ≤ 5.9 := by
      have tr := norm_sub_le_norm_sub_add_norm_sub (y 0) (Geo.P a) (y 1)
      --> tr : ‖y 0 - y 1‖ ≤ ‖y 0 - Geo.P a‖ + ‖Geo.P a - y 1‖
      rw [norm_sub_rev (Geo.P a) (y 1)] at tr
      --> tr : ‖y 0 - y 1‖ ≤ ‖y 0 - Geo.P a‖ + ‖y 1 - Geo.P a‖
      norm_num at hR ⊢
      --> hR : lo_t lo_N ≤ 59 / 20  ⊢ ‖y 0 - y 1‖ ≤ 59 / 10
      linarith [hb.1, hb.2]
    obtain ⟨m0, um⟩ := U_rem h h2 r0 d5
    --> m0 : 0 < (mix h).rem ‖y 0 - y 1‖;  um : 1 ≤ Uw ‖y 0 - y 1‖ * (mix h).rem ‖y 0 - y 1‖
    simp only [inB, if_pos hb, one_mul, Pi.sub_apply]
    --> ⊢ … ≤ (mix h).rem ‖y 0 - y 1‖ * u y ^ 2
    rw [e]
    --> ⊢ 2 * H (y - v) * u y - H (y - v) ^ 2 * Uw ‖y 0 - y 1‖ ≤ (mix h).rem ‖y 0 - y 1‖ * u y ^ 2
    generalize (mix h).rem ‖y 0 - y 1‖ = m at m0 um ⊢
    --> m : ℝ;  m0 : 0 < m;  um : 1 ≤ Uw ‖y 0 - y 1‖ * m
    --> ⊢ 2 * H (y - v) * u y - H (y - v) ^ 2 * Uw ‖y 0 - y 1‖ ≤ m * u y ^ 2
    generalize Uw ‖y 0 - y 1‖ = U at um ⊢
    --> U : ℝ;  um : 1 ≤ U * m  ⊢ 2 * H (y - v) * u y - H (y - v) ^ 2 * U ≤ m * u y ^ 2
    change 2 * H (y - v) * u y - H (y - v) ^ 2 * U ≤ _
    generalize H (y - v) = h0
    --> h0 : ℝ  ⊢ 2 * h0 * u y - h0 ^ 2 * U ≤ m * u y ^ 2
    have s := sq_nonneg (m * u y - h0)
    --> s : 0 ≤ (m * u y - h0) ^ 2
    have : m * (2 * h0 * u y - h0 ^ 2 * U) ≤ m * (m * u y ^ 2) := by nlinarith [mul_le_mul_of_nonneg_right um (sq_nonneg h0)]
    exact le_of_mul_le_mul_left this m0
  --> hb : ¬(‖y 0 - Geo.P a‖ < lo_t lo_N ∧ ‖y 1 - Geo.P a‖ < lo_t lo_N)
  · have e : ∑ i ∈ range (lo_D * lo_D), 2 * (c i * (md a (i / lo_D) (y 0) * md a (i % lo_D) (y 1) * u y)) = 0 := by
      refine Finset.sum_eq_zero fun i hi => ?_
      --> i : ℕ;  hi : i ∈ Finset.range (lo_D * lo_D)
      rw [md_ball h h1 hG a (dp i hi).1, md_ball h h1 hG a (dp i hi).2]
      --> ⊢ 2 * (c i * (((if ‖y 0 - Geo.P a‖ < lo_t lo_N then Gm (i / lo_D) (y 0 - Geo.P a) else 0) * if ‖y 1 - Geo.P a‖ < lo_t lo_N then Gm (i % lo_D) (y 1 - Geo.P a) else 0) * u y)) = 0
      by_cases h0 : ‖y 0 - Geo.P a‖ < lo_t lo_N
      --> h0 : ‖y 0 - Geo.P a‖ < lo_t lo_N
      · rw [if_neg fun h3 => hb ⟨h0, h3⟩]; /-> ⊢ 2 * (c i * ((if ‖y 0 - Geo.P a‖ < lo_t lo_N then Gm (i / lo_D) (y 0 - Geo.P a) else 0) * 0 * u y)) = 0 -/ ring
      --> h0 : ¬‖y 0 - Geo.P a‖ < lo_t lo_N
      · rw [if_neg h0]; /-> ⊢ 2 * (c i * ((0 * if ‖y 1 - Geo.P a‖ < lo_t lo_N then Gm (i % lo_D) (y 1 - Geo.P a) else 0) * u y)) = 0 -/ ring
    simp only [inB, if_neg hb, zero_mul]
    --> ⊢ ∑ i ∈ Finset.range (lo_D * lo_D), 2 * (c i * (md a (i / lo_D) (y 0) * md a (i % lo_D) (y 1) * u y)) - H (y - v) ^ 2 * Uw ‖y 0 - y 1‖ ≤ 0
    rw [e]
    --> ⊢ 0 - H (y - v) ^ 2 * Uw ‖y 0 - y 1‖ ≤ 0
    have := mul_nonneg (sq_nonneg (H (y - v))) (Uw_nonneg h h2 r0)
    --> this : 0 ≤ H (y - v) ^ 2 * Uw ‖y 0 - y 1‖
    linarith

end Low
end
end

-- Module LowSum
def LowSum.Facts : Prop :=
  (Numerics.psd (Numerics.«lo_D») fun «p» «q» : ℕ => ((Nat.cast (if («p» = «q») then (1 : ℕ) else (0 : ℕ)) : ℝ) - (if (((Numerics.«lo_pl» «p») = (Numerics.«lo_pl» «q»)) ∧ ((Numerics.«lo_pm» «p») = (Numerics.«lo_pm» «q»))) then (Numerics.«lo_ov» (Numerics.«lo_pl» «p») (Numerics.«lo_pi» «p») (Numerics.«lo_pi» «q»)) else (0 : ℝ)))) ∧
  True
section
open MeasureTheory Set Real QM Numerics
noncomputable section
namespace Low
open Finset (range)

/-- Solving A c = b. -/
theorem solve {n : ℕ} {A : ℕ → ℕ → ℝ} {ε : ℝ} (hε : 0 < ε) (h : psd n fun i j => A i j - if i = j then ε else 0) (b : ℕ → ℝ) :
    ∃ c : ℕ → ℝ, ∀ i < n, ∑ j ∈ range n, A i j * c j = b i := …  -- left out, as it's proved elsewhere

theorem pair_low (h : LowT.Facts) (h1 : LowOne.Facts) (hG : LowGau.Facts) (h2 : LowPair.Facts) (a : ℕ) {u : Config 2 → ℝ} (hu : Test u) :
    ∑ i ∈ range (lo_D * lo_D), ∑ j ∈ range (lo_D * lo_D), lo_RR i j * (bb a u i * bb a u j) ≤
      ∫ y, inB a y * ((mix h).rem ‖y 0 - y 1‖ * u y ^ 2) := by
  obtain ⟨c, hc⟩ := solve (by norm_num : (0 : ℝ) < 0.001) h2.1 (bb a u)
  --> c : ℕ → ℝ;  hc : ∀ i < lo_D * lo_D, ∑ j ∈ Finset.range (lo_D * lo_D), lo_A i j * c j = bb a u i
  refine le_trans ?_ (pair_ball h h1 hG h2 a hu c)
  --> ⊢ … ≤ 2 * ∑ i ∈ Finset.range (lo_D * lo_D), c i * bb a u i - ∑ i ∈ Finset.range (lo_D * lo_D), ∑ j ∈ Finset.range (lo_D * lo_D), c i * lo_A i j * c j
  have P := h2.2.1 c
  set n := lo_D * lo_D
  --> ⊢ ∑ i ∈ Finset.range n, ∑ j ∈ Finset.range n, lo_RR i j * (bb a u i * bb a u j) ≤ 2 * ∑ i ∈ Finset.range n, c i * bb a u i - ∑ i ∈ Finset.range n, ∑ j ∈ Finset.range n, c i * lo_A i j * c j
  have e1 : ∑ i ∈ range n, c i * bb a u i = ∑ i ∈ range n, ∑ j ∈ range n, c i * lo_A i j * c j := by
    refine Finset.sum_congr rfl fun i hi => ?_
    --> i : ℕ;  hi : i ∈ Finset.range n  ⊢ c i * bb a u i = ∑ j ∈ Finset.range n, c i * lo_A i j * c j
    rw [← hc i (Finset.mem_range.1 hi), Finset.mul_sum]
    --> ⊢ ∑ i_1 ∈ Finset.range n, c i * (lo_A i i_1 * c i_1) = ∑ j ∈ Finset.range n, c i * lo_A i j * c j
    refine Finset.sum_congr rfl fun _ _ => by ring
  have e2 : ∑ i ∈ range n, ∑ j ∈ range n, lo_RR i j * (bb a u i * bb a u j) = ∑ i ∈ range n, ∑ j ∈ range n, c i * lo_ARA i j * c j := by
    have r : ∀ k, ∑ l ∈ range n, lo_RR k l * bb a u l = ∑ j ∈ range n, lo_RA k j * c j := by
      intro k
      --> k : ℕ
      simp only [lo_RA, Finset.sum_mul]
      --> ⊢ … = ∑ j ∈ Finset.range n, ∑ i ∈ Finset.range (lo_D * lo_D), lo_RR k i * lo_A i j * c j
      rw [Finset.sum_comm]
      --> ⊢ … = ∑ y ∈ Finset.range (lo_D * lo_D), ∑ x ∈ Finset.range n, lo_RR k y * lo_A y x * c x
      refine Finset.sum_congr rfl fun l hl => ?_
      --> l : ℕ;  hl : l ∈ Finset.range (lo_D * lo_D)
      --> ⊢ lo_RR k l * bb a u l = ∑ x ∈ Finset.range n, lo_RR k l * lo_A l x * c x
      rw [← hc l (Finset.mem_range.1 hl), Finset.mul_sum]
      --> ⊢ ∑ i ∈ Finset.range n, lo_RR k l * (lo_A l i * c i) = ∑ x ∈ Finset.range n, lo_RR k l * lo_A l x * c x
      refine Finset.sum_congr rfl fun _ _ => by ring
    have s : ∀ i, ∑ j ∈ range n, c i * lo_ARA i j * c j = ∑ k ∈ range n, c i * lo_A k i * ∑ j ∈ range n, lo_RA k j * c j := by
      intro i
      --> i : ℕ
      simp only [lo_ARA, Finset.mul_sum, Finset.sum_mul]
      --> ⊢ ∑ x ∈ Finset.range n, ∑ i_1 ∈ Finset.range (lo_D * lo_D), c i * (lo_A i_1 i * lo_RA i_1 x) * c x = ∑ x ∈ Finset.range n, ∑ i_1 ∈ Finset.range n, c i * lo_A x i * (lo_RA x i_1 * c i_1)
      rw [Finset.sum_comm]
      --> ⊢ ∑ y ∈ Finset.range (lo_D * lo_D), ∑ x ∈ Finset.range n, c i * (lo_A y i * lo_RA y x) * c x = …
      refine Finset.sum_congr rfl fun _ _ => Finset.sum_congr rfl fun _ _ => by ring
    simp only [s]
    --> ⊢ … = ∑ x ∈ Finset.range n, ∑ k ∈ Finset.range n, c x * lo_A k x * ∑ j ∈ Finset.range n, lo_RA k j * c j
    rw [Finset.sum_comm (f := fun i k => c i * lo_A k i * ∑ j ∈ range n, lo_RA k j * c j)]
    --> ⊢ … = ∑ y ∈ Finset.range n, ∑ x ∈ Finset.range n, c x * lo_A y x * ∑ j ∈ Finset.range n, lo_RA y j * c j
    refine Finset.sum_congr rfl fun k hk => ?_
    --> k : ℕ;  hk : k ∈ Finset.range n
    --> ⊢ ∑ j ∈ Finset.range n, lo_RR k j * (bb a u k * bb a u j) = ∑ x ∈ Finset.range n, c x * lo_A k x * ∑ j ∈ Finset.range n, lo_RA k j * c j
    rw [← Finset.sum_mul, ← r]
    --> ⊢ … = (∑ i ∈ Finset.range n, c i * lo_A k i) * ∑ l ∈ Finset.range n, lo_RR k l * bb a u l
    have b : bb a u k = ∑ i ∈ range n, c i * lo_A k i := by
      rw [← hc k (Finset.mem_range.1 hk)]
      --> ⊢ ∑ j ∈ Finset.range n, lo_A k j * c j = ∑ i ∈ Finset.range n, c i * lo_A k i
      exact Finset.sum_congr rfl fun _ _ => mul_comm _ _
    rw [← b, Finset.mul_sum]
    --> ⊢ … = ∑ i ∈ Finset.range n, bb a u k * (lo_RR k i * bb a u i)
    refine Finset.sum_congr rfl fun _ _ => by ring
  simp only [mul_sub, sub_mul, Finset.sum_sub_distrib] at P
  rw [e1, e2]
  --> ⊢ ∑ i ∈ Finset.range n, ∑ j ∈ Finset.range n, c i * lo_ARA i j * c j ≤ 2 * … - ∑ i ∈ Finset.range n, ∑ j ∈ Finset.range n, c i * lo_A i j * c j
  linarith

theorem pair_sum (h : LowT.Facts) (h1 : LowOne.Facts) (hG : LowGau.Facts) (h2 : LowPair.Facts) {u : Config 2 → ℝ} (hu : Test u) :
    ∑ a ∈ range 13, ∑ i ∈ range (lo_D * lo_D), ∑ j ∈ range (lo_D * lo_D), lo_RR i j * (bb a u i * bb a u j) ≤
      ∫ y, (mix h).rem ‖y 0 - y 1‖ * u y ^ 2 := by
  refine (Finset.sum_le_sum fun a _ => pair_low h h1 hG h2 a hu).trans ?_
  --> ⊢ ∑ i ∈ Finset.range 13, ∫ (y : Config 2), inB i y * ((mix h).rem ‖y 0 - y 1‖ * u y ^ 2) ≤ …
  have i0 : Integrable fun y : Config 2 => (mix h).rem ‖y 0 - y 1‖ * (u y * u y) := int_mul (weight_rem h) (show Test fun y => u y * u y by fun_prop)
  have i1 : Integrable fun y : Config 2 => (mix h).rem ‖y 0 - y 1‖ * u y ^ 2 := i0.congr (.of_forall fun y => by simp only [sq])
  have im : ∀ a ∈ range 13, Integrable fun y : Config 2 => inB a y * ((mix h).rem ‖y 0 - y 1‖ * u y ^ 2) := fun a _ =>
    i1.bdd_mul (c := 1) (meas_inB a).aestronglyMeasurable (.of_forall fun y => by unfold inB; /-> a : ℕ;  x✝ : a ∈ Finset.range 13;  y : Config 2  ⊢ ‖if ‖y 0 - Geo.P a‖ < lo_t lo_N ∧ ‖y 1 - Geo.P a‖ < lo_t lo_N then 1 else 0‖ ≤ 1 -/ split_ifs <;> simp)
  rw [← integral_finsetSum _ im]
  --> ⊢ ∫ (a : Config 2), ∑ i ∈ Finset.range 13, inB i a * ((mix h).rem ‖a 0 - a 1‖ * u a ^ 2) ∂volume ≤ …
  refine integral_mono_ae (integrable_finsetSum _ im) i1 ?_
  --> ⊢ (fun a => …) ≤ᵐ[volume] fun y => (mix h).rem ‖y 0 - y 1‖ * u y ^ 2
  filter_upwards [ae_distinct (N := 2)] with y hy
  --> y : Config 2;  hy : ∀ (i j : Fin 2), i ≠ j → y i ≠ y j
  --> ⊢ ∑ i ∈ Finset.range 13, inB i y * ((mix h).rem ‖y 0 - y 1‖ * u y ^ 2) ≤ (mix h).rem ‖y 0 - y 1‖ * u y ^ 2
  have r0 : 0 < ‖y 0 - y 1‖ := norm_pos_iff.2 (sub_ne_zero.2 (hy 0 1 (by simp)))
  have m0 := mul_nonneg (rem_nonneg h h2 r0) (sq_nonneg (u y))
  --> m0 : 0 ≤ (mix h).rem ‖y 0 - y 1‖ * u y ^ 2
  rw [← Finset.sum_mul]
  --> ⊢ (∑ i ∈ Finset.range 13, inB i y) * ((mix h).rem ‖y 0 - y 1‖ * u y ^ 2) ≤ (mix h).rem ‖y 0 - y 1‖ * u y ^ 2
  refine mul_le_of_le_one_left m0 ?_
  --> ⊢ ∑ i ∈ Finset.range 13, inB i y ≤ 1
  have hR : lo_t lo_N ≤ 2.95 := h1.2.2.2.2.1
  by_cases ex : ∃ a ∈ range 13, ‖y 0 - Geo.P a‖ < lo_t lo_N
  --> ex : ∃ a ∈ Finset.range 13, ‖y 0 - Geo.P a‖ < lo_t lo_N
  · obtain ⟨a, ha, hx⟩ := ex
    --> a : ℕ;  ha : a ∈ Finset.range 13;  hx : ‖y 0 - Geo.P a‖ < lo_t lo_N
    rw [Finset.sum_eq_single_of_mem a ha fun b hb hab => ?_]
    --> ⊢ inB a y ≤ 1
    · unfold inB; /-> ⊢ (if ‖y 0 - Geo.P a‖ < lo_t lo_N ∧ ‖y 1 - Geo.P a‖ < lo_t lo_N then 1 else 0) ≤ 1 -/ split_ifs <;> norm_num
    --> b : ℕ;  hb : b ∈ Finset.range 13;  hab : b ≠ a  ⊢ inB b y = 0
    · have := Geo.sep a (Finset.mem_range.1 ha) b (Finset.mem_range.1 hb) hab.symm
      --> this : 5.9 ≤ ‖Geo.P a - Geo.P b‖
      have tr := norm_sub_le_norm_sub_add_norm_sub (Geo.P a) (y 0) (Geo.P b)
      --> tr : ‖Geo.P a - Geo.P b‖ ≤ ‖Geo.P a - y 0‖ + ‖y 0 - Geo.P b‖
      rw [norm_sub_rev (Geo.P a) (y 0)] at tr
      --> tr : ‖Geo.P a - Geo.P b‖ ≤ ‖y 0 - Geo.P a‖ + ‖y 0 - Geo.P b‖
      unfold inB
      --> ⊢ (if ‖y 0 - Geo.P b‖ < lo_t lo_N ∧ ‖y 1 - Geo.P b‖ < lo_t lo_N then 1 else 0) = 0
      rw [if_neg]
      --> ⊢ ¬(‖y 0 - Geo.P b‖ < lo_t lo_N ∧ ‖y 1 - Geo.P b‖ < lo_t lo_N)
      rintro ⟨h0, -⟩
      --> h0 : ‖y 0 - Geo.P b‖ < lo_t lo_N  ⊢ False
      norm_num at hR this
      --> hR : lo_t lo_N ≤ 59 / 20;  this : 59 / 10 ≤ ‖Geo.P a - Geo.P b‖
      linarith
  --> ex : ¬∃ a ∈ Finset.range 13, ‖y 0 - Geo.P a‖ < lo_t lo_N
  · push Not at ex
    --> ex : ∀ a ∈ Finset.range 13, lo_t lo_N ≤ ‖y 0 - Geo.P a‖
    rw [Finset.sum_eq_zero fun b hb => by unfold inB; /-> b : ℕ;  hb : b ∈ Finset.range 13  ⊢ (if ‖y 0 - Geo.P b‖ < lo_t lo_N ∧ ‖y 1 - Geo.P b‖ < lo_t lo_N then 1 else 0) = 0 -/ rw [if_neg fun h => not_lt.2 (ex b hb) h.1]]
    --> ⊢ 0 ≤ 1
    norm_num

end Low
end
end

-- Module LowEnd
section
open MeasureTheory Set Real QM Numerics
noncomputable section
namespace Low
open Finset (range)

theorem jr_eq {l : ℕ} (hl : l < 3) {b : ℝ} (hb : 0 < b) : ∫ r in Ioi (0 : ℝ), r ^ (2 * l + 2) * exp (-b * r ^ 2) = lo_jr l b := by
  have g := integral_rpow_mul_exp_neg_mul_rpow (p := 2) (q := (2 * l + 2 : ℕ)) (b := b) (by norm_num) (by have : (0 : ℝ) ≤ ((2 * l + 2 : ℕ) : ℝ) := Nat.cast_nonneg _; linarith) hb
  --> g : ∫ (x : ℝ) in Ioi 0, x ^ ↑(2 * l + 2) * rexp (-b * x ^ 2) = b ^ (-(↑(2 * l + 2) + 1) / 2) * (1 / 2) * Gamma ((↑(2 * l + 2) + 1) / 2)
  have e : ∀ r : ℝ, r ^ (2 * l + 2) * exp (-b * r ^ 2) = r ^ ((2 * l + 2 : ℕ) : ℝ) * exp (-b * r ^ (2 : ℝ)) := by
    intro r; /-> r : ℝ -/ rw [Real.rpow_natCast, Real.rpow_two]
  simp only [e, g]
  --> ⊢ b ^ (-(↑(2 * l + 2) + 1) / 2) * (1 / 2) * Gamma ((↑(2 * l + 2) + 1) / 2) = lo_jr l b
  have h : (((2 * l + 2 : ℕ) : ℝ) + 1) / 2 = ((l + 1 : ℕ) : ℝ) + 1 / 2 := by push_cast; /-> ⊢ (2 * ↑l + 2 + 1) / 2 = ↑l + 1 + 1 / 2 -/ ring
  have h' : -(((2 * l + 2 : ℕ) : ℝ) + 1) / 2 = -((l + 1 : ℕ) : ℝ) + -(1 / 2) := by push_cast; /-> ⊢ -(2 * ↑l + 2 + 1) / 2 = -(↑l + 1) + -(1 / 2) -/ ring
  rw [h', h, Real.Gamma_nat_add_half, Real.rpow_add hb, Real.rpow_neg hb.le, Real.rpow_natCast, Real.rpow_neg hb.le, ← Real.sqrt_eq_rpow]
  --> ⊢ (b ^ (l + 1))⁻¹ * (√b)⁻¹ * (1 / 2) * (↑(2 * (l + 1) - 1).doubleFactorial * √π / 2 ^ (l + 1)) = lo_jr l b
  have s : √(π / b) ^ 3 = √π ^ 3 / √b ^ 3 := by rw [Real.sqrt_div pi_pos.le, div_pow]
  have sb := Real.sq_sqrt hb.le
  --> sb : √b ^ 2 = b
  have sp := Real.sq_sqrt pi_pos.le
  --> sp : √π ^ 2 = π
  have b0 : √b ≠ 0 := by positivity
  rw [lo_jr, s]
  --> ⊢ … = √π ^ 3 / √b ^ 3 / (4 * π) * if l = 0 then 1 else if l = 1 then 3 / (2 * b) else 15 / (4 * b ^ 2)
  have p3 : √π ^ 3 = π * √π := by rw [pow_succ, sp]
  have b3 : √b ^ 3 = b * √b := by rw [pow_succ, sb]
  rw [p3, b3]
  --> ⊢ … = π * √π / (b * √b) / (4 * π) * …
  interval_cases l <;> simp [Nat.doubleFactorial] <;> field_simp <;> norm_num

theorem rapid_sq {f : Space → ℝ} (hf : Rapid f) : Integrable fun x => f x * f x := by fun_prop

def gF (l i : ℕ) (r : ℝ) : ℝ := ∑ j ∈ range (lo_nl l), lo_C l i j * exp (-lo_a l j * r ^ 2)

section
variable (h : LowT.Facts) (h1 : LowOne.Facts) (hG : LowGau.Facts)
include h1 hG

theorem Gm_eq {p : ℕ} (hp : p < lo_D) (x : Space) : Gm p x = timesHarmonic (fun r => r ^ lo_pl p * gF (lo_pl p) (lo_pi p) r) (lo_pl p) ((lo_pm p : ℤ) - lo_pl p) x := by
  obtain ⟨-, -, -, -, -, -, -, -, -, nl, cz, mD, wl, wm, wi, pm, -⟩ := id h1
  --> nl : ∀ l < 3, lo_nl l ≤ lo_M;  cz : ∀ l < 3, ∀ i < lo_M, ∀ j < lo_P, lo_C l i j = 0 ∨ i < lo_nl l
  --> mD : ∀ l < 3, ∀ m < 2 * l + 1, ∀ i < lo_nl l, lo_md l m i < lo_D
  --> wl : ∀ l < 3, ∀ m < 2 * l + 1, ∀ i < lo_nl l, lo_pl (lo_md l m i) = l
  --> wm : ∀ l < 3, ∀ m < 2 * l + 1, ∀ i < lo_nl l, lo_pm (lo_md l m i) = m
  --> wi : ∀ l < 3, ∀ m < 2 * l + 1, ∀ i < lo_nl l, lo_pi (lo_md l m i) = i
  --> pm : ∀ p < lo_D, lo_pm p ≤ 2 * lo_pl p
  have pl := hG.2.1 p hp
  --> pl : lo_pl p < 3
  have hm : lo_pm p < 2 * lo_pl p + 1 := by have := pm p hp; omega
  rw [timesHarmonic_pow_mul (by rw [Finset.mem_Icc]; omega), gF, Gm, Finset.sum_mul]
  --> ⊢ ∑ j ∈ Finset.range (lo_nj p), lo_cm p j * Bf (lo_mj p j) x = ∑ i ∈ Finset.range (lo_nl (lo_pl p)), lo_C (lo_pl p) (lo_pi p) i * rexp (-lo_a (lo_pl p) i * ‖x‖ ^ 2) * solidHarmonic (lo_pl p) (↑(lo_pm p) - ↑(lo_pl p)) x
  refine Finset.sum_congr rfl fun j hj => ?_
  --> j : ℕ;  hj : j ∈ Finset.range (lo_nl (lo_pl p))
  --> ⊢ lo_cm p j * Bf (lo_mj p j) x = lo_C (lo_pl p) (lo_pi p) j * rexp (-lo_a (lo_pl p) j * ‖x‖ ^ 2) * …
  have hj := Finset.mem_range.1 hj
  --> hj : j < lo_nl (lo_pl p)
  rw [Bf, lo_al, show lo_pl (lo_mj p j) = lo_pl p from wl _ pl _ hm j hj, show lo_pm (lo_mj p j) = lo_pm p from wm _ pl _ hm j hj,
    show lo_pi (lo_mj p j) = j from wi _ pl _ hm j hj, lo_cm]; /-> ⊢ lo_C (lo_pl p) (lo_pi p) j * (rexp (-lo_a (lo_pl p) j * ‖x‖ ^ 2) * …) = lo_C (lo_pl p) (lo_pi p) j * rexp (-lo_a (lo_pl p) j * ‖x‖ ^ 2) * solidHarmonic (lo_pl p) (↑(lo_pm p) - ↑(lo_pl p)) x -/ ring

theorem Gm_overlap {p q : ℕ} (hp : p < lo_D) (hq : q < lo_D) : ∫ x, Gm p x * Gm q x =
    if lo_pl p = lo_pl q ∧ lo_pm p = lo_pm q then lo_ov (lo_pl p) (lo_pi p) (lo_pi q) else 0 := by
  obtain ⟨-, -, -, -, -, -, -, -, -, nl, cz, mD, wl, wm, wi, pm, -⟩ := id h1
  --> nl : ∀ l < 3, lo_nl l ≤ lo_M;  cz : ∀ l < 3, ∀ i < lo_M, ∀ j < lo_P, lo_C l i j = 0 ∨ i < lo_nl l
  --> mD : ∀ l < 3, ∀ m < 2 * l + 1, ∀ i < lo_nl l, lo_md l m i < lo_D
  --> wl : ∀ l < 3, ∀ m < 2 * l + 1, ∀ i < lo_nl l, lo_pl (lo_md l m i) = l
  --> wm : ∀ l < 3, ∀ m < 2 * l + 1, ∀ i < lo_nl l, lo_pm (lo_md l m i) = m
  --> wi : ∀ l < 3, ∀ m < 2 * l + 1, ∀ i < lo_nl l, lo_pi (lo_md l m i) = i
  --> pm : ∀ p < lo_D, lo_pm p ≤ 2 * lo_pl p
  have pl := hG.2.1 p hp
  --> pl : lo_pl p < 3
  have tp := Gm_trial h1 hG hp
  --> tp : Trial (Gm p)
  have tq := Gm_trial h1 hG hq
  --> tq : Trial (Gm q)
  have int : Integrable fun x => Gm p x * Gm q x := by fun_prop
  simp only [Gm_eq h1 hG hp, Gm_eq h1 hG hq] at int ⊢
  --> int : Integrable (fun x => timesHarmonic (fun r => r ^ lo_pl p * gF (lo_pl p) (lo_pi p) r) (lo_pl p) (↑(lo_pm p) - ↑(lo_pl p)) x * timesHarmonic (fun r => r ^ lo_pl q * gF (lo_pl q) (lo_pi q) r) (lo_pl q) (↑(lo_pm q) - ↑(lo_pl q)) x) volume
  --> ⊢ ∫ (x : Space), timesHarmonic (fun r => r ^ lo_pl p * gF (lo_pl p) (lo_pi p) r) (lo_pl p) (↑(lo_pm p) - ↑(lo_pl p)) x * timesHarmonic (fun r => r ^ lo_pl q * gF (lo_pl q) (lo_pi q) r) (lo_pl q) (↑(lo_pm q) - ↑(lo_pl q)) x = …
  have mp := pm p hp
  --> mp : lo_pm p ≤ 2 * lo_pl p
  have mq := pm q hq
  --> mq : lo_pm q ≤ 2 * lo_pl q
  rw [integral_timesHarmonic_mul_timesHarmonic (by rw [Finset.mem_Icc]; omega) (by rw [Finset.mem_Icc]; omega) int]
  --> ⊢ (if lo_pl p = lo_pl q ∧ ↑(lo_pm p) - ↑(lo_pl p) = ↑(lo_pm q) - ↑(lo_pl q) then ∫ (r : ℝ) in Ioi 0, r ^ 2 * (… * (r ^ lo_pl q * gF (lo_pl q) (lo_pi q) r)) else 0) = …
  by_cases hl : lo_pl p = lo_pl q ∧ lo_pm p = lo_pm q
  --> hl : lo_pl p = lo_pl q ∧ lo_pm p = lo_pm q
  · rw [if_pos hl, if_pos ⟨hl.1, by rw [hl.1, hl.2]⟩, ← hl.1]
    --> ⊢ ∫ (r : ℝ) in Ioi 0, r ^ 2 * (… * (r ^ lo_pl p * gF (lo_pl p) (lo_pi q) r)) = lo_ov (lo_pl p) (lo_pi p) (lo_pi q)
    have ap : ∀ j ∈ range (lo_nl (lo_pl p)), 0 < lo_a (lo_pl p) j := by
      intro j hj
      --> j : ℕ;  hj : j ∈ Finset.range (lo_nl (lo_pl p))
      have hj := Finset.mem_range.1 hj
      --> hj : j < lo_nl (lo_pl p)
      have hm : lo_pm p < 2 * lo_pl p + 1 := by omega
      have := hG.1 _ (mD _ pl _ hm j hj)
      --> this : 0 < lo_a (lo_pl (lo_md (lo_pl p) (lo_pm p) j)) (lo_pi (lo_md (lo_pl p) (lo_pm p) j))
      rwa [wl _ pl _ hm j hj, wi _ pl _ hm j hj] at this
    have e : ∀ r : ℝ, r ^ 2 * (r ^ lo_pl p * gF (lo_pl p) (lo_pi p) r * (r ^ lo_pl p * gF (lo_pl p) (lo_pi q) r)) =
        ∑ a ∈ range (lo_nl (lo_pl p)), ∑ b ∈ range (lo_nl (lo_pl p)), lo_C (lo_pl p) (lo_pi p) a * lo_C (lo_pl p) (lo_pi q) b *
          (r ^ (2 * lo_pl p + 2) * exp (-(lo_a (lo_pl p) a + lo_a (lo_pl p) b) * r ^ 2)) := by
      intro r
      --> r : ℝ
      have : r ^ 2 * (r ^ lo_pl p * gF (lo_pl p) (lo_pi p) r * (r ^ lo_pl p * gF (lo_pl p) (lo_pi q) r)) = r ^ (2 * lo_pl p + 2) * (gF (lo_pl p) (lo_pi p) r * gF (lo_pl p) (lo_pi q) r) := by ring
      rw [this, gF, gF, Finset.sum_mul_sum, Finset.mul_sum]
      --> ⊢ ∑ i ∈ Finset.range (lo_nl (lo_pl p)), r ^ (2 * lo_pl p + 2) * ∑ j ∈ Finset.range (lo_nl (lo_pl p)), lo_C (lo_pl p) (lo_pi p) i * rexp (-lo_a (lo_pl p) i * r ^ 2) * (lo_C (lo_pl p) (lo_pi q) j * rexp (-lo_a (lo_pl p) j * r ^ 2)) = …
      refine Finset.sum_congr rfl fun a _ => ?_
      --> a : ℕ;  x✝ : a ∈ Finset.range (lo_nl (lo_pl p))
      --> ⊢ r ^ (2 * lo_pl p + 2) * ∑ j ∈ Finset.range (lo_nl (lo_pl p)), lo_C (lo_pl p) (lo_pi p) a * rexp (-lo_a (lo_pl p) a * r ^ 2) * … = …
      rw [Finset.mul_sum]
      --> ⊢ ∑ i ∈ Finset.range (lo_nl (lo_pl p)), r ^ (2 * lo_pl p + 2) * (… * (lo_C (lo_pl p) (lo_pi q) i * rexp (-lo_a (lo_pl p) i * r ^ 2))) = …
      refine Finset.sum_congr rfl fun b _ => ?_
      --> b : ℕ;  x✝ : b ∈ Finset.range (lo_nl (lo_pl p))
      --> ⊢ r ^ (2 * lo_pl p + 2) * (… * (lo_C (lo_pl p) (lo_pi q) b * rexp (-lo_a (lo_pl p) b * r ^ 2))) = …
      rw [neg_add, add_mul, exp_add]; /-> ⊢ … = … * (r ^ (2 * lo_pl p + 2) * (rexp (-lo_a (lo_pl p) a * r ^ 2) * rexp (-lo_a (lo_pl p) b * r ^ 2))) -/ ring
    have i : ∀ b : ℝ, 0 < b → IntegrableOn (fun r : ℝ => r ^ (2 * lo_pl p + 2) * exp (-b * r ^ 2)) (Ioi 0) := by
      intro b hb
      --> b : ℝ;  hb : 0 < b
      have := integrable_rpow_mul_exp_neg_mul_sq hb (s := (2 * lo_pl p + 2 : ℕ)) (by have : (0 : ℝ) ≤ ((2 * lo_pl p + 2 : ℕ) : ℝ) := Nat.cast_nonneg _; /-> ⊢ -1 < ↑(2 * lo_pl p + 2) -/ linarith)
      --> this : Integrable (fun x => x ^ ↑(2 * lo_pl p + 2) * rexp (-b * x ^ 2)) volume
      refine this.integrableOn.congr_fun (fun r _ => ?_) measurableSet_Ioi
      --> r : ℝ;  x✝ : r ∈ Ioi 0
      --> ⊢ (fun x => x ^ ↑(2 * lo_pl p + 2) * rexp (-b * x ^ 2)) r = r ^ (2 * lo_pl p + 2) * rexp (-b * r ^ 2)
      simp only [Real.rpow_natCast]
    simp only [e]
    --> ⊢ ∫ (r : ℝ) in Ioi 0, ∑ a ∈ Finset.range (lo_nl (lo_pl p)), ∑ b ∈ Finset.range (lo_nl (lo_pl p)), lo_C (lo_pl p) (lo_pi p) a * lo_C (lo_pl p) (lo_pi q) b * (r ^ (2 * lo_pl p + 2) * rexp (-(lo_a (lo_pl p) a + lo_a (lo_pl p) b) * r ^ 2)) = lo_ov (lo_pl p) (lo_pi p) (lo_pi q)
    rw [integral_finsetSum _ fun a ha => integrable_finsetSum _ fun b hb => (i _ (add_pos (ap a ha) (ap b hb))).const_mul _, lo_ov]
    --> ⊢ ∑ i ∈ Finset.range (lo_nl (lo_pl p)), ∫ (a : ℝ) in Ioi 0, ∑ i_1 ∈ Finset.range (lo_nl (lo_pl p)), lo_C (lo_pl p) (lo_pi p) i * lo_C (lo_pl p) (lo_pi q) i_1 * (a ^ (2 * lo_pl p + 2) * rexp (-(lo_a (lo_pl p) i + lo_a (lo_pl p) i_1) * a ^ 2)) ∂volume = ∑ a ∈ Finset.range (lo_nl (lo_pl p)), ∑ b ∈ Finset.range (lo_nl (lo_pl p)), … * lo_jr (lo_pl p) …
    refine Finset.sum_congr rfl fun a ha => ?_
    --> a : ℕ;  ha : a ∈ Finset.range (lo_nl (lo_pl p))
    --> ⊢ ∫ (a_1 : ℝ) in Ioi 0, ∑ i ∈ Finset.range (lo_nl (lo_pl p)), lo_C (lo_pl p) (lo_pi p) a * lo_C (lo_pl p) (lo_pi q) i * (a_1 ^ (2 * lo_pl p + 2) * rexp (-(lo_a (lo_pl p) a + lo_a (lo_pl p) i) * a_1 ^ 2)) ∂volume = …
    rw [integral_finsetSum _ fun b hb => (i _ (add_pos (ap a ha) (ap b hb))).const_mul _]
    --> ⊢ ∑ i ∈ Finset.range (lo_nl (lo_pl p)), ∫ (a_1 : ℝ) in Ioi 0, … ∂volume = …
    refine Finset.sum_congr rfl fun b hb => ?_
    --> b : ℕ;  hb : b ∈ Finset.range (lo_nl (lo_pl p))
    --> ⊢ ∫ (a_1 : ℝ) in Ioi 0, … * (a_1 ^ (2 * lo_pl p + 2) * rexp (-… * a_1 ^ 2)) ∂volume = lo_C (lo_pl p) (lo_pi p) a * lo_C (lo_pl p) (lo_pi q) b * lo_jr (lo_pl p) (lo_a (lo_pl p) a + lo_a (lo_pl p) b)
    rw [integral_const_mul, jr_eq pl (add_pos (ap a ha) (ap b hb))]
  --> hl : ¬(lo_pl p = lo_pl q ∧ lo_pm p = lo_pm q)
  · rw [if_neg hl, if_neg]
    --> ⊢ ¬(lo_pl p = lo_pl q ∧ ↑(lo_pm p) - ↑(lo_pl p) = ↑(lo_pm q) - ↑(lo_pl q))
    rintro ⟨a, b⟩
    --> a : lo_pl p = lo_pl q;  b : ↑(lo_pm p) - ↑(lo_pl p) = ↑(lo_pm q) - ↑(lo_pl q)  ⊢ False
    exact hl ⟨a, by omega⟩

include h in
theorem overlap_le (hS : LowSum.Facts) (a : ℕ) (y : ℕ → ℝ) :
    ∑ p ∈ range lo_D, ∑ q ∈ range lo_D, y p * (∫ x, md a p x * md a q x) * y q ≤ ∑ p ∈ range lo_D, y p ^ 2 := by
  have R := fun p hp => rapid_md h h1 a (p := p) hp
  --> R : ∀ p < lo_D, Rapid (md a p)
  have G := fun p hp => Gm_trial h1 hG (p := p) hp
  --> G : ∀ p < lo_D, Trial (Gm p)
  have P := hS.1 y
  have full : ∑ p ∈ range lo_D, ∑ q ∈ range lo_D, y p * (∫ x, Gm p x * Gm q x) * y q ≤ ∑ p ∈ range lo_D, y p ^ 2 := by
    have e : ∑ p ∈ range lo_D, ∑ q ∈ range lo_D, y p * ((if p = q then 1 else 0) - (if lo_pl p = lo_pl q ∧ lo_pm p = lo_pm q then lo_ov (lo_pl p) (lo_pi p) (lo_pi q) else 0)) * y q =
        ∑ p ∈ range lo_D, y p ^ 2 - ∑ p ∈ range lo_D, ∑ q ∈ range lo_D, y p * (∫ x, Gm p x * Gm q x) * y q := by
      rw [← Finset.sum_sub_distrib]
      --> ⊢ … = ∑ x ∈ Finset.range lo_D, (y x ^ 2 - ∑ q ∈ Finset.range lo_D, (y x * ∫ (x_1 : Space), Gm x x_1 * Gm q x_1) * y q)
      refine Finset.sum_congr rfl fun p hp => ?_
      --> p : ℕ;  hp : p ∈ Finset.range lo_D
      --> ⊢ … = y p ^ 2 - ∑ q ∈ Finset.range lo_D, (y p * ∫ (x : Space), Gm p x * Gm q x) * y q
      have d : y p ^ 2 = ∑ q ∈ range lo_D, if p = q then y p * y q else 0 := by rw [Finset.sum_ite_eq, if_pos hp]; /-> ⊢ y p ^ 2 = y p * y p -/ ring
      rw [d, ← Finset.sum_sub_distrib]
      --> ⊢ … = ∑ x ∈ Finset.range lo_D, ((if p = x then y p * y x else 0) - (y p * ∫ (x_1 : Space), Gm p x_1 * Gm x x_1) * y x)
      refine Finset.sum_congr rfl fun q hq => ?_
      --> q : ℕ;  hq : q ∈ Finset.range lo_D
      --> ⊢ … = (if p = q then y p * y q else 0) - (y p * ∫ (x : Space), Gm p x * Gm q x) * y q
      rw [Gm_overlap h1 hG (Finset.mem_range.1 hp) (Finset.mem_range.1 hq)]
      --> ⊢ … = (if p = q then y p * y q else 0) - (y p * if lo_pl p = lo_pl q ∧ lo_pm p = lo_pm q then lo_ov (lo_pl p) (lo_pi p) (lo_pi q) else 0) * y q
      split_ifs <;> ring
    have P' : 0 ≤ ∑ p ∈ range lo_D, ∑ q ∈ range lo_D, y p * ((if p = q then 1 else 0) - (if lo_pl p = lo_pl q ∧ lo_pm p = lo_pm q then lo_ov (lo_pl p) (lo_pi p) (lo_pi q) else 0)) * y q := by
      simpa only [Nat.cast_ite, Nat.cast_one, Nat.cast_zero] using P
    rw [e] at P'
    --> P' : 0 ≤ ∑ p ∈ Finset.range lo_D, y p ^ 2 - ∑ p ∈ Finset.range lo_D, ∑ q ∈ Finset.range lo_D, (y p * ∫ (x : Space), Gm p x * Gm q x) * y q
    linarith
  refine le_trans ?_ full
  --> ⊢ … ≤ ∑ p ∈ Finset.range lo_D, ∑ q ∈ Finset.range lo_D, (y p * ∫ (x : Space), Gm p x * Gm q x) * y q
  have v : ∀ F : ℕ → Space → ℝ, (∀ p < lo_D, Rapid (F p)) → Integrable (fun x => (∑ p ∈ range lo_D, y p * F p x) ^ 2) ∧
      ∑ p ∈ range lo_D, ∑ q ∈ range lo_D, y p * (∫ x, F p x * F q x) * y q = ∫ x, (∑ p ∈ range lo_D, y p * F p x) ^ 2 := by
    intro F hF
    --> F : ℕ → Space → ℝ;  hF : ∀ p < lo_D, Rapid (F p)
    have r : Rapid fun x => ∑ p ∈ range lo_D, y p * F p x := Rapid.sum _ fun p hp => (hF p (Finset.mem_range.1 hp)).const_mul _
    have i : Integrable fun x => (∑ p ∈ range lo_D, y p * F p x) * ∑ p ∈ range lo_D, y p * F p x := rapid_sq r
    refine ⟨by simpa only [sq] using i, ?_⟩
    --> ⊢ ∑ p ∈ Finset.range lo_D, ∑ q ∈ Finset.range lo_D, (y p * ∫ (x : Space), F p x * F q x) * y q = ∫ (x : Space), (∑ p ∈ Finset.range lo_D, y p * F p x) ^ 2
    simp only [sq]
    --> ⊢ … = ∫ (x : Space), … * ∑ p ∈ Finset.range lo_D, y p * F p x
    rw [integral_sum_mul_sum _ _ _ _ fun p hp q hq => by have := hF p (Finset.mem_range.1 hp); have := hF q (Finset.mem_range.1 hq); /-> p : ℕ;  hp : p ∈ Finset.range lo_D;  q : ℕ;  hq : q ∈ Finset.range lo_D;  this✝ : Rapid (F p);  this : Rapid (F q)  ⊢ Integrable (fun x => F p x * F q x) volume -/ fun_prop]
  obtain ⟨i1, e1⟩ := v (md a) R
  --> i1 : Integrable (fun x => (∑ p ∈ Finset.range lo_D, y p * md a p x) ^ 2) volume
  --> e1 : ∑ p ∈ Finset.range lo_D, ∑ q ∈ Finset.range lo_D, (y p * ∫ (x : Space), md a p x * md a q x) * y q = ∫ (x : Space), (∑ p ∈ Finset.range lo_D, y p * md a p x) ^ 2
  obtain ⟨i2, e2⟩ := v Gm fun p hp => (G p hp).rapid
  --> i2 : Integrable (fun x => (∑ p ∈ Finset.range lo_D, y p * Gm p x) ^ 2) volume
  --> e2 : ∑ p ∈ Finset.range lo_D, ∑ q ∈ Finset.range lo_D, (y p * ∫ (x : Space), Gm p x * Gm q x) * y q = ∫ (x : Space), (∑ p ∈ Finset.range lo_D, y p * Gm p x) ^ 2
  rw [e1, e2, ← integral_sub_right_eq_self (fun x => (∑ p ∈ range lo_D, y p * Gm p x) ^ 2) (Geo.P a)]
  --> ⊢ ∫ (x : Space), (∑ p ∈ Finset.range lo_D, y p * md a p x) ^ 2 ≤ ∫ (x : Space), (∑ p ∈ Finset.range lo_D, y p * Gm p (x - Geo.P a)) ^ 2 ∂volume
  refine integral_mono i1 (i2.comp_sub_right _) fun x => ?_
  --> x : Space
  --> ⊢ (∑ p ∈ Finset.range lo_D, y p * md a p x) ^ 2 ≤ (∑ p ∈ Finset.range lo_D, y p * Gm p (x - Geo.P a)) ^ 2
  by_cases hx : ‖x - Geo.P a‖ < lo_t lo_N
  --> hx : ‖x - Geo.P a‖ < lo_t lo_N
  · refine le_of_eq ?_
    --> ⊢ (∑ p ∈ Finset.range lo_D, y p * md a p x) ^ 2 = (∑ p ∈ Finset.range lo_D, y p * Gm p (x - Geo.P a)) ^ 2
    simp only
    congr 1
    --> ⊢ ∑ p ∈ Finset.range lo_D, y p * md a p x = ∑ p ∈ Finset.range lo_D, y p * Gm p (x - Geo.P a)
    exact Finset.sum_congr rfl fun p hp => by rw [md_ball h h1 hG a (Finset.mem_range.1 hp), if_pos hx]
  --> hx : ¬‖x - Geo.P a‖ < lo_t lo_N
  · simp only
    rw [Finset.sum_eq_zero fun p hp => by rw [md_ball h h1 hG a (Finset.mem_range.1 hp), if_neg hx, mul_zero], zero_pow two_ne_zero]
    --> ⊢ 0 ≤ (∑ p ∈ Finset.range lo_D, y p * Gm p (x - Geo.P a)) ^ 2
    exact sq_nonneg _

end

end Low
end
end

-- Module Lower
section
open MeasureTheory Set Real QM Numerics
noncomputable section
namespace Low
open Finset (range)

theorem int_mul' {N : ℕ} {w u : Config N → ℝ} (hw : Weight w) (hu : Test u) : Integrable fun y => w y * (u y * u y) := by fun_prop
theorem rapid_sq' {N : ℕ} {f : Config N → ℝ} (hf : Test f) : Integrable fun x => f x * f x := by fun_prop

theorem weight_rem' (h : LowT.Facts) {N : ℕ} {i j : Fin N} (hij : i ≠ j) : Weight fun x : Config N => (mix h).rem ‖x i - x j‖ := by
  have s : ∀ ν : ℝ, 0 ≤ ν → Weight fun y : Config N => softCoulomb ν ‖y i - y j‖ := fun ν hν =>
    (Slow.of_bounded (by fun_prop) _ fun x => abs_softCoulomb_le hν _).weight
  have k : Weight fun y : Config N => (mix h).ker ‖y i - y j‖ := by
    unfold Mix.ker
    --> ⊢ Weight fun y => ∑ j_1 ∈ Finset.range (mix h).J, (mix h).L j_1 * softCoulomb (1 / √((mix h).s j_1 + (mix h).s j_1)) ‖y i - y j‖
    exact Weight.sum _ fun j hj => Weight.const_mul (s _ (by positivity)) _
  unfold Mix.rem
  --> ⊢ Weight fun x => 1 / ‖x i - x j‖ - (mix h).ker ‖x i - x j‖
  fun_prop

theorem modes (h : LowT.Facts) (h1 : LowOne.Facts) (hG : LowGau.Facts) (hS : LowSum.Facts) {ψ : Config 130 → ℝ} (hψ : Test ψ) (hP : Pauli 65 ψ) (hn : ∫ x, ψ x ^ 2 = 1) (a : ℕ) :
    ∃ m : SpinOrbitals (fun p => p % 2) (spinCount 130 65),
      (∀ p < lo_D, ∀ q < lo_D, D1 m p q = ∑ s ∈ range 2, spinRdm₁ 65 ψ s (md a p) (md a q)) ∧
      ∀ p < lo_D, ∀ q < lo_D, ∀ r < lo_D, ∀ t < lo_D, D2 m p q r t = ∑ s ∈ range 2, ∑ u ∈ range 2, spinRdm₂ 65 ψ s u (md a p) (md a q) (md a r) (md a t) := by
  have R := fun p hp => rapid_md h h1 a (p := p) hp
  --> R : ∀ p < lo_D, Rapid (md a p)
  obtain ⟨m, g1, g2⟩ := exists_spinOrbitals (n := lo_D * 2) (fun p => p % 2) (f := fun p => md a (p / 2)) (by norm_num : 65 ≤ 130) hP hψ.trial.rapid hn
    (fun p hp => R _ (by omega)) (by
      --> ⊢ psd (lo_D * 2) fun p q => SpinOrbitals.δ p q - SpinOrbitals.δ (p % 2) (q % 2) * ∫ (y : Space), md a (p / 2) y * md a (q / 2) y
      intro x
      --> x : ℕ → ℝ
      have o := fun s => overlap_le h h1 hG hS a (fun p => x (2 * p + s))
      --> o : ∀ (s : ℕ), ∑ p ∈ Finset.range lo_D, ∑ q ∈ Finset.range lo_D, (x (2 * p + s) * ∫ (x : Space), md a p x * md a q x) * x (2 * q + s) ≤ ∑ p ∈ Finset.range lo_D, x (2 * p + s) ^ 2
      have e : ∑ p ∈ range (lo_D * 2), ∑ q ∈ range (lo_D * 2), x p * (SpinOrbitals.δ p q - SpinOrbitals.δ (p % 2) (q % 2) * ∫ y, md a (p / 2) y * md a (q / 2) y) * x q =
          ∑ s ∈ range 2, (∑ p ∈ range lo_D, x (2 * p + s) ^ 2 - ∑ p ∈ range lo_D, ∑ q ∈ range lo_D, x (2 * p + s) * (∫ y, md a p y * md a q y) * x (2 * q + s)) := by
        have f : ∀ p ∈ range (lo_D * 2), ∀ q ∈ range (lo_D * 2), x p * (SpinOrbitals.δ p q - SpinOrbitals.δ (p % 2) (q % 2) * ∫ y, md a (p / 2) y * md a (q / 2) y) * x q =
            (fun p s q u => x (2 * p + s) * ((if p = q ∧ s = u then 1 else 0) - (if s = u then 1 else 0) * ∫ y, md a p y * md a q y) * x (2 * q + u)) (p / 2) (p % 2) (q / 2) (q % 2) := by
          intro p _ q _
          --> p : ℕ;  a✝¹ : p ∈ Finset.range (lo_D * 2);  q : ℕ;  a✝ : q ∈ Finset.range (lo_D * 2)
          have e1 : 2 * (p / 2) + p % 2 = p := by omega
          have e2 : 2 * (q / 2) + q % 2 = q := by omega
          have e3 : (p = q) = (p / 2 = q / 2 ∧ p % 2 = q % 2) := by apply propext; /-> ⊢ p = q ↔ p / 2 = q / 2 ∧ p % 2 = q % 2 -/ omega
          simp only [e1, e2, SpinOrbitals.δ, e3]
        rw [Finset.sum_congr rfl fun p hp => Finset.sum_congr rfl fun q hq => f p hp q hq]
        --> ⊢ ∑ p ∈ Finset.range (lo_D * 2), ∑ q ∈ Finset.range (lo_D * 2), (fun p s q u => x (2 * p + s) * ((if p = q ∧ s = u then 1 else 0) - (if s = u then 1 else 0) * ∫ (y : Space), md a p y * md a q y) * x (2 * q + u)) (p / 2) (p % 2) (q / 2) (q % 2) = …
        rw [Finset.sum_congr rfl fun p _ => sum_range_div_mod lo_D 2 fun q u => (fun p s q u => x (2 * p + s) * ((if p = q ∧ s = u then 1 else 0) - (if s = u then 1 else 0) * ∫ y, md a p y * md a q y) * x (2 * q + u)) (p / 2) (p % 2) q u]
        --> ⊢ ∑ p ∈ Finset.range (lo_D * 2), ∑ i ∈ Finset.range lo_D, ∑ j ∈ Finset.range 2, … (p / 2) (p % 2) i j = …
        rw [sum_range_div_mod lo_D 2 fun p s => ∑ q ∈ range lo_D, ∑ u ∈ range 2, (fun p s q u => x (2 * p + s) * ((if p = q ∧ s = u then 1 else 0) - (if s = u then 1 else 0) * ∫ y, md a p y * md a q y) * x (2 * q + u)) p s q u]
        --> ⊢ ∑ i ∈ Finset.range lo_D, ∑ j ∈ Finset.range 2, ∑ q ∈ Finset.range lo_D, ∑ u ∈ Finset.range 2, … i j q u = …
        rw [Finset.sum_comm]
        --> ⊢ ∑ y ∈ Finset.range 2, ∑ x_1 ∈ Finset.range lo_D, ∑ q ∈ Finset.range lo_D, ∑ u ∈ Finset.range 2, … x_1 y q u = …
        refine Finset.sum_congr rfl fun s hs => ?_
        --> s : ℕ;  hs : s ∈ Finset.range 2
        --> ⊢ ∑ x_1 ∈ Finset.range lo_D, ∑ q ∈ Finset.range lo_D, ∑ u ∈ Finset.range 2, … x_1 s q u = … - …
        rw [← Finset.sum_sub_distrib]
        --> ⊢ … = ∑ x_1 ∈ Finset.range lo_D, (x (2 * x_1 + s) ^ 2 - ∑ q ∈ Finset.range lo_D, (x (2 * x_1 + s) * ∫ (y : Space), md a x_1 y * md a q y) * x (2 * q + s))
        refine Finset.sum_congr rfl fun p hp => ?_
        --> p : ℕ;  hp : p ∈ Finset.range lo_D
        --> ⊢ ∑ q ∈ Finset.range lo_D, ∑ u ∈ Finset.range 2, … p s q u = x (2 * p + s) ^ 2 - ∑ q ∈ Finset.range lo_D, (x (2 * p + s) * ∫ (y : Space), md a p y * md a q y) * x (2 * q + s)
        have d : x (2 * p + s) ^ 2 = ∑ q ∈ range lo_D, if p = q then x (2 * p + s) * x (2 * q + s) else 0 := by rw [Finset.sum_ite_eq, if_pos hp]; /-> ⊢ x (2 * p + s) ^ 2 = x (2 * p + s) * x (2 * p + s) -/ ring
        rw [d, ← Finset.sum_sub_distrib]
        --> ⊢ … = ∑ x_1 ∈ Finset.range lo_D, ((if p = x_1 then x (2 * p + s) * x (2 * x_1 + s) else 0) - (x (2 * p + s) * ∫ (y : Space), md a p y * md a x_1 y) * x (2 * x_1 + s))
        refine Finset.sum_congr rfl fun q _ => ?_
        --> q : ℕ;  x✝ : q ∈ Finset.range lo_D
        --> ⊢ … = (if p = q then x (2 * p + s) * x (2 * q + s) else 0) - (x (2 * p + s) * ∫ (y : Space), md a p y * md a q y) * x (2 * q + s)
        rw [Finset.sum_eq_single_of_mem s hs fun u _ hu => by simp [Ne.symm hu]]
        --> ⊢ (fun p s q u => x (2 * p + s) * ((if p = q ∧ s = u then 1 else 0) - (if s = u then 1 else 0) * ∫ (y : Space), md a p y * md a q y) * x (2 * q + u)) p s q s = (if p = q then x (2 * p + s) * x (2 * q + s) else 0) - (x (2 * p + s) * ∫ (y : Space), md a p y * md a q y) * x (2 * q + s)
        simp only [and_true, if_true]
        --> ⊢ x (2 * p + s) * ((if p = q then 1 else 0) - 1 * ∫ (y : Space), md a p y * md a q y) * x (2 * q + s) = …
        split_ifs <;> ring
      rw [e]
      --> ⊢ 0 ≤ ∑ s ∈ Finset.range 2, (∑ p ∈ Finset.range lo_D, x (2 * p + s) ^ 2 - ∑ p ∈ Finset.range lo_D, ∑ q ∈ Finset.range lo_D, (x (2 * p + s) * ∫ (y : Space), md a p y * md a q y) * x (2 * q + s))
      exact Finset.sum_nonneg fun s _ => sub_nonneg.2 (o s))
  --> m : SpinOrbitals (fun p => p % 2) (spinCount 130 65)
  --> g1 : ∀ p < lo_D * 2, ∀ q < lo_D * 2, p % 2 = q % 2 → m.γ p q = spinRdm₁ 65 ψ (p % 2) (md a (p / 2)) (md a (q / 2))
  --> g2 : ∀ p < lo_D * 2, ∀ q < lo_D * 2, ∀ r < lo_D * 2, ∀ s < lo_D * 2, p % 2 = r % 2 → q % 2 = s % 2 → m.Γ p q r s = spinRdm₂ 65 ψ (p % 2) (q % 2) (md a (p / 2)) (md a (q / 2)) (md a (r / 2)) (md a (s / 2))
  refine ⟨m, fun p hp q hq => ?_, fun p hp q hq r hr t ht => ?_⟩
  --> p : ℕ;  hp : p < lo_D;  q : ℕ;  hq : q < lo_D
  --> ⊢ D1 m p q = ∑ s ∈ Finset.range 2, spinRdm₁ 65 ψ s (md a p) (md a q)
  · refine Finset.sum_congr rfl fun s hs => ?_
    --> s : ℕ;  hs : s ∈ Finset.range 2  ⊢ m.γ (2 * p + s) (2 * q + s) = spinRdm₁ 65 ψ s (md a p) (md a q)
    have hs := Finset.mem_range.1 hs
    --> hs : s < 2
    have e : ∀ p, (2 * p + s) % 2 = s ∧ (2 * p + s) / 2 = p := fun p => by omega
    rw [g1 _ (by omega) _ (by omega) (by rw [(e p).1, (e q).1]), (e p).1, (e p).2, (e q).2]
  --> p : ℕ;  hp : p < lo_D;  q : ℕ;  hq : q < lo_D;  r : ℕ;  hr : r < lo_D;  t : ℕ;  ht : t < lo_D
  · refine Finset.sum_congr rfl fun s hs => Finset.sum_congr rfl fun u hu => ?_
    --> s : ℕ;  hs : s ∈ Finset.range 2;  u : ℕ;  hu : u ∈ Finset.range 2
    --> ⊢ m.Γ (2 * p + s) (2 * q + u) (2 * r + s) (2 * t + u) = spinRdm₂ 65 ψ s u (md a p) (md a q) (md a r) (md a t)
    have hs := Finset.mem_range.1 hs
    --> hs : s < 2
    have hu := Finset.mem_range.1 hu
    --> hu : u < 2
    have e : ∀ p, (2 * p + s) % 2 = s ∧ (2 * p + s) / 2 = p := fun p => by omega
    have f : ∀ p, (2 * p + u) % 2 = u ∧ (2 * p + u) / 2 = p := fun p => by omega
    rw [g2 _ (by omega) _ (by omega) _ (by omega) _ (by omega) (by rw [(e p).1, (e r).1]) (by rw [(f q).1, (f t).1]), (e p).1, (e p).2, (e r).2, (f q).1, (f q).2, (f t).2]

theorem pairs (h : LowT.Facts) (h1 : LowOne.Facts) (hG : LowGau.Facts) (h2 : LowPair.Facts) {ψ : Config 130 → ℝ} (hψ : Test ψ) (hP : Pauli 65 ψ) :
    ∑ a ∈ range 13, ∑ p ∈ range lo_D, ∑ q ∈ range lo_D, ∑ r ∈ range lo_D, ∑ t ∈ range lo_D, lo_R p q r t *
      (∑ s ∈ range 2, ∑ u ∈ range 2, spinRdm₂ 65 ψ s u (md a p) (md a q) (md a r) (md a t)) ≤
      ∑ i, ∑ j ∈ .Iio i, ∫ x, (mix h).rem ‖x i - x j‖ * ψ x ^ 2 := by
  have R := fun a p hp => rapid_md h h1 a (p := p) hp
  --> R : ∀ (a p : ℕ), p < lo_D → Rapid (md a p)
  have dp : ∀ i ∈ range (lo_D * lo_D), i / lo_D < lo_D ∧ i % lo_D < lo_D := fun i hi => by
    --> i : ℕ;  hi : i ∈ Finset.range (lo_D * lo_D)  ⊢ i / lo_D < lo_D ∧ i % lo_D < lo_D
    have := Finset.mem_range.1 hi
    --> this : i < lo_D * lo_D
    have D0 : 0 < lo_D := by
      by_contra hn
      --> hn : ¬0 < lo_D  ⊢ False
      have : lo_D = 0 := by omega
      simp [this] at hi
    exact ⟨Nat.div_lt_of_lt_mul this, Nat.mod_lt _ D0⟩
  have L := fun s t => lift_pairs (I := range 13 ×ˢ range (lo_D * lo_D)) (M := fun x y => if x.1 = y.1 then lo_RR x.2 y.2 else 0)
    (f := fun x => md x.1 (x.2 / lo_D)) (g := fun x => md x.1 (x.2 % lo_D)) (w := fun y => (mix h).rem ‖y 0 - y 1‖) s t hP hψ (weight_rem h)
    (fun x hx => ⟨R _ _ (dp _ (Finset.mem_product.1 hx).2).1, R _ _ (dp _ (Finset.mem_product.1 hx).2).2⟩) (fun u hu _ => by
      --> s t : ℕ;  u : (Fin 2 → Space) → ℝ;  hu : Test u;  x✝ : s = t → Pauli 2 u
      --> ⊢ ∑ a ∈ Finset.range 13 ×ˢ Finset.range (lo_D * lo_D), ∑ b ∈ Finset.range 13 ×ˢ Finset.range (lo_D * lo_D), (if a.1 = b.1 then lo_RR a.2 b.2 else 0) * ((∫ (y : Fin 2 → Space), md a.1 (a.2 / lo_D) (y 0) * md a.1 (a.2 % lo_D) (y 1) * u y) * ∫ (y : Fin 2 → Space), md b.1 (b.2 / lo_D) (y 0) * md b.1 (b.2 % lo_D) (y 1) * u y) ≤ ∫ (y : Config 2), (mix h).rem ‖y 0 - y 1‖ * u y ^ 2
      refine le_trans (le_of_eq ?_) (pair_sum h h1 hG h2 hu)
      --> ⊢ … = ∑ a ∈ Finset.range 13, ∑ i ∈ Finset.range (lo_D * lo_D), ∑ j ∈ Finset.range (lo_D * lo_D), lo_RR i j * (bb a u i * bb a u j)
      have := diag (n := 13) (D := lo_D * lo_D) (fun a i b j => -(lo_RR i j * (bb a u i * bb b u j)))
        (G := fun x y => (if x.1 = y.1 then lo_RR x.2 y.2 else 0) * ((∫ z, md x.1 (x.2 / lo_D) (z 0) * md x.1 (x.2 % lo_D) (z 1) * u z) * ∫ z, md y.1 (y.2 / lo_D) (z 0) * md y.1 (y.2 % lo_D) (z 1) * u z))
        (fun a p b q => by simp only [bb]; /-> a p b q : ℕ  ⊢ (if a = b then lo_RR p q else 0) * ((∫ (z : Fin 2 → Space), md a (p / lo_D) (z 0) * md a (p % lo_D) (z 1) * u z) * ∫ (z : Fin 2 → Space), md b (q / lo_D) (z 0) * md b (q % lo_D) (z 1) * u z) = if a = b then - -(lo_RR p q * ((∫ (y : Config 2), md a (p / lo_D) (y 0) * md a (p % lo_D) (y 1) * u y) * ∫ (y : Config 2), md b (q / lo_D) (y 0) * md b (q % lo_D) (y 1) * u y)) else 0 -/ split_ifs <;> ring)
      rw [this]
      --> ⊢ -∑ a ∈ Finset.range 13, ∑ p ∈ Finset.range (lo_D * lo_D), ∑ q ∈ Finset.range (lo_D * lo_D), -(lo_RR p q * (bb a u p * bb a u q)) = …
      simp only [Finset.sum_neg_distrib, neg_neg])
  --> L : ∀ (s t : ℕ), ∑ a ∈ Finset.range 13 ×ˢ Finset.range (lo_D * lo_D), ∑ b ∈ Finset.range 13 ×ˢ Finset.range (lo_D * lo_D), (if a.1 = b.1 then lo_RR a.2 b.2 else 0) * spinRdm₂ 65 ψ s t (md a.1 (a.2 / lo_D)) (md a.1 (a.2 % lo_D)) (md b.1 (b.2 / lo_D)) (md b.1 (b.2 % lo_D)) ≤ ∑ i with spin 65 i = s, ∑ j with spin 65 j = t ∧ j ≠ i, ∫ (x : Config 130), (mix h).rem ‖![x i, x j] 0 - ![x i, x j] 1‖ * ψ x ^ 2
  have e : ∀ s t, ∑ x ∈ range 13 ×ˢ range (lo_D * lo_D), ∑ y ∈ range 13 ×ˢ range (lo_D * lo_D), (if x.1 = y.1 then lo_RR x.2 y.2 else 0) *
      spinRdm₂ 65 ψ s t (md x.1 (x.2 / lo_D)) (md x.1 (x.2 % lo_D)) (md y.1 (y.2 / lo_D)) (md y.1 (y.2 % lo_D)) =
      2 * ∑ a ∈ range 13, ∑ p ∈ range lo_D, ∑ q ∈ range lo_D, ∑ r ∈ range lo_D, ∑ v ∈ range lo_D, lo_R p q r v * spinRdm₂ 65 ψ s t (md a p) (md a q) (md a r) (md a v) := by
    intro s t
    --> s t : ℕ
    rw [diag (n := 13) (D := lo_D * lo_D) (fun a i b j => -(lo_RR i j * spinRdm₂ 65 ψ s t (md a (i / lo_D)) (md a (i % lo_D)) (md b (j / lo_D)) (md b (j % lo_D))))
      (fun a p b q => by split_ifs <;> ring)]
    --> ⊢ -∑ a ∈ Finset.range 13, ∑ p ∈ Finset.range (lo_D * lo_D), ∑ q ∈ Finset.range (lo_D * lo_D), -(lo_RR p q * spinRdm₂ 65 ψ s t (md a (p / lo_D)) (md a (p % lo_D)) (md a (q / lo_D)) (md a (q % lo_D))) = …
    simp only [Finset.sum_neg_distrib, neg_neg]
    --> ⊢ ∑ x ∈ Finset.range 13, ∑ x_1 ∈ Finset.range (lo_D * lo_D), ∑ x_2 ∈ Finset.range (lo_D * lo_D), lo_RR x_1 x_2 * spinRdm₂ 65 ψ s t (md x (x_1 / lo_D)) (md x (x_1 % lo_D)) (md x (x_2 / lo_D)) (md x (x_2 % lo_D)) = …
    rw [Finset.mul_sum]
    --> ⊢ … = ∑ i ∈ Finset.range 13, 2 * ∑ p ∈ Finset.range lo_D, ∑ q ∈ Finset.range lo_D, ∑ r ∈ Finset.range lo_D, ∑ v ∈ Finset.range lo_D, lo_R p q r v * spinRdm₂ 65 ψ s t (md i p) (md i q) (md i r) (md i v)
    refine Finset.sum_congr rfl fun a _ => ?_
    --> a : ℕ;  x✝ : a ∈ Finset.range 13
    --> ⊢ ∑ x ∈ Finset.range (lo_D * lo_D), ∑ x_1 ∈ Finset.range (lo_D * lo_D), lo_RR x x_1 * spinRdm₂ 65 ψ s t (md a (x / lo_D)) (md a (x % lo_D)) (md a (x_1 / lo_D)) (md a (x_1 % lo_D)) = 2 * ∑ p ∈ Finset.range lo_D, ∑ q ∈ Finset.range lo_D, ∑ r ∈ Finset.range lo_D, ∑ v ∈ Finset.range lo_D, lo_R p q r v * spinRdm₂ 65 ψ s t (md a p) (md a q) (md a r) (md a v)
    rw [← split fun p q r v => lo_R p q r v * spinRdm₂ 65 ψ s t (md a p) (md a q) (md a r) (md a v), Finset.mul_sum]
    --> ⊢ … = ∑ i ∈ Finset.range (lo_D * lo_D), 2 * ∑ j ∈ Finset.range (lo_D * lo_D), lo_R (i / lo_D) (i % lo_D) (j / lo_D) (j % lo_D) * spinRdm₂ 65 ψ s t (md a (i / lo_D)) (md a (i % lo_D)) (md a (j / lo_D)) (md a (j % lo_D))
    refine Finset.sum_congr rfl fun i _ => ?_
    --> i : ℕ;  x✝ : i ∈ Finset.range (lo_D * lo_D)
    --> ⊢ ∑ x ∈ Finset.range (lo_D * lo_D), lo_RR i x * spinRdm₂ 65 ψ s t (md a (i / lo_D)) (md a (i % lo_D)) (md a (x / lo_D)) (md a (x % lo_D)) = …
    rw [Finset.mul_sum]
    --> ⊢ … = ∑ i_1 ∈ Finset.range (lo_D * lo_D), 2 * (lo_R (i / lo_D) (i % lo_D) (i_1 / lo_D) (i_1 % lo_D) * spinRdm₂ 65 ψ s t (md a (i / lo_D)) (md a (i % lo_D)) (md a (i_1 / lo_D)) (md a (i_1 % lo_D)))
    refine Finset.sum_congr rfl fun j _ => ?_
    --> j : ℕ;  x✝ : j ∈ Finset.range (lo_D * lo_D)
    --> ⊢ lo_RR i j * spinRdm₂ 65 ψ s t (md a (i / lo_D)) (md a (i % lo_D)) (md a (j / lo_D)) (md a (j % lo_D)) = 2 * (lo_R (i / lo_D) (i % lo_D) (j / lo_D) (j % lo_D) * spinRdm₂ 65 ψ s t (md a (i / lo_D)) (md a (i % lo_D)) (md a (j / lo_D)) (md a (j % lo_D)))
    rw [lo_RR]; /-> ⊢ 2 * … * … = 2 * (lo_R (i / lo_D) (i % lo_D) (j / lo_D) (j % lo_D) * spinRdm₂ 65 ψ s t (md a (i / lo_D)) (md a (i % lo_D)) (md a (j / lo_D)) (md a (j % lo_D))) -/ ring
  have S := Finset.sum_le_sum fun s (_ : s ∈ range 2) => Finset.sum_le_sum fun t (_ : t ∈ range 2) => L s t
  rw [← sum_pairs_by_spin 65 fun i j => ∫ x, (mix h).rem ‖(![x i, x j] : Config 2) 0 - (![x i, x j] : Config 2) 1‖ * ψ x ^ 2] at S
  simp only [e, Matrix.cons_val_zero, Matrix.cons_val_one, ← Finset.mul_sum] at S
  --> S : 2 * ∑ i ∈ Finset.range 2, ∑ i_1 ∈ Finset.range 2, ∑ a ∈ Finset.range 13, ∑ p ∈ Finset.range lo_D, ∑ q ∈ Finset.range lo_D, ∑ r ∈ Finset.range lo_D, ∑ v ∈ Finset.range lo_D, lo_R p q r v * spinRdm₂ 65 ψ i i_1 (md a p) (md a q) (md a r) (md a v) ≤ ∑ i, ∑ j < i, ((∫ (x : Config 130), (mix h).rem ‖x i - x j‖ * ψ x ^ 2) + ∫ (x : Config 130), (mix h).rem ‖x j - x i‖ * ψ x ^ 2)
  have sym : ∀ i j : Fin 130, ∫ x, (mix h).rem ‖x j - x i‖ * ψ x ^ 2 = ∫ x, (mix h).rem ‖x i - x j‖ * ψ x ^ 2 := by
    intro i j; congr 1; funext x; /-> i j : Fin 130;  x : Config 130  ⊢ (mix h).rem ‖x j - x i‖ * ψ x ^ 2 = (mix h).rem ‖x i - x j‖ * ψ x ^ 2 -/ rw [norm_sub_rev]
  simp only [sym, Finset.sum_add_distrib] at S
  --> S : … ≤ (∑ x, ∑ x_1 < x, ∫ (x_2 : Config 130), (mix h).rem ‖x_2 x - x_2 x_1‖ * ψ x_2 ^ 2) + ∑ x, ∑ x_1 < x, ∫ (x_2 : Config 130), (mix h).rem ‖x_2 x - x_2 x_1‖ * ψ x_2 ^ 2
  have c : ∑ a ∈ range 13, ∑ p ∈ range lo_D, ∑ q ∈ range lo_D, ∑ r ∈ range lo_D, ∑ t ∈ range lo_D, lo_R p q r t *
      (∑ s ∈ range 2, ∑ u ∈ range 2, spinRdm₂ 65 ψ s u (md a p) (md a q) (md a r) (md a t)) =
      ∑ s ∈ range 2, ∑ u ∈ range 2, ∑ a ∈ range 13, ∑ p ∈ range lo_D, ∑ q ∈ range lo_D, ∑ r ∈ range lo_D, ∑ v ∈ range lo_D, lo_R p q r v * spinRdm₂ 65 ψ s u (md a p) (md a q) (md a r) (md a v) := by
    simp only [Finset.sum_range_succ _ 1, Finset.sum_range_one, mul_add, Finset.sum_add_distrib]
  rw [c]
  --> ⊢ ∑ s ∈ Finset.range 2, ∑ u ∈ Finset.range 2, ∑ a ∈ Finset.range 13, ∑ p ∈ Finset.range lo_D, ∑ q ∈ Finset.range lo_D, ∑ r ∈ Finset.range lo_D, ∑ v ∈ Finset.range lo_D, lo_R p q r v * spinRdm₂ 65 ψ s u (md a p) (md a q) (md a r) (md a v) ≤ …
  linarith

theorem const_eq (h : LowT.Facts) : lo_const = nuclearRepulsion nuclei - (130 : ℕ) * (mix h).own - (∑ a ∈ range 13, ∑ b ∈ range 13, (mix h).ref ‖Geo.P a - Geo.P b‖) / 2 := by
  have x : ∀ a k, lo_X a k = Geo.X a k := by
    intro a k
    --> a k : ℕ
    simp only [lo_X, Geo.X]
  have d : ∀ a b, ‖Geo.P a - Geo.P b‖ = lo_dist a b := by
    intro a b
    --> a b : ℕ
    simp only [lo_dist, x, Geo.P, EuclideanSpace.norm_eq]
    --> ⊢ √(∑ x, ‖(!₂[Geo.X a 0, Geo.X a 1, Geo.X a 2] - !₂[Geo.X b 0, Geo.X b 1, Geo.X b 2]).ofLp x‖ ^ 2) = √(∑ x ∈ Finset.range 3, (Geo.X a x - Geo.X b x) ^ 2)
    simp [Fin.sum_univ_three, Finset.sum_range_succ]
  have r : ∀ y, (mix h).ref y = lo_rf y := by
    intro y
    --> y : ℝ
    simp only [Mix.ref, Mix.ref₁, lo_rf, softCoulomb_eq_boys]
    rfl
  rw [lo_const, Geo.nuclei_eq, nuclearRepulsion_nucleiOf]
  --> ⊢ ∑ a ∈ Finset.range 13, ∑ b ∈ Finset.range a, ↑(10 * 10) / lo_dist a b - 130 * ∑ j ∈ Finset.range lo_J, lo_L j * (1 / √(2 * π * lo_s j)) - (∑ a ∈ Finset.range 13, ∑ b ∈ Finset.range 13, lo_rf (lo_dist a b)) / 2 = ∑ a ∈ Finset.range 13, ∑ b ∈ Finset.range a, Geo.Z a * Geo.Z b / √(∑ k ∈ Finset.range 3, (Geo.X a k - Geo.X b k) ^ 2) - ↑130 * (mix h).own - …
  have t : (10 : ℝ) * 10 = 100 := by norm_num
  simp only [d, r, Mix.own, lo_dist, x, Geo.Z]
  push_cast
  simp only [t]
  rfl

theorem lower (h : LowT.Facts) (h1 : LowOne.Facts) (hD : LowDual.Facts) (hG : LowGau.Facts) (h2 : LowPair.Facts) (hS : LowSum.Facts) :
    lo_total ≤ quantity := by
  refine ((regular_molecule 130 65 nuclei).le_groundEnergy_iff_states).2 fun ψ hs => ?_
  --> ψ : (Fin 130 → Space) → ℝ;  hs : (molecule 130 65 nuclei).IsState ψ
  --> ⊢ lo_total ≤ (molecule 130 65 nuclei).energy ψ
  obtain ⟨c1, c2, hP, hn⟩ := hs
  --> c1 : ContDiff ℝ (↑⊤) ψ;  c2 : HasCompactSupport ψ;  hP : (molecule 130 65 nuclei).Allowed ψ
  --> hn : ∫ (x : Fin 130 → Space), ψ x ^ 2 = 1
  have hψ : Test ψ := ⟨c1, c2⟩
  have hP : Pauli 65 ψ := hP
  rw [energy_eq (Weight.molecule 65 nuclei) hψ.trial]
  -- the potential energy
  --> ⊢ lo_total ≤ ∑ i, (∫ (x : Config 130), gradSqOf i ψ x) / (2 * (molecule 130 65 nuclei).mass i) + ∫ (x : Fin 130 → Space), (molecule 130 65 nuclei).potential x * ψ x ^ 2
  have wV := weight_V h
  --> wV : Weight (V h)
  have wr := weight_rem h
  --> wr : Weight fun y => (mix h).rem ‖y 0 - y 1‖
  have iψ : Integrable fun x => ψ x ^ 2 := by simpa only [sq] using rapid_sq' hψ
  have iV : ∀ i : Fin 130, Integrable fun x => V h (x i) * ψ x ^ 2 := fun i => by
    --> i : Fin 130  ⊢ Integrable (fun x => V h (x i) * ψ x ^ 2) volume
    have w : Weight fun x : Config 130 => V h (x i) := by fun_prop
    simpa only [sq] using int_mul' w hψ
  have ir : ∀ i : Fin 130, ∀ j ∈ Finset.Iio i, Integrable fun x => (mix h).rem ‖x i - x j‖ * ψ x ^ 2 := fun i j hj => by
    --> i j : Fin 130;  hj : j ∈ Finset.Iio i
    --> ⊢ Integrable (fun x => (mix h).rem ‖x i - x j‖ * ψ x ^ 2) volume
    have hij : i ≠ j := (Finset.mem_Iio.1 hj).ne'
    have w : Weight fun x : Config 130 => (mix h).rem ‖x i - x j‖ := weight_rem' h hij
    simpa only [sq] using int_mul' w hψ
  have ip : Integrable fun x => (molecule 130 65 nuclei).potential x * ψ x ^ 2 := by
    simpa only [sq] using int_mul' (Weight.molecule 65 nuclei) hψ
  have pot : ∑ i, (∫ x, V h (x i) * ψ x ^ 2) + ∑ i, ∑ j ∈ .Iio i, (∫ x, (mix h).rem ‖x i - x j‖ * ψ x ^ 2) + lo_const ≤ ∫ x, (molecule 130 65 nuclei).potential x * ψ x ^ 2 := by
    have e : ∑ i, (∫ x, V h (x i) * ψ x ^ 2) + ∑ i, ∑ j ∈ .Iio i, (∫ x, (mix h).rem ‖x i - x j‖ * ψ x ^ 2) + lo_const =
        ∫ x, (∑ i, V h (x i) * ψ x ^ 2 + ∑ i, ∑ j ∈ .Iio i, (mix h).rem ‖x i - x j‖ * ψ x ^ 2 + lo_const * ψ x ^ 2) := by
      rw [integral_add (f := fun x => ∑ i, V h (x i) * ψ x ^ 2 + ∑ i, ∑ j ∈ .Iio i, (mix h).rem ‖x i - x j‖ * ψ x ^ 2) ((integrable_finsetSum _ fun i _ => iV i).add (integrable_finsetSum _ fun i _ => integrable_finsetSum _ (ir i))) (iψ.const_mul _),
        integral_add (integrable_finsetSum _ fun i _ => iV i) (integrable_finsetSum _ fun i _ => integrable_finsetSum _ (ir i)),
        integral_finsetSum _ fun i _ => iV i, integral_finsetSum _ fun i _ => integrable_finsetSum _ (ir i), integral_const_mul, hn, mul_one]
      --> ⊢ … = ∑ i, ∫ (a : Fin 130 → Space), V h (a i) * ψ a ^ 2 ∂volume + ∑ i, ∫ (a : Fin 130 → Space), ∑ i_1 < i, (mix h).rem ‖a i - a i_1‖ * ψ a ^ 2 ∂volume + lo_const
      congr 2
      --> ⊢ ∑ i, ∑ j < i, ∫ (x : Fin 130 → Space), (mix h).rem ‖x i - x j‖ * ψ x ^ 2 = ∑ i, ∫ (a : Fin 130 → Space), ∑ i_1 < i, (mix h).rem ‖a i - a i_1‖ * ψ a ^ 2 ∂volume
      exact Finset.sum_congr rfl fun i _ => (integral_finsetSum _ (ir i)).symm
    rw [e]
    --> ⊢ ∫ (x : Fin 130 → Space), ∑ i, V h (x i) * ψ x ^ 2 + ∑ i, ∑ j < i, (mix h).rem ‖x i - x j‖ * ψ x ^ 2 + lo_const * ψ x ^ 2 ≤ …
    refine integral_mono (((integrable_finsetSum _ fun i _ => iV i).add (integrable_finsetSum _ fun i _ => integrable_finsetSum _ (ir i))).add (iψ.const_mul _)) ip fun x => ?_
    --> x : Fin 130 → Space
    --> ⊢ ∑ i, V h (x i) * ψ x ^ 2 + ∑ i, ∑ j < i, (mix h).rem ‖x i - x j‖ * ψ x ^ 2 + lo_const * ψ x ^ 2 ≤ (molecule 130 65 nuclei).potential x * ψ x ^ 2
    have p := mul_le_mul_of_nonneg_right (potential_ge (mix h) 65 x) (sq_nonneg (ψ x))
    --> p : (∑ i, ∑ a ∈ Finset.range 13, (mix h).v0 ‖x i - Geo.P a‖ + ∑ i, ∑ j < i, (mix h).rem ‖x i - x j‖ + (nuclearRepulsion nuclei - ↑130 * (mix h).own - (∑ a ∈ Finset.range 13, ∑ b ∈ Finset.range 13, (mix h).ref ‖Geo.P a - Geo.P b‖) / 2)) * ψ x ^ 2 ≤ (molecule 130 65 nuclei).potential x * ψ x ^ 2
    rw [← const_eq h] at p
    --> p : (… + lo_const) * ψ x ^ 2 ≤ …
    refine le_trans (le_of_eq ?_) p
    --> ⊢ … = (∑ i, ∑ a ∈ Finset.range 13, (mix h).v0 ‖x i - Geo.P a‖ + ∑ i, ∑ j < i, (mix h).rem ‖x i - x j‖ + lo_const) * ψ x ^ 2
    simp only [add_mul, Finset.sum_mul, V]
  -- each electron
  have s0 := one_spin h h1 (N := 130) (up := 65) 0 (by norm_num) hψ
  --> s0 : (↑(spinCount 130 65 0) * (lo_mu - 12 * lo_del) * ∫ (x : Config 130), ψ x ^ 2) + ∑ a ∈ Finset.range 13, ∑ p ∈ Finset.range lo_D, ∑ q ∈ Finset.range lo_D, lo_Tm p q * spinRdm₁ 65 ψ 0 (md a p) (md a q) ≤ ∑ i with spin 65 i = 0, ((∫ (x : Config 130), gradSqOf i ψ x) / 2 + ∫ (x : Config 130), V h (x i) * ψ x ^ 2)
  have s1 := one_spin h h1 (N := 130) (up := 65) 1 (by norm_num) hψ
  --> s1 : (↑(spinCount 130 65 1) * (lo_mu - 12 * lo_del) * ∫ (x : Config 130), ψ x ^ 2) + ∑ a ∈ Finset.range 13, ∑ p ∈ Finset.range lo_D, ∑ q ∈ Finset.range lo_D, lo_Tm p q * spinRdm₁ 65 ψ 1 (md a p) (md a q) ≤ ∑ i with spin 65 i = 1, ((∫ (x : Config 130), gradSqOf i ψ x) / 2 + ∫ (x : Config 130), V h (x i) * ψ x ^ 2)
  have both := add_spins (F := fun i => (∫ x, gradSqOf i ψ x) / 2 + ∫ x, V h (x i) * ψ x ^ 2) s0 s1
  rw [hn] at both
  have sc0 : (spinCount 130 65 0 : ℝ) = 65 := by norm_num [spinCount]
  have sc1 : (spinCount 130 65 1 : ℝ) = 65 := by norm_num [spinCount]
  rw [sc0, sc1, Finset.sum_add_distrib] at both
  --> both : 65 * (lo_mu - 12 * lo_del) * 1 + ∑ a ∈ Finset.range 13, ∑ p ∈ Finset.range lo_D, ∑ q ∈ Finset.range lo_D, lo_Tm p q * spinRdm₁ 65 ψ 0 (md a p) (md a q) + (65 * (lo_mu - 12 * lo_del) * 1 + ∑ a ∈ Finset.range 13, ∑ p ∈ Finset.range lo_D, ∑ q ∈ Finset.range lo_D, lo_Tm p q * spinRdm₁ 65 ψ 1 (md a p) (md a q)) ≤ ∑ x, (∫ (x_1 : Config 130), gradSqOf x ψ x_1) / 2 + ∑ x, ∫ (x_1 : Fin 130 → Space), V h (x_1 x) * ψ x_1 ^ 2
  have two := pairs h h1 hG h2 hψ hP
  --> two : ∑ a ∈ Finset.range 13, ∑ p ∈ Finset.range lo_D, ∑ q ∈ Finset.range lo_D, ∑ r ∈ Finset.range lo_D, ∑ t ∈ Finset.range lo_D, lo_R p q r t * ∑ s ∈ Finset.range 2, ∑ u ∈ Finset.range 2, spinRdm₂ 65 ψ s u (md a p) (md a q) (md a r) (md a t) ≤ ∑ i, ∑ j < i, ∫ (x : Config 130), (mix h).rem ‖x i - x j‖ * ψ x ^ 2
  have atom : ∀ a ∈ range 13, lo_low ≤ ∑ p ∈ range lo_D, ∑ q ∈ range lo_D, lo_Tm p q * (∑ s ∈ range 2, spinRdm₁ 65 ψ s (md a p) (md a q)) +
      ∑ p ∈ range lo_D, ∑ q ∈ range lo_D, ∑ r ∈ range lo_D, ∑ t ∈ range lo_D, lo_R p q r t * (∑ s ∈ range 2, ∑ u ∈ range 2, spinRdm₂ 65 ψ s u (md a p) (md a q) (md a r) (md a t)) := by
    intro a _
    --> a : ℕ;  a✝ : a ∈ Finset.range 13
    obtain ⟨m, g1, g2⟩ := modes h h1 hG hS hψ hP hn a
    --> m : SpinOrbitals (fun p => p % 2) (spinCount 130 65)
    --> g1 : ∀ p < lo_D, ∀ q < lo_D, D1 m p q = ∑ s ∈ Finset.range 2, spinRdm₁ 65 ψ s (md a p) (md a q)
    --> g2 : ∀ p < lo_D, ∀ q < lo_D, ∀ r < lo_D, ∀ t < lo_D, D2 m p q r t = ∑ s ∈ Finset.range 2, ∑ u ∈ Finset.range 2, spinRdm₂ 65 ψ s u (md a p) (md a q) (md a r) (md a t)
    refine (dual m hD).trans (le_of_eq ?_)
    --> ⊢ ∑ p ∈ Finset.range lo_D, ∑ q ∈ Finset.range lo_D, lo_Tm p q * D1 m p q + ∑ a ∈ Finset.range lo_D, ∑ b ∈ Finset.range lo_D, ∑ c ∈ Finset.range lo_D, ∑ d ∈ Finset.range lo_D, lo_R a b c d * D2 m a b c d = …
    congr 1
    --> ⊢ ∑ p ∈ Finset.range lo_D, ∑ q ∈ Finset.range lo_D, lo_Tm p q * D1 m p q = ∑ p ∈ Finset.range lo_D, ∑ q ∈ Finset.range lo_D, lo_Tm p q * ∑ s ∈ Finset.range 2, spinRdm₁ 65 ψ s (md a p) (md a q)
    · exact Finset.sum_congr rfl fun p hp => Finset.sum_congr rfl fun q hq => by rw [g1 p (Finset.mem_range.1 hp) q (Finset.mem_range.1 hq)]
    --> ⊢ ∑ a ∈ Finset.range lo_D, ∑ b ∈ Finset.range lo_D, ∑ c ∈ Finset.range lo_D, ∑ d ∈ Finset.range lo_D, lo_R a b c d * D2 m a b c d = ∑ p ∈ Finset.range lo_D, ∑ q ∈ Finset.range lo_D, ∑ r ∈ Finset.range lo_D, ∑ t ∈ Finset.range lo_D, lo_R p q r t * ∑ s ∈ Finset.range 2, ∑ u ∈ Finset.range 2, spinRdm₂ 65 ψ s u (md a p) (md a q) (md a r) (md a t)
    · exact Finset.sum_congr rfl fun p hp => Finset.sum_congr rfl fun q hq => Finset.sum_congr rfl fun r hr => Finset.sum_congr rfl fun t ht => by
        --> p : ℕ;  hp : p ∈ Finset.range lo_D;  q : ℕ;  hq : q ∈ Finset.range lo_D;  r : ℕ
        --> hr : r ∈ Finset.range lo_D;  t : ℕ;  ht : t ∈ Finset.range lo_D  ⊢ lo_R p q r t * D2 m p q r t = …
        rw [g2 p (Finset.mem_range.1 hp) q (Finset.mem_range.1 hq) r (Finset.mem_range.1 hr) t (Finset.mem_range.1 ht)]
  have all := Finset.sum_le_sum atom
  --> all : ∑ i ∈ Finset.range 13, lo_low ≤ ∑ i ∈ Finset.range 13, (∑ p ∈ Finset.range lo_D, ∑ q ∈ Finset.range lo_D, lo_Tm p q * ∑ s ∈ Finset.range 2, spinRdm₁ 65 ψ s (md i p) (md i q) + ∑ p ∈ Finset.range lo_D, ∑ q ∈ Finset.range lo_D, ∑ r ∈ Finset.range lo_D, ∑ t ∈ Finset.range lo_D, lo_R p q r t * ∑ s ∈ Finset.range 2, ∑ u ∈ Finset.range 2, spinRdm₂ 65 ψ s u (md i p) (md i q) (md i r) (md i t))
  rw [Finset.sum_const, Finset.card_range, nsmul_eq_mul, Finset.sum_add_distrib] at all
  --> all : ↑13 * lo_low ≤ ∑ x ∈ Finset.range 13, ∑ p ∈ Finset.range lo_D, ∑ q ∈ Finset.range lo_D, lo_Tm p q * ∑ s ∈ Finset.range 2, spinRdm₁ 65 ψ s (md x p) (md x q) + ∑ x ∈ Finset.range 13, ∑ p ∈ Finset.range lo_D, ∑ q ∈ Finset.range lo_D, ∑ r ∈ Finset.range lo_D, ∑ t ∈ Finset.range lo_D, lo_R p q r t * ∑ s ∈ Finset.range 2, ∑ u ∈ Finset.range 2, spinRdm₂ 65 ψ s u (md x p) (md x q) (md x r) (md x t)
  have t1 : ∑ a ∈ range 13, ∑ p ∈ range lo_D, ∑ q ∈ range lo_D, lo_Tm p q * (∑ s ∈ range 2, spinRdm₁ 65 ψ s (md a p) (md a q)) =
      ∑ a ∈ range 13, ∑ p ∈ range lo_D, ∑ q ∈ range lo_D, lo_Tm p q * spinRdm₁ 65 ψ 0 (md a p) (md a q) + ∑ a ∈ range 13, ∑ p ∈ range lo_D, ∑ q ∈ range lo_D, lo_Tm p q * spinRdm₁ 65 ψ 1 (md a p) (md a q) := by
    simp only [Finset.sum_range_succ _ 1, Finset.sum_range_one, mul_add, Finset.sum_add_distrib]
  rw [t1] at all
  --> all : ↑13 * lo_low ≤ ∑ a ∈ Finset.range 13, ∑ p ∈ Finset.range lo_D, ∑ q ∈ Finset.range lo_D, lo_Tm p q * spinRdm₁ 65 ψ 0 (md a p) (md a q) + ∑ a ∈ Finset.range 13, ∑ p ∈ Finset.range lo_D, ∑ q ∈ Finset.range lo_D, lo_Tm p q * spinRdm₁ 65 ψ 1 (md a p) (md a q) + …
  have kin : ∑ i, (∫ x, gradSqOf i ψ x) / (2 * (molecule 130 65 nuclei).mass i) = ∑ i : Fin 130, (∫ x, gradSqOf i ψ x) / 2 := by
    refine Finset.sum_congr rfl fun i _ => ?_
    --> i : Fin 130;  x✝ : i ∈ Finset.univ
    --> ⊢ (∫ (x : Config 130), gradSqOf i ψ x) / (2 * (molecule 130 65 nuclei).mass i) = (∫ (x : Config 130), gradSqOf i ψ x) / 2
    simp [molecule]
  rw [kin, lo_total]
  --> ⊢ lo_const + 130 * (lo_mu - 12 * lo_del) + 13 * lo_low ≤ ∑ i, … / 2 + …
  push_cast at all
  --> all : 13 * lo_low ≤ …
  linarith

end Low
end
end

-- Module UpCoul
section
open MeasureTheory Set Real
noncomputable section
namespace Up

/-- The integral over the distance. -/
noncomputable def ck (k : ℕ) (r s : ℝ) : ℝ := ∫ u in |r - s|..(r + s), ((r ^ 2 + s ^ 2 - u ^ 2) / 2) ^ k

theorem ck_comm (k : ℕ) (r s : ℝ) : ck k r s = ck k s r := by
  unfold ck
  --> ⊢ ∫ (u : ℝ) in |r - s|..r + s, ((r ^ 2 + s ^ 2 - u ^ 2) / 2) ^ k = ∫ (u : ℝ) in |s - r|..s + r, ((s ^ 2 + r ^ 2 - u ^ 2) / 2) ^ k
  rw [abs_sub_comm, add_comm r s]
  --> ⊢ ∫ (u : ℝ) in |s - r|..s + r, ((r ^ 2 + s ^ 2 - u ^ 2) / 2) ^ k = …
  congr 1; ext u; /-> u : ℝ  ⊢ ((r ^ 2 + s ^ 2 - u ^ 2) / 2) ^ k = ((s ^ 2 + r ^ 2 - u ^ 2) / 2) ^ k -/ ring

theorem ck_zero {r s : ℝ} (h : r ≤ s) : ck 0 r s = 2 * r := by
  simp only [ck, pow_zero, intervalIntegral.integral_const, smul_eq_mul, mul_one]
  --> ⊢ r + s - |r - s| = 2 * r
  rw [abs_sub_comm, abs_of_nonneg (by linarith)]; /-> ⊢ r + s - (s - r) = 2 * r -/ ring

theorem ck_one {r s : ℝ} (h : r ≤ s) : ck 1 r s = 2 / 3 * r ^ 3 := by
  have : ck 1 r s = ((fun u => (r ^ 2 + s ^ 2) / 2 * u - u ^ 3 / 6) (r + s)) -
      (fun u => (r ^ 2 + s ^ 2) / 2 * u - u ^ 3 / 6) |r - s| := by
    unfold ck
    --> ⊢ ∫ (u : ℝ) in |r - s|..r + s, ((r ^ 2 + s ^ 2 - u ^ 2) / 2) ^ 1 = …
    refine intervalIntegral.integral_eq_sub_of_hasDerivAt (f := fun u => (r ^ 2 + s ^ 2) / 2 * u - u ^ 3 / 6) (fun u _ => ?_) (Continuous.intervalIntegrable (by fun_prop) _ _)
    --> u : ℝ;  x✝ : u ∈ uIcc |r - s| (r + s)
    --> ⊢ HasDerivAt (fun u => (r ^ 2 + s ^ 2) / 2 * u - u ^ 3 / 6) (((r ^ 2 + s ^ 2 - u ^ 2) / 2) ^ 1) u
    have := ((hasDerivAt_id u).const_mul ((r ^ 2 + s ^ 2) / 2)).sub ((hasDerivAt_pow 3 u).div_const 6)
    --> this : HasDerivAt ((fun y => (r ^ 2 + s ^ 2) / 2 * id y) - fun x => x ^ 3 / 6) ((r ^ 2 + s ^ 2) / 2 * 1 - ↑3 * u ^ (3 - 1) / 6) u
    exact this.congr_deriv (by norm_num; /-> ⊢ (r ^ 2 + s ^ 2) / 2 - 3 * u ^ 2 / 6 = (r ^ 2 + s ^ 2 - u ^ 2) / 2 -/ ring)
  rw [this, abs_sub_comm, abs_of_nonneg (by linarith)]; /-> ⊢ (fun u => (r ^ 2 + s ^ 2) / 2 * u - u ^ 3 / 6) (r + s) - (fun u => (r ^ 2 + s ^ 2) / 2 * u - u ^ 3 / 6) (s - r) = 2 / 3 * r ^ 3 -/ ring

theorem ck_two {r s : ℝ} (h : r ≤ s) : ck 2 r s = 2 / 3 * r ^ 3 * s ^ 2 + 4 / 15 * r ^ 5 := by
  have : ck 2 r s = ((fun u => (r ^ 2 + s ^ 2) ^ 2 / 4 * u - (r ^ 2 + s ^ 2) * u ^ 3 / 6 + u ^ 5 / 20) (r + s)) -
      (fun u => (r ^ 2 + s ^ 2) ^ 2 / 4 * u - (r ^ 2 + s ^ 2) * u ^ 3 / 6 + u ^ 5 / 20) |r - s| := by
    unfold ck
    --> ⊢ ∫ (u : ℝ) in |r - s|..r + s, ((r ^ 2 + s ^ 2 - u ^ 2) / 2) ^ 2 = …
    refine intervalIntegral.integral_eq_sub_of_hasDerivAt (f := fun u => (r ^ 2 + s ^ 2) ^ 2 / 4 * u - (r ^ 2 + s ^ 2) * u ^ 3 / 6 + u ^ 5 / 20) (fun u _ => ?_) (Continuous.intervalIntegrable (by fun_prop) _ _)
    --> u : ℝ;  x✝ : u ∈ uIcc |r - s| (r + s)  ⊢ HasDerivAt … (((r ^ 2 + s ^ 2 - u ^ 2) / 2) ^ 2) u
    have := (((hasDerivAt_id u).const_mul ((r ^ 2 + s ^ 2) ^ 2 / 4)).sub (((hasDerivAt_pow 3 u).const_mul (r ^ 2 + s ^ 2)).div_const 6)).add ((hasDerivAt_pow 5 u).div_const 20)
    --> this : HasDerivAt (((fun y => (r ^ 2 + s ^ 2) ^ 2 / 4 * id y) - fun x => (r ^ 2 + s ^ 2) * x ^ 3 / 6) + fun x => x ^ 5 / 20) ((r ^ 2 + s ^ 2) ^ 2 / 4 * 1 - (r ^ 2 + s ^ 2) * (↑3 * u ^ (3 - 1)) / 6 + ↑5 * u ^ (5 - 1) / 20) u
    exact this.congr_deriv (by norm_num; /-> ⊢ (r ^ 2 + s ^ 2) ^ 2 / 4 - (r ^ 2 + s ^ 2) * (3 * u ^ 2) / 6 + 5 * u ^ 4 / 20 = ((r ^ 2 + s ^ 2 - u ^ 2) / 2) ^ 2 -/ ring)
  rw [this, abs_sub_comm, abs_of_nonneg (by linarith)]; /-> ⊢ (fun u => (r ^ 2 + s ^ 2) ^ 2 / 4 * u - (r ^ 2 + s ^ 2) * u ^ 3 / 6 + u ^ 5 / 20) (r + s) - (fun u => (r ^ 2 + s ^ 2) ^ 2 / 4 * u - (r ^ 2 + s ^ 2) * u ^ 3 / 6 + u ^ 5 / 20) (s - r) = … -/ ring

/-- Two electrons about a centre. -/
theorem coulomb_radial {f g : ℝ → ℝ} (hf : Measurable f) (hg : Measurable g) (k : ℕ)
    (hi : Integrable fun x : QM.Config 2 => f ‖x 0‖ * g ‖x 1‖ * inner ℝ (x 0) (x 1) ^ k / ‖x 0 - x 1‖) :
    ∫ x : QM.Config 2, f ‖x 0‖ * g ‖x 1‖ * inner ℝ (x 0) (x 1) ^ k / ‖x 0 - x 1‖ =
      8 * π ^ 2 * ∫ r in Ioi 0, ∫ s in Ioi 0, r * f r * (s * g s) * ck k r s := by
  have e : (fun x : QM.Config 2 => f ‖x 0‖ * g ‖x 1‖ * inner ℝ (x 0) (x 1) ^ k / ‖x 0 - x 1‖) =
      fun x : QM.Config 2 => (fun p : ℝ × ℝ × ℝ => f p.1 * g p.2.1 * ((p.1 ^ 2 + p.2.1 ^ 2 - p.2.2 ^ 2) / 2) ^ k / p.2.2)
        (‖x 0 - 0‖, ‖x 1 - 0‖, ‖x 0 - x 1‖) := by
    funext x
    --> x : QM.Config 2
    --> ⊢ f ‖x 0‖ * g ‖x 1‖ * inner ℝ (x 0) (x 1) ^ k / ‖x 0 - x 1‖ = (fun p => f p.1 * g p.2.1 * ((p.1 ^ 2 + p.2.1 ^ 2 - p.2.2 ^ 2) / 2) ^ k / p.2.2) (‖x 0 - 0‖, ‖x 1 - 0‖, ‖x 0 - x 1‖)
    simp only [sub_zero]
    --> ⊢ … = f ‖x 0‖ * g ‖x 1‖ * ((‖x 0‖ ^ 2 + ‖x 1‖ ^ 2 - ‖x 0 - x 1‖ ^ 2) / 2) ^ k / ‖x 0 - x 1‖
    congr 3
    --> ⊢ inner ℝ (x 0) (x 1) = (‖x 0‖ ^ 2 + ‖x 1‖ ^ 2 - ‖x 0 - x 1‖ ^ 2) / 2
    rw [norm_sub_sq_real]; /-> ⊢ inner ℝ (x 0) (x 1) = (‖x 0‖ ^ 2 + ‖x 1‖ ^ 2 - (‖x 0‖ ^ 2 - 2 * inner ℝ (x 0) (x 1) + ‖x 1‖ ^ 2)) / 2 -/ ring
  have T := QM.Transforms.triangle 0 (fun p : ℝ × ℝ × ℝ => f p.1 * g p.2.1 * ((p.1 ^ 2 + p.2.1 ^ 2 - p.2.2 ^ 2) / 2) ^ k / p.2.2)
    (by fun_prop)
  rw [e] at hi ⊢
  --> hi : Integrable (fun x => (fun p => f p.1 * g p.2.1 * ((p.1 ^ 2 + p.2.1 ^ 2 - p.2.2 ^ 2) / 2) ^ k / p.2.2) (‖x 0 - 0‖, ‖x 1 - 0‖, ‖x 0 - x 1‖)) volume
  --> ⊢ ∫ (x : QM.Config 2), (fun p => f p.1 * g p.2.1 * ((p.1 ^ 2 + p.2.1 ^ 2 - p.2.2 ^ 2) / 2) ^ k / p.2.2) (‖x 0 - 0‖, ‖x 1 - 0‖, ‖x 0 - x 1‖) = …
  have I := T.integrable.1 hi
  --> I : IntegrableOn (fun x => match x with | (r, s, u) => 8 * π ^ 2 * r * s * u * (f (r, s, u).1 * g (r, s, u).2.1 * (((r, s, u).1 ^ 2 + (r, s, u).2.1 ^ 2 - (r, s, u).2.2 ^ 2) / 2) ^ k / (r, s, u).2.2)) {(r, s, u) | u < r + s ∧ r < s + u ∧ s < r + u} volume
  rw [T.integral]
  --> ⊢ (∫ (p : ℝ × ℝ × ℝ) in {(r, s, u) | u < r + s ∧ r < s + u ∧ s < r + u}, match p with | (r, s, u) => 8 * π ^ 2 * r * s * u * (f (r, s, u).1 * g (r, s, u).2.1 * (((r, s, u).1 ^ 2 + (r, s, u).2.1 ^ 2 - (r, s, u).2.2 ^ 2) / 2) ^ k / (r, s, u).2.2)) = …
  have ms : MeasurableSet {p : ℝ × ℝ × ℝ | p.2.2 < p.1 + p.2.1 ∧ p.1 < p.2.1 + p.2.2 ∧ p.2.1 < p.1 + p.2.2} := by
    measurability
  change ∫ p in {p : ℝ × ℝ × ℝ | p.2.2 < p.1 + p.2.1 ∧ p.1 < p.2.1 + p.2.2 ∧ p.2.1 < p.1 + p.2.2}, _ = _
  --> ⊢ (∫ (p : ℝ × ℝ × ℝ) in {p | p.2.2 < p.1 + p.2.1 ∧ p.1 < p.2.1 + p.2.2 ∧ p.2.1 < p.1 + p.2.2}, …) = …
  change IntegrableOn _ {p : ℝ × ℝ × ℝ | p.2.2 < p.1 + p.2.1 ∧ p.1 < p.2.1 + p.2.2 ∧ p.2.1 < p.1 + p.2.2} at I
  --> I : IntegrableOn … {p | p.2.2 < p.1 + p.2.1 ∧ p.1 < p.2.1 + p.2.2 ∧ p.2.1 < p.1 + p.2.2} volume
  rw [← integral_indicator ms]
  --> ⊢ ∫ (x : ℝ × ℝ × ℝ), ….indicator (fun p => …) x ∂volume = …
  rw [← integrable_indicator_iff ms] at I
  --> I : Integrable (….indicator fun x => match x with | (r, s, u) => 8 * π ^ 2 * r * s * u * (f (r, s, u).1 * g (r, s, u).2.1 * (((r, s, u).1 ^ 2 + (r, s, u).2.1 ^ 2 - (r, s, u).2.2 ^ 2) / 2) ^ k / (r, s, u).2.2)) volume
  rw [Measure.volume_eq_prod] at I ⊢
  --> I : Integrable … (volume.prod volume)  ⊢ ∫ (x : ℝ × ℝ × ℝ), … ∂volume.prod volume = …
  rw [integral_prod _ I, ← integral_const_mul, ← integral_indicator measurableSet_Ioi]
  --> ⊢ ∫ (x : ℝ) (y : ℝ × ℝ), … (fun x => match x with | (r, s, u) => …) (x, y) = ∫ (x : ℝ), (Ioi 0).indicator (fun a => 8 * π ^ 2 * ∫ (s : ℝ) in Ioi 0, a * f a * (s * g s) * ck k a s) x
  refine integral_congr_ae ?_
  --> ⊢ (fun x => ∫ (y : ℝ × ℝ), …) =ᵐ[volume] (Ioi 0).indicator fun a => …
  filter_upwards [I.prod_right_ae] with r hr
  --> r : ℝ
  --> hr : Integrable (fun y => {p | p.2.2 < p.1 + p.2.1 ∧ p.1 < p.2.1 + p.2.2 ∧ p.2.1 < p.1 + p.2.2}.indicator (fun x => 8 * π ^ 2 * x.1 * x.2.1 * x.2.2 * (f x.1 * g x.2.1 * ((x.1 ^ 2 + x.2.1 ^ 2 - x.2.2 ^ 2) / 2) ^ k / x.2.2)) (r, y)) volume
  --> ⊢ ∫ (y : ℝ × ℝ), … (fun x => 8 * π ^ 2 * x.1 * x.2.1 * x.2.2 * (f x.1 * g x.2.1 * ((x.1 ^ 2 + x.2.1 ^ 2 - x.2.2 ^ 2) / 2) ^ k / x.2.2)) (r, y) = (Ioi 0).indicator (fun a => …) r
  rw [Measure.volume_eq_prod] at hr ⊢
  --> hr : Integrable … (volume.prod volume)  ⊢ ∫ (y : ℝ × ℝ), … ∂volume.prod volume = …
  rw [integral_prod _ hr]
  --> ⊢ ∫ (x : ℝ) (y : ℝ), … … (r, x, y) = …
  by_cases h0 : 0 < r
  --> h0 : 0 < r
  · rw [indicator_of_mem (by exact h0), ← integral_const_mul, ← integral_indicator measurableSet_Ioi]
    --> ⊢ … = ∫ (x : ℝ), (Ioi 0).indicator (fun a => 8 * π ^ 2 * (r * f r * (a * g a) * ck k r a)) x
    congr 1; funext s
    --> s : ℝ  ⊢ ∫ (y : ℝ), … … (r, s, y) = (Ioi 0).indicator … s
    by_cases h1 : 0 < s
    --> h1 : 0 < s
    · rw [indicator_of_mem (by exact h1), ck, intervalIntegral.integral_of_le (by rw [abs_le]; /-> ⊢ -(r + s) ≤ r - s ∧ r - s ≤ r + s -/ constructor <;> linarith),
        ← integral_const_mul, ← integral_const_mul, integral_Ioc_eq_integral_Ioo, ← integral_indicator measurableSet_Ioo]
      --> ⊢ … = ∫ (x : ℝ), (Ioo |r - s| (r + s)).indicator (fun t => 8 * π ^ 2 * (r * f r * (s * g s) * ((r ^ 2 + s ^ 2 - t ^ 2) / 2) ^ k)) x ∂volume
      congr 1; funext u
      --> u : ℝ  ⊢ … … (r, s, u) = (Ioo |r - s| (r + s)).indicator … u
      have : (r, s, u) ∈ {p : ℝ × ℝ × ℝ | p.2.2 < p.1 + p.2.1 ∧ p.1 < p.2.1 + p.2.2 ∧ p.2.1 < p.1 + p.2.2} ↔ u ∈ Ioo |r - s| (r + s) := by
        simp only [mem_setOf_eq, mem_Ioo, abs_lt]
        --> ⊢ u < r + s ∧ r < s + u ∧ s < r + u ↔ (-u < r - s ∧ r - s < u) ∧ u < r + s
        constructor
        --> ⊢ u < r + s ∧ r < s + u ∧ s < r + u → (-u < r - s ∧ r - s < u) ∧ u < r + s
        · rintro ⟨a, b, c⟩; /-> a : u < r + s;  b : r < s + u;  c : s < r + u -/ exact ⟨⟨by linarith, by linarith⟩, a⟩
        --> ⊢ (-u < r - s ∧ r - s < u) ∧ u < r + s → u < r + s ∧ r < s + u ∧ s < r + u
        · rintro ⟨⟨a, b⟩, c⟩; /-> c : u < r + s;  a : -u < r - s;  b : r - s < u -/ exact ⟨c, by linarith, by linarith⟩
      by_cases hu : u ∈ Ioo |r - s| (r + s)
      --> hu : u ∈ Ioo |r - s| (r + s)
      · rw [indicator_of_mem (this.2 hu), indicator_of_mem hu]
        --> ⊢ 8 * π ^ 2 * (r, s, u).1 * (r, s, u).2.1 * (r, s, u).2.2 * (f (r, s, u).1 * g (r, s, u).2.1 * (((r, s, u).1 ^ 2 + (r, s, u).2.1 ^ 2 - (r, s, u).2.2 ^ 2) / 2) ^ k / (r, s, u).2.2) = 8 * π ^ 2 * (r * f r * (s * g s) * ((r ^ 2 + s ^ 2 - u ^ 2) / 2) ^ k)
        have : u ≠ 0 := (lt_of_le_of_lt (abs_nonneg _) hu.1).ne'
        field_simp
      --> hu : u ∉ Ioo |r - s| (r + s)
      · rw [indicator_of_notMem (fun h => hu (this.1 h)), indicator_of_notMem hu]
    --> h1 : ¬0 < s
    · rw [indicator_of_notMem (by exact h1)]
      --> ⊢ ∫ (y : ℝ), {p | p.2.2 < p.1 + p.2.1 ∧ p.1 < p.2.1 + p.2.2 ∧ p.2.1 < p.1 + p.2.2}.indicator (fun x => 8 * π ^ 2 * x.1 * x.2.1 * x.2.2 * (f x.1 * g x.2.1 * ((x.1 ^ 2 + x.2.1 ^ 2 - x.2.2 ^ 2) / 2) ^ k / x.2.2)) (r, s, y) = 0
      refine integral_eq_zero_of_ae (.of_forall fun u => ?_)
      --> u : ℝ  ⊢ (fun y => …) u = 0 u
      refine indicator_of_notMem (fun h => h1 ?_) _
      --> h : (r, s, u) ∈ {p | p.2.2 < p.1 + p.2.1 ∧ p.1 < p.2.1 + p.2.2 ∧ p.2.1 < p.1 + p.2.2}  ⊢ 0 < s
      obtain ⟨a, b, c⟩ := h
      --> a : (r, s, u).2.2 < (r, s, u).1 + (r, s, u).2.1;  b : (r, s, u).1 < (r, s, u).2.1 + (r, s, u).2.2
      --> c : (r, s, u).2.1 < (r, s, u).1 + (r, s, u).2.2
      simp only at a b c
      --> a : u < r + s;  b : r < s + u;  c : s < r + u
      linarith
  --> h0 : ¬0 < r
  · rw [indicator_of_notMem (by exact h0)]
    --> ⊢ ∫ (x : ℝ) (y : ℝ), {p | p.2.2 < p.1 + p.2.1 ∧ p.1 < p.2.1 + p.2.2 ∧ p.2.1 < p.1 + p.2.2}.indicator (fun x => 8 * π ^ 2 * x.1 * x.2.1 * x.2.2 * (f x.1 * g x.2.1 * ((x.1 ^ 2 + x.2.1 ^ 2 - x.2.2 ^ 2) / 2) ^ k / x.2.2)) (r, x, y) = 0
    refine integral_eq_zero_of_ae (.of_forall fun s => ?_)
    --> s : ℝ  ⊢ (fun x => ∫ (y : ℝ), …) s = 0 s
    refine integral_eq_zero_of_ae (.of_forall fun u => ?_)
    --> u : ℝ  ⊢ (fun y => … … (r, s, y)) u = 0 u
    refine indicator_of_notMem (fun h => h0 ?_) _
    --> h : (r, s, u) ∈ {p | p.2.2 < p.1 + p.2.1 ∧ p.1 < p.2.1 + p.2.2 ∧ p.2.1 < p.1 + p.2.2}  ⊢ 0 < r
    obtain ⟨a, b, c⟩ := h
    --> a : (r, s, u).2.2 < (r, s, u).1 + (r, s, u).2.1;  b : (r, s, u).1 < (r, s, u).2.1 + (r, s, u).2.2
    --> c : (r, s, u).2.1 < (r, s, u).1 + (r, s, u).2.2
    simp only at a b c
    --> a : u < r + s;  b : r < s + u;  c : s < r + u
    linarith



def Ig (R : ℝ) (c n : ℕ) : ℝ := ∑ j ∈ Finset.range (c + 1), (-1) ^ j * c.choose j * R ^ (c + 1) / (n + j + 1)

theorem pow_expand {R : ℝ} (hR : 0 < R) (c n : ℕ) (s : ℝ) :
    s ^ c * (1 - s / R) ^ n = ∑ j ∈ Finset.range (c + 1), (-1) ^ j * c.choose j * R ^ c * (1 - s / R) ^ (n + j) := by
  have : s = R * (-(1 - s / R) + 1) := by field_simp; /-> ⊢ s = -(R - s) + R -/ ring
  conv_lhs => rw [this, mul_pow, add_pow]
  --> ⊢ (R ^ c * ∑ m ∈ Finset.range (c + 1), (-(1 - s / R)) ^ m * 1 ^ (c - m) * ↑(c.choose m)) * (1 - R * (-(1 - s / R) + 1) / R) ^ n = …
  rw [← this, Finset.mul_sum, Finset.sum_mul]
  --> ⊢ ∑ i ∈ Finset.range (c + 1), R ^ c * ((-(1 - s / R)) ^ i * 1 ^ (c - i) * ↑(c.choose i)) * (1 - s / R) ^ n = …
  refine Finset.sum_congr rfl fun j _ => ?_
  --> j : ℕ;  x✝ : j ∈ Finset.range (c + 1)
  --> ⊢ R ^ c * ((-(1 - s / R)) ^ j * 1 ^ (c - j) * ↑(c.choose j)) * (1 - s / R) ^ n = …
  rw [neg_pow]; /-> ⊢ R ^ c * ((-1) ^ j * (1 - s / R) ^ j * 1 ^ (c - j) * ↑(c.choose j)) * (1 - s / R) ^ n = … -/ ring

theorem integral_tpow {R : ℝ} (hR : 0 < R) (n : ℕ) (r : ℝ) :
    ∫ s in r..R, (1 - s / R) ^ n = R * (1 - r / R) ^ (n + 1) / (n + 1) := by
  rw [intervalIntegral.integral_comp_sub_div (fun x => x ^ n) hR.ne', integral_pow]
  --> ⊢ R • (((1 - r / R) ^ (n + 1) - (1 - R / R) ^ (n + 1)) / (↑n + 1)) = R * (1 - r / R) ^ (n + 1) / (↑n + 1)
  simp [hR.ne']; /-> ⊢ R * ((1 - r / R) ^ (n + 1) / (↑n + 1)) = R * (1 - r / R) ^ (n + 1) / (↑n + 1) -/ ring

theorem integral_tail {R : ℝ} (hR : 0 < R) (c n : ℕ) (r : ℝ) :
    ∫ s in r..R, s ^ c * (1 - s / R) ^ n =
      ∑ j ∈ Finset.range (c + 1), (-1) ^ j * c.choose j * R ^ (c + 1) / (n + j + 1) * (1 - r / R) ^ (n + j + 1) := by
  simp only [pow_expand hR]
  --> ⊢ ∫ (s : ℝ) in r..R, ∑ j ∈ Finset.range (c + 1), (-1) ^ j * ↑(c.choose j) * R ^ c * (1 - s / R) ^ (n + j) = …
  rw [intervalIntegral.integral_finsetSum fun a _ => Continuous.intervalIntegrable (by fun_prop) _ _]
  --> ⊢ ∑ i ∈ Finset.range (c + 1), ∫ (x : ℝ) in r..R, (-1) ^ i * ↑(c.choose i) * R ^ c * (1 - x / R) ^ (n + i) = …
  refine Finset.sum_congr rfl fun j _ => ?_
  --> j : ℕ;  x✝ : j ∈ Finset.range (c + 1)
  --> ⊢ ∫ (x : ℝ) in r..R, (-1) ^ j * ↑(c.choose j) * R ^ c * (1 - x / R) ^ (n + j) = …
  rw [intervalIntegral.integral_const_mul, integral_tpow hR]
  --> ⊢ (-1) ^ j * ↑(c.choose j) * R ^ c * (R * (1 - r / R) ^ (n + j + 1) / (↑(n + j) + 1)) = …
  push_cast; /-> ⊢ (-1) ^ j * ↑(c.choose j) * R ^ c * (R * (1 - r / R) ^ (n + j + 1) / (↑n + ↑j + 1)) = … -/ ring

theorem integral_Ig {R : ℝ} (hR : 0 < R) (c n : ℕ) : ∫ s in (0)..R, s ^ c * (1 - s / R) ^ n = Ig R c n := by
  rw [integral_tail hR]; /-> ⊢ ∑ j ∈ Finset.range (c + 1), (-1) ^ j * ↑(c.choose j) * R ^ (c + 1) / (↑n + ↑j + 1) * (1 - 0 / R) ^ (n + j + 1) = Ig R c n -/ simp [Ig]

def TT (R : ℝ) (a m c n : ℕ) : ℝ :=
  ∑ j ∈ Finset.range (c + 1), (-1) ^ j * c.choose j * R ^ (c + 1) / (n + j + 1) * Ig R a (m + n + j + 1)

/-- A double integral over a square. -/
def sq2 (R : ℝ) (p q a m b n : ℕ) : ℝ :=
  Ig R (b + p) n * Ig R (a + q) m - TT R (a + q) m (b + p) n + TT R (a + p) m (b + q) n

theorem integral_sq2 {R : ℝ} (hR : 0 < R) (p q a m b n : ℕ) :
    ∫ r in (0)..R, ∫ s in (0)..R, r ^ a * (1 - r / R) ^ m * (s ^ b * (1 - s / R) ^ n) * (min r s ^ p * max r s ^ q) =
      sq2 R p q a m b n := by
  have inner : ∀ r ∈ uIcc 0 R, ∫ s in (0)..R, r ^ a * (1 - r / R) ^ m * (s ^ b * (1 - s / R) ^ n) * (min r s ^ p * max r s ^ q) =
      Ig R (b + p) n * (r ^ (a + q) * (1 - r / R) ^ m) -
      (∑ j ∈ Finset.range (b + p + 1), (-1) ^ j * (b + p).choose j * R ^ (b + p + 1) / (n + j + 1) * (r ^ (a + q) * (1 - r / R) ^ (m + n + j + 1))) +
      (∑ j ∈ Finset.range (b + q + 1), (-1) ^ j * (b + q).choose j * R ^ (b + q + 1) / (n + j + 1) * (r ^ (a + p) * (1 - r / R) ^ (m + n + j + 1))) := by
    intro r hr
    --> r : ℝ;  hr : r ∈ uIcc 0 R
    rw [uIcc_of_le hR.le] at hr
    --> hr : r ∈ Icc 0 R
    have c : Continuous fun s : ℝ => r ^ a * (1 - r / R) ^ m * (s ^ b * (1 - s / R) ^ n) * (min r s ^ p * max r s ^ q) := by fun_prop
    have c1 : Continuous fun s : ℝ => s ^ (b + p) * (1 - s / R) ^ n := by fun_prop
    rw [← intervalIntegral.integral_add_adjacent_intervals (c.intervalIntegrable 0 r) (c.intervalIntegrable r R)]
    --> ⊢ (∫ (x : ℝ) in 0..r, r ^ a * (1 - r / R) ^ m * (x ^ b * (1 - x / R) ^ n) * (min r x ^ p * max r x ^ q)) + ∫ (x : ℝ) in r..R, r ^ a * (1 - r / R) ^ m * (x ^ b * (1 - x / R) ^ n) * (min r x ^ p * max r x ^ q) = …
    have h1 : ∫ s in (0)..r, r ^ a * (1 - r / R) ^ m * (s ^ b * (1 - s / R) ^ n) * (min r s ^ p * max r s ^ q) =
        ∫ s in (0)..r, r ^ (a + q) * (1 - r / R) ^ m * (s ^ (b + p) * (1 - s / R) ^ n) := by
      refine intervalIntegral.integral_congr fun s hs => ?_
      --> s : ℝ;  hs : s ∈ uIcc 0 r
      --> ⊢ r ^ a * (1 - r / R) ^ m * (s ^ b * (1 - s / R) ^ n) * (min r s ^ p * max r s ^ q) = r ^ (a + q) * (1 - r / R) ^ m * (s ^ (b + p) * (1 - s / R) ^ n)
      rw [uIcc_of_le hr.1] at hs
      --> hs : s ∈ Icc 0 r
      simp only [min_eq_right hs.2, max_eq_left hs.2]; /-> ⊢ … * (s ^ p * r ^ q) = … -/ ring
    have h2 : ∫ s in r..R, r ^ a * (1 - r / R) ^ m * (s ^ b * (1 - s / R) ^ n) * (min r s ^ p * max r s ^ q) =
        ∫ s in r..R, r ^ (a + p) * (1 - r / R) ^ m * (s ^ (b + q) * (1 - s / R) ^ n) := by
      refine intervalIntegral.integral_congr fun s hs => ?_
      --> s : ℝ;  hs : s ∈ uIcc r R
      --> ⊢ r ^ a * (1 - r / R) ^ m * (s ^ b * (1 - s / R) ^ n) * (min r s ^ p * max r s ^ q) = r ^ (a + p) * (1 - r / R) ^ m * (s ^ (b + q) * (1 - s / R) ^ n)
      rw [uIcc_of_le hr.2] at hs
      --> hs : s ∈ Icc r R
      simp only [min_eq_left hs.1, max_eq_right hs.1]; /-> ⊢ … * (r ^ p * s ^ q) = … -/ ring
    have h3 := intervalIntegral.integral_add_adjacent_intervals (μ := volume) (c1.intervalIntegrable 0 r) (c1.intervalIntegrable r R)
    --> h3 : (∫ (x : ℝ) in 0..r, x ^ (b + p) * (1 - x / R) ^ n) + ∫ (x : ℝ) in r..R, x ^ (b + p) * (1 - x / R) ^ n = ∫ (x : ℝ) in 0..R, x ^ (b + p) * (1 - x / R) ^ n
    rw [integral_Ig hR] at h3
    --> h3 : … = Ig R (b + p) n
    rw [h1, h2, intervalIntegral.integral_const_mul, intervalIntegral.integral_const_mul, eq_sub_of_add_eq h3,
      integral_tail hR, integral_tail hR, mul_sub, Finset.mul_sum, Finset.mul_sum]
    --> ⊢ r ^ (a + q) * (1 - r / R) ^ m * Ig R (b + p) n - ∑ i ∈ Finset.range (b + p + 1), r ^ (a + q) * (1 - r / R) ^ m * ((-1) ^ i * ↑((b + p).choose i) * R ^ (b + p + 1) / (↑n + ↑i + 1) * (1 - r / R) ^ (n + i + 1)) + ∑ i ∈ Finset.range (b + q + 1), r ^ (a + p) * (1 - r / R) ^ m * ((-1) ^ i * ↑((b + q).choose i) * R ^ (b + q + 1) / (↑n + ↑i + 1) * (1 - r / R) ^ (n + i + 1)) = …
    congr 1
    --> ⊢ r ^ (a + q) * (1 - r / R) ^ m * Ig R (b + p) n - ∑ i ∈ Finset.range (b + p + 1), r ^ (a + q) * (1 - r / R) ^ m * ((-1) ^ i * ↑((b + p).choose i) * R ^ (b + p + 1) / (↑n + ↑i + 1) * (1 - r / R) ^ (n + i + 1)) = Ig R (b + p) n * (r ^ (a + q) * (1 - r / R) ^ m) - ∑ j ∈ Finset.range (b + p + 1), (-1) ^ j * ↑((b + p).choose j) * R ^ (b + p + 1) / (↑n + ↑j + 1) * (r ^ (a + q) * (1 - r / R) ^ (m + n + j + 1))
    · congr 1
      --> ⊢ r ^ (a + q) * (1 - r / R) ^ m * Ig R (b + p) n = Ig R (b + p) n * (r ^ (a + q) * (1 - r / R) ^ m)
      · ring
      --> ⊢ ∑ i ∈ Finset.range (b + p + 1), r ^ (a + q) * (1 - r / R) ^ m * ((-1) ^ i * ↑((b + p).choose i) * R ^ (b + p + 1) / (↑n + ↑i + 1) * (1 - r / R) ^ (n + i + 1)) = ∑ j ∈ Finset.range (b + p + 1), (-1) ^ j * ↑((b + p).choose j) * R ^ (b + p + 1) / (↑n + ↑j + 1) * (r ^ (a + q) * (1 - r / R) ^ (m + n + j + 1))
      · refine Finset.sum_congr rfl fun j _ => by ring
    --> ⊢ ∑ i ∈ Finset.range (b + q + 1), r ^ (a + p) * (1 - r / R) ^ m * ((-1) ^ i * ↑((b + q).choose i) * R ^ (b + q + 1) / (↑n + ↑i + 1) * (1 - r / R) ^ (n + i + 1)) = ∑ j ∈ Finset.range (b + q + 1), (-1) ^ j * ↑((b + q).choose j) * R ^ (b + q + 1) / (↑n + ↑j + 1) * (r ^ (a + p) * (1 - r / R) ^ (m + n + j + 1))
    · refine Finset.sum_congr rfl fun j _ => by ring
  rw [intervalIntegral.integral_congr inner]
  --> ⊢ ∫ (x : ℝ) in 0..R, Ig R (b + p) n * (x ^ (a + q) * (1 - x / R) ^ m) - ∑ j ∈ Finset.range (b + p + 1), (-1) ^ j * ↑((b + p).choose j) * R ^ (b + p + 1) / (↑n + ↑j + 1) * (x ^ (a + q) * (1 - x / R) ^ (m + n + j + 1)) + ∑ j ∈ Finset.range (b + q + 1), (-1) ^ j * ↑((b + q).choose j) * R ^ (b + q + 1) / (↑n + ↑j + 1) * (x ^ (a + p) * (1 - x / R) ^ (m + n + j + 1)) = sq2 R p q a m b n
  rw [intervalIntegral.integral_add (Continuous.intervalIntegrable (by fun_prop) _ _) (Continuous.intervalIntegrable (by fun_prop) _ _),
    intervalIntegral.integral_sub (Continuous.intervalIntegrable (by fun_prop) _ _) (Continuous.intervalIntegrable (by fun_prop) _ _),
    intervalIntegral.integral_finsetSum fun a _ => Continuous.intervalIntegrable (by fun_prop) _ _,
    intervalIntegral.integral_finsetSum fun a _ => Continuous.intervalIntegrable (by fun_prop) _ _]
  --> ⊢ ((∫ (x : ℝ) in 0..R, …) - ∑ i ∈ Finset.range (b + p + 1), ∫ (x : ℝ) in 0..R, (-1) ^ i * ↑((b + p).choose i) * R ^ (b + p + 1) / (↑n + ↑i + 1) * (x ^ (a + q) * (1 - x / R) ^ (m + n + i + 1))) + ∑ i ∈ Finset.range (b + q + 1), ∫ (x : ℝ) in 0..R, (-1) ^ i * ↑((b + q).choose i) * R ^ (b + q + 1) / (↑n + ↑i + 1) * (x ^ (a + p) * (1 - x / R) ^ (m + n + i + 1)) = sq2 R p q a m b n
  simp only [intervalIntegral.integral_const_mul, integral_Ig hR, sq2, TT]

/-- A polynomial inside a ball. -/
noncomputable def cut {ι : Type*} (R : ℝ) (I : Finset ι) (w : ι → ℝ) (k e : ι → ℕ) (r : ℝ) : ℝ :=
  if r < R then ∑ a ∈ I, w a * (r ^ k a * (1 - r / R) ^ e a) else 0

theorem measurable_cut {ι : Type*} (R : ℝ) (I : Finset ι) (w : ι → ℝ) (k e : ι → ℕ) : Measurable (cut R I w k e) := by
  unfold cut
  --> ⊢ Measurable fun r => if r < R then ∑ a ∈ I, w a * (r ^ k a * (1 - r / R) ^ e a) else 0
  exact Measurable.ite measurableSet_Iio (by fun_prop) measurable_const

theorem integral_cut {ι : Type*} {R : ℝ} (hR : 0 < R) (I : Finset ι) (w : ι → ℝ) (k e : ι → ℕ) (p : ℕ) :
    ∫ r in Ioi 0, r ^ p * cut R I w k e r = ∑ a ∈ I, w a * Ig R (k a + p) (e a) := by
  have : ∫ r in Ioi 0, r ^ p * cut R I w k e r = ∫ r in (0)..R, ∑ a ∈ I, w a * (r ^ (k a + p) * (1 - r / R) ^ e a) := by
    rw [intervalIntegral.integral_of_le hR.le, integral_Ioc_eq_integral_Ioo, ← integral_indicator measurableSet_Ioi,
      ← integral_indicator measurableSet_Ioo]
    --> ⊢ ∫ (x : ℝ), (Ioi 0).indicator (fun r => r ^ p * cut R I w k e r) x = ∫ (x : ℝ), (Ioo 0 R).indicator (fun t => ∑ a ∈ I, w a * (t ^ (k a + p) * (1 - t / R) ^ e a)) x ∂volume
    congr 1; funext r
    --> r : ℝ  ⊢ (Ioi 0).indicator (fun r => r ^ p * cut R I w k e r) r = (Ioo 0 R).indicator … r
    simp only [indicator, mem_Ioi, mem_Ioo, cut]
    --> ⊢ (if 0 < r then r ^ p * if r < R then ∑ a ∈ I, w a * (r ^ k a * (1 - r / R) ^ e a) else 0 else 0) = if 0 < r ∧ r < R then ∑ a ∈ I, w a * (r ^ (k a + p) * (1 - r / R) ^ e a) else 0
    by_cases h0 : 0 < r <;> by_cases h1 : r < R <;> simp [h0, h1, Finset.mul_sum, pow_add]
    --> h0 : 0 < r;  h1 : r < R
    --> ⊢ ∑ i ∈ I, r ^ p * (w i * (r ^ k i * (1 - r / R) ^ e i)) = ∑ x ∈ I, w x * (r ^ k x * r ^ p * (1 - r / R) ^ e x)
    exact Finset.sum_congr rfl fun _ _ => by ring
  rw [this, intervalIntegral.integral_finsetSum fun a _ => Continuous.intervalIntegrable (by fun_prop) _ _]
  --> ⊢ ∑ i ∈ I, ∫ (x : ℝ) in 0..R, w i * (x ^ (k i + p) * (1 - x / R) ^ e i) = ∑ a ∈ I, w a * Ig R (k a + p) (e a)
  refine Finset.sum_congr rfl fun a _ => ?_
  --> a : ι;  x✝ : a ∈ I
  --> ⊢ ∫ (x : ℝ) in 0..R, w a * (x ^ (k a + p) * (1 - x / R) ^ e a) = w a * Ig R (k a + p) (e a)
  rw [intervalIntegral.integral_const_mul, integral_Ig hR]

theorem integral_cut_cut {ι κ : Type*} {R : ℝ} (hR : 0 < R) (I : Finset ι) (w : ι → ℝ) (k e : ι → ℕ)
    (J : Finset κ) (v : κ → ℝ) (l d : κ → ℕ) (p q : ℕ) :
    ∫ r in Ioi 0, ∫ s in Ioi 0, r * cut R I w k e r * (s * cut R J v l d s) * (min r s ^ p * max r s ^ q) =
      ∑ a ∈ I, w a * ∑ b ∈ J, v b * sq2 R p q (k a + 1) (e a) (l b + 1) (d b) := by
  have : ∫ r in Ioi 0, ∫ s in Ioi 0, r * cut R I w k e r * (s * cut R J v l d s) * (min r s ^ p * max r s ^ q) =
      ∫ r in (0)..R, ∫ s in (0)..R, ∑ a ∈ I, w a * ∑ b ∈ J, v b *
        (r ^ (k a + 1) * (1 - r / R) ^ e a * (s ^ (l b + 1) * (1 - s / R) ^ d b) * (min r s ^ p * max r s ^ q)) := by
    simp only [intervalIntegral.integral_of_le hR.le, integral_Ioc_eq_integral_Ioo, ← integral_indicator measurableSet_Ioi,
      ← integral_indicator measurableSet_Ioo]
    --> ⊢ ∫ (x : ℝ), (Ioi 0).indicator (fun r => ∫ (x : ℝ), (Ioi 0).indicator (fun s => …) x) x = ∫ (x : ℝ), (Ioo 0 R).indicator (fun r => ∫ (x : ℝ), (Ioo 0 R).indicator (fun s => …) x ∂volume) x ∂volume
    congr 1; funext r
    --> r : ℝ  ⊢ (Ioi 0).indicator … r = (Ioo 0 R).indicator … r
    simp only [indicator, mem_Ioi, mem_Ioo, cut]
    by_cases h0 : 0 < r <;> by_cases h1 : r < R <;> simp only [h0, h1, if_true, if_false, and_true, and_false, true_and, and_self, mul_zero, zero_mul]
    --> h0 : 0 < r;  h1 : r < R
    --> ⊢ (∫ (x : ℝ), if 0 < x then (r * ∑ a ∈ I, w a * (r ^ k a * (1 - r / R) ^ e a)) * (x * if x < R then ∑ a ∈ J, v a * (x ^ l a * (1 - x / R) ^ d a) else 0) * (min r x ^ p * max r x ^ q) else 0) = ∫ (x : ℝ), if 0 < x ∧ x < R then ∑ a ∈ I, w a * ∑ b ∈ J, v b * (r ^ (k a + 1) * (1 - r / R) ^ e a * (x ^ (l b + 1) * (1 - x / R) ^ d b) * (min r x ^ p * max r x ^ q)) else 0 ∂volume
    · congr 1; funext s
      --> s : ℝ
      --> ⊢ (if 0 < s then … * (s * if s < R then ∑ a ∈ J, v a * (s ^ l a * (1 - s / R) ^ d a) else 0) * (min r s ^ p * max r s ^ q) else 0) = if 0 < s ∧ s < R then ∑ a ∈ I, w a * ∑ b ∈ J, v b * (r ^ (k a + 1) * (1 - r / R) ^ e a * (s ^ (l b + 1) * (1 - s / R) ^ d b) * (min r s ^ p * max r s ^ q)) else 0
      by_cases h0 : 0 < s <;> by_cases h1 : s < R <;> simp only [h0, h1, if_true, if_false, and_true, and_false, true_and, and_self, mul_zero, zero_mul]
      --> h0 : 0 < s;  h1 : s < R  ⊢ … * (s * …) * (min r s ^ p * max r s ^ q) = …
      simp only [Finset.mul_sum, Finset.sum_mul]
      --> ⊢ ∑ x ∈ J, ∑ i ∈ I, r * (w i * (r ^ k i * (1 - r / R) ^ e i)) * (s * (v x * (s ^ l x * (1 - s / R) ^ d x))) * (min r s ^ p * max r s ^ q) = ∑ x ∈ I, ∑ i ∈ J, w x * (v i * (r ^ (k x + 1) * (1 - r / R) ^ e x * (s ^ (l i + 1) * (1 - s / R) ^ d i) * (min r s ^ p * max r s ^ q)))
      rw [Finset.sum_comm]
      --> ⊢ ∑ y ∈ I, ∑ x ∈ J, r * (w y * (r ^ k y * (1 - r / R) ^ e y)) * … * (min r s ^ p * max r s ^ q) = …
      refine Finset.sum_congr rfl fun _ _ => Finset.sum_congr rfl fun _ _ => by ring
    --> h0 : 0 < r;  h1 : ¬r < R  ⊢ (∫ (x : ℝ), if 0 < x then 0 else 0) = 0
    · simp
  rw [this]
  --> ⊢ ∫ (r : ℝ) (s : ℝ) in 0..R, ∑ a ∈ I, w a * ∑ b ∈ J, v b * (r ^ (k a + 1) * (1 - r / R) ^ e a * (s ^ (l b + 1) * (1 - s / R) ^ d b) * (min r s ^ p * max r s ^ q)) = …
  have c : ∀ a b, Continuous fun x : ℝ × ℝ => x.1 ^ (k a + 1) * (1 - x.1 / R) ^ e a * (x.2 ^ (l b + 1) * (1 - x.2 / R) ^ d b) * (min x.1 x.2 ^ p * max x.1 x.2 ^ q) := by
    intro a b; /-> a : ι;  b : κ -/ fun_prop
  have h : ∀ r : ℝ, ∫ s in (0)..R, ∑ a ∈ I, w a * ∑ b ∈ J, v b * (r ^ (k a + 1) * (1 - r / R) ^ e a * (s ^ (l b + 1) * (1 - s / R) ^ d b) * (min r s ^ p * max r s ^ q)) =
      ∑ a ∈ I, w a * ∑ b ∈ J, v b * ∫ s in (0)..R, (r ^ (k a + 1) * (1 - r / R) ^ e a * (s ^ (l b + 1) * (1 - s / R) ^ d b) * (min r s ^ p * max r s ^ q)) := by
    intro r
    --> r : ℝ
    rw [intervalIntegral.integral_finsetSum fun a _ => Continuous.intervalIntegrable (by fun_prop) _ _]
    --> ⊢ ∑ i ∈ I, ∫ (x : ℝ) in 0..R, w i * ∑ b ∈ J, v b * (r ^ (k i + 1) * (1 - r / R) ^ e i * (x ^ (l b + 1) * (1 - x / R) ^ d b) * (min r x ^ p * max r x ^ q)) = …
    refine Finset.sum_congr rfl fun a _ => ?_
    --> a : ι;  x✝ : a ∈ I
    --> ⊢ ∫ (x : ℝ) in 0..R, w a * ∑ b ∈ J, v b * (r ^ (k a + 1) * (1 - r / R) ^ e a * (x ^ (l b + 1) * (1 - x / R) ^ d b) * (min r x ^ p * max r x ^ q)) = …
    rw [intervalIntegral.integral_const_mul, intervalIntegral.integral_finsetSum fun a _ => Continuous.intervalIntegrable (by fun_prop) _ _]
    --> ⊢ w a * ∑ i ∈ J, ∫ (x : ℝ) in 0..R, v i * (r ^ (k a + 1) * (1 - r / R) ^ e a * (x ^ (l i + 1) * (1 - x / R) ^ d i) * (min r x ^ p * max r x ^ q)) = …
    simp only [intervalIntegral.integral_const_mul]
  simp only [h]
  --> ⊢ ∫ (r : ℝ) in 0..R, ∑ a ∈ I, w a * ∑ b ∈ J, v b * ∫ (s : ℝ) in 0..R, … * (min r s ^ p * max r s ^ q) = …
  have c2 : ∀ a b, Continuous fun r : ℝ => ∫ s in (0)..R, (r ^ (k a + 1) * (1 - r / R) ^ e a * (s ^ (l b + 1) * (1 - s / R) ^ d b) * (min r s ^ p * max r s ^ q)) :=
    fun a b => intervalIntegral.continuous_parametric_intervalIntegral_of_continuous' (by simpa [Function.uncurry_def] using c a b) 0 R
  rw [intervalIntegral.integral_finsetSum fun a _ => Continuous.intervalIntegrable (by fun_prop (disch := simp [c2])) _ _]
  --> ⊢ ∑ i ∈ I, ∫ (x : ℝ) in 0..R, w i * ∑ b ∈ J, v b * ∫ (s : ℝ) in 0..R, x ^ (k i + 1) * (1 - x / R) ^ e i * (s ^ (l b + 1) * (1 - s / R) ^ d b) * (min x s ^ p * max x s ^ q) = …
  refine Finset.sum_congr rfl fun a _ => ?_
  --> a : ι;  x✝ : a ∈ I
  --> ⊢ ∫ (x : ℝ) in 0..R, w a * ∑ b ∈ J, v b * ∫ (s : ℝ) in 0..R, x ^ (k a + 1) * (1 - x / R) ^ e a * (s ^ (l b + 1) * (1 - s / R) ^ d b) * (min x s ^ p * max x s ^ q) = …
  rw [intervalIntegral.integral_const_mul, intervalIntegral.integral_finsetSum fun b _ => Continuous.intervalIntegrable (by fun_prop) _ _]
  --> ⊢ w a * ∑ i ∈ J, ∫ (x : ℝ) in 0..R, v i * ∫ (s : ℝ) in 0..R, x ^ (k a + 1) * (1 - x / R) ^ e a * (s ^ (l i + 1) * (1 - s / R) ^ d i) * (min x s ^ p * max x s ^ q) = …
  simp only [intervalIntegral.integral_const_mul, integral_sq2 hR]

end Up
end
end

-- Module UpCluster
section
open MeasureTheory Set Real QM
noncomputable section
namespace Up

variable {R : ℝ} {φ : ℕ → Space → ℝ} {n : ℝ → ℝ} {P : ℕ → Space}

/-- Closed-shell atoms. -/
structure Atom (R : ℝ) (φ : ℕ → Space → ℝ) (n : ℝ → ℝ) : Prop where
  pos : 0 < R
  orb : Orbitals 5 φ
  zero : ∀ i x, R ≤ ‖x‖ → φ i x = 0
  meas : Measurable n
  dens : ∀ x, ∑ i ∈ Finset.range 5, φ i x ^ 2 = n ‖x‖
  out : ∀ r, R ≤ r → n r = 0

theorem Atom.rapid' (h : Atom R φ n) (c : Space) : Rapid fun x : Space => n ‖x - c‖ := by
  have : (fun x : Space => n ‖x - c‖) = fun x => ∑ i ∈ Finset.range 5, φ i (x - c) * φ i (x - c) := by
    funext x; rw [← h.dens (x - c)]; /-> x : Space  ⊢ ∑ i ∈ Finset.range 5, φ i (x - c) ^ 2 = ∑ i ∈ Finset.range 5, φ i (x - c) * φ i (x - c) -/ simp only [sq]
  rw [this]
  --> ⊢ Rapid fun x => ∑ i ∈ Finset.range 5, φ i (x - c) * φ i (x - c)
  exact Rapid.sum _ fun i hi => by
    --> i : ℕ;  hi : i ∈ Finset.range 5  ⊢ Rapid fun x => φ i (x - c) * φ i (x - c)
    have := h.orb.trial i (Finset.mem_range.1 hi)
    --> this : Trial (φ i)
    fun_prop

theorem Atom.total (h : Atom R φ n) : ∫ r in Ioi 0, 4 * π * r ^ 2 * n r = 5 := by
  have := (Transforms.radial 0 n h.meas).integral
  --> this : ∫ (x : Space), n ‖x - 0‖ = ∫ (p : ℝ) in Ioi 0, 4 * π * p ^ 2 * n p
  rw [← this]
  --> ⊢ ∫ (x : Space), n ‖x - 0‖ = 5
  simp only [sub_zero, ← h.dens]
  --> ⊢ ∫ (x : Space), ∑ i ∈ Finset.range 5, φ i x ^ 2 = 5
  rw [integral_finsetSum]
  --> ⊢ ∑ i ∈ Finset.range 5, ∫ (a : Space), φ i a ^ 2 = 5
  · rw [Finset.sum_congr rfl fun i hi => show ∫ x, φ i x ^ 2 = 1 by
      have := h.orb.overlap i (Finset.mem_range.1 hi) i (Finset.mem_range.1 hi)
      --> this : ∫ (y : Space), φ i y * φ i y = if i = i then 1 else 0
      simpa [sq] using this]
    --> ⊢ ∑ i ∈ Finset.range 5, 1 = 5
    simp
  --> ⊢ ∀ i ∈ Finset.range 5, Integrable (fun x => φ i x ^ 2) volume
  · intro i hi
    --> i : ℕ;  hi : i ∈ Finset.range 5
    have := h.orb.trial i (Finset.mem_range.1 hi)
    --> this : Trial (φ i)
    simp only [sq]; /-> ⊢ Integrable (fun x => φ i x * φ i x) volume -/ fun_prop

theorem int_div {f : Space → ℝ} (hf : Rapid f) (x : Space) : Integrable fun y => f y / ‖y - x‖ := by
  have : Integrable fun y => f y * (1 / ‖y - x‖) := by fun_prop
  simpa [div_eq_mul_inv] using this

/-- Newton's theorem outside. -/
theorem Atom.newton (h : Atom R φ n) (c x : Space) (hx : R ≤ ‖x - c‖) :
    ∫ y, n ‖y - c‖ / ‖y - x‖ = 5 / ‖x - c‖ := by
  have := h.rapid' c
  --> this : Rapid fun x => n ‖x - c‖
  rw [newton_shells h.meas c x (int_div this x)]
  --> ⊢ ∫ (r : ℝ) in Ioi 0, 4 * π * r ^ 2 * n r / max r ‖x - c‖ = 5 / ‖x - c‖
  rw [← h.total, ← integral_div]
  --> ⊢ ∫ (r : ℝ) in Ioi 0, 4 * π * r ^ 2 * n r / max r ‖x - c‖ = ∫ (a : ℝ) in Ioi 0, 4 * π * a ^ 2 * n a / ‖x - c‖
  refine setIntegral_congr_fun measurableSet_Ioi fun r _ => ?_
  --> r : ℝ;  x✝ : r ∈ Ioi 0  ⊢ 4 * π * r ^ 2 * n r / max r ‖x - c‖ = 4 * π * r ^ 2 * n r / ‖x - c‖
  rcases le_total R r with hr | hr
  --> hr : R ≤ r
  · simp [h.out r hr]
  --> hr : r ≤ R
  · simp only [max_eq_right (hr.trans hx)]

theorem Atom.newton₂ (h : Atom R φ n) (a b : Space) (hab : 2 * R ≤ ‖a - b‖) :
    ∫ y, ∫ z, n ‖y - a‖ * n ‖z - b‖ / ‖y - z‖ = 25 / ‖a - b‖ := by
  have h1 : ∀ y, ∫ z, n ‖y - a‖ * n ‖z - b‖ / ‖y - z‖ = 5 * (n ‖y - a‖ / ‖y - b‖) := by
    intro y
    --> y : Space
    simp only [mul_div_assoc, integral_const_mul]
    --> ⊢ n ‖y - a‖ * ∫ (a : Space), n ‖a - b‖ / ‖y - a‖ = 5 * (n ‖y - a‖ / ‖y - b‖)
    rcases le_total R ‖y - a‖ with hr | hr
    --> hr : R ≤ ‖y - a‖
    · simp [h.out _ hr]
    --> hr : ‖y - a‖ ≤ R
    · have : R ≤ ‖y - b‖ := by
        have := norm_sub_le_norm_sub_add_norm_sub a y b
        --> this : ‖a - b‖ ≤ ‖a - y‖ + ‖y - b‖
        rw [norm_sub_rev a y] at this
        --> this : ‖a - b‖ ≤ ‖y - a‖ + ‖y - b‖
        linarith
      simp only [norm_sub_rev y]
      --> ⊢ n ‖a - y‖ * ∫ (a : Space), n ‖a - b‖ / ‖a - y‖ = 5 * (n ‖a - y‖ / ‖b - y‖)
      rw [h.newton b y this]; simp only [norm_sub_rev y]; /-> ⊢ n ‖a - y‖ * (5 / ‖b - y‖) = 5 * (n ‖a - y‖ / ‖b - y‖) -/ ring
  simp only [h1, integral_const_mul]
  --> ⊢ 5 * ∫ (a_1 : Space), n ‖a_1 - a‖ / ‖a_1 - b‖ = 25 / ‖a - b‖
  rw [h.newton a b (by rw [norm_sub_rev]; linarith [h.pos]), norm_sub_rev b a]
  --> ⊢ 5 * (5 / ‖a - b‖) = 25 / ‖a - b‖
  ring

/-- The orbitals of many atoms. -/
def many (φ : ℕ → Space → ℝ) (P : ℕ → Space) (i : ℕ) (x : Space) : ℝ := φ (i % 5) (x - P (i / 5))

theorem many_mul (h : Atom R φ n) {m : ℕ} (sep : ∀ a < m, ∀ b < m, a ≠ b → 2 * R ≤ ‖P a - P b‖)
    {a b : ℕ} (ha : a < m) (hb : b < m) (hab : a ≠ b) (k l : ℕ) (x : Space) : φ k (x - P a) * φ l (x - P b) = 0 := by
  rcases le_total R ‖x - P a‖ with hr | hr
  --> hr : R ≤ ‖x - P a‖
  · simp [h.zero _ _ hr]
  --> hr : ‖x - P a‖ ≤ R
  · rw [h.zero l, mul_zero]
    --> ⊢ R ≤ ‖x - P b‖
    have := norm_sub_le_norm_sub_add_norm_sub (P a) x (P b)
    --> this : ‖P a - P b‖ ≤ ‖P a - x‖ + ‖x - P b‖
    rw [norm_sub_rev (P a) x] at this
    --> this : ‖P a - P b‖ ≤ ‖x - P a‖ + ‖x - P b‖
    linarith [sep a ha b hb hab]

theorem many_orbitals (h : Atom R φ n) {m : ℕ} (sep : ∀ a < m, ∀ b < m, a ≠ b → 2 * R ≤ ‖P a - P b‖) :
    Orbitals (m * 5) (many φ P) where
  trial i _ := by
    --> ⊢ Trial (many φ P i)
    have := h.orb.trial (i % 5) (Nat.mod_lt _ (by norm_num))
    --> this : Trial (φ (i % 5))
    unfold many; /-> ⊢ Trial fun x => φ (i % 5) (x - P (i / 5)) -/ fun_prop
  overlap i hi j hj := by
    --> ⊢ ∫ (y : Space), many φ P i y * many φ P j y = if i = j then 1 else 0
    have hi' : i / 5 < m := by omega
    have hj' : j / 5 < m := by omega
    unfold many
    --> ⊢ ∫ (y : Space), φ (i % 5) (y - P (i / 5)) * φ (j % 5) (y - P (j / 5)) = if i = j then 1 else 0
    by_cases hij : i / 5 = j / 5
    --> hij : i / 5 = j / 5
    · rw [hij, integral_sub_right_eq_self (fun y => φ (i % 5) y * φ (j % 5) y), h.orb.overlap _ (Nat.mod_lt _ (by norm_num)) _ (Nat.mod_lt _ (by norm_num))]
      --> ⊢ (if i % 5 = j % 5 then 1 else 0) = if i = j then 1 else 0
      congr 1
      --> ⊢ (i % 5 = j % 5) = (i = j)
      exact propext ⟨fun h => by omega, fun h => by omega⟩
    --> hij : ¬i / 5 = j / 5
    · simp only [many_mul h sep hi' hj' hij, integral_zero]
      --> ⊢ 0 = if i = j then 1 else 0
      rw [if_neg fun h => hij (by rw [h])]

def coul (φ : ℕ → Space → ℝ) : ℝ := ∑ k ∈ Finset.range 5, ∑ l ∈ Finset.range 5,
  (2 * (∫ y, ∫ z, (φ k * φ k) y * (φ l * φ l) z / ‖y - z‖) - ∫ y, ∫ z, (φ k * φ l) y * (φ l * φ k) z / ‖y - z‖)

theorem sum_split (m : ℕ) (f : ℕ → ℕ → ℝ) : ∑ i ∈ Finset.range (m * 5), f (i / 5) (i % 5) =
    ∑ a ∈ Finset.range m, ∑ k ∈ Finset.range 5, f a k := sum_range_div_mod m 5 f

theorem shift (f g : Space → ℝ) (c : Space) :
    ∫ y, ∫ z, f (y - c) * g (z - c) / ‖y - z‖ = ∫ y, ∫ z, f y * g z / ‖y - z‖ := by
  rw [← integral_sub_right_eq_self (fun y => ∫ z, f y * g z / ‖y - z‖) c]
  --> ⊢ … = ∫ (x : Space), ∫ (z : Space), f (x - c) * g z / ‖x - c - z‖ ∂volume
  congr 1; funext y
  --> y : Space
  --> ⊢ ∫ (z : Space), f (y - c) * g (z - c) / ‖y - z‖ = ∫ (z : Space), f (y - c) * g z / ‖y - c - z‖
  rw [← integral_sub_right_eq_self (fun z => f (y - c) * g z / ‖y - c - z‖) c]
  --> ⊢ … = ∫ (x : Space), f (y - c) * g (x - c) / ‖y - c - (x - c)‖ ∂volume
  simp

theorem repulsion_sums {I : Finset ℕ} {ρ σ : ℕ → Space → ℝ} (hρ : ∀ i ∈ I, Rapid (ρ i)) (hσ : ∀ i ∈ I, Rapid (σ i)) :
    ∫ y, ∫ z, (∑ k ∈ I, ρ k y) * (∑ l ∈ I, σ l z) / ‖y - z‖ = ∑ k ∈ I, ∑ l ∈ I, ∫ y, ∫ z, ρ k y * σ l z / ‖y - z‖ := by
  have := repulsion_sum_sum I I (fun _ => 1) (fun _ => 1) hρ hσ
  --> this : ∫ (x : Space) (y : Space), ((∑ i ∈ I, 1 * ρ i x) * ∑ j ∈ I, 1 * σ j y) / ‖x - y‖ = ∑ i ∈ I, 1 * ∑ j ∈ I, 1 * ∫ (x : Space) (y : Space), ρ i x * σ j y / ‖x - y‖
  simpa using this

theorem cluster (h : Atom R φ n) {m : ℕ} {Z : ℕ → ℝ} {X : ℕ → ℕ → ℝ} (hZ : ∀ a < m, Z a = 10)
    (sep : ∀ a < m, ∀ b < m, a ≠ b → 2 * R ≤ ‖(!₂[X a 0, X a 1, X a 2] : Space) - !₂[X b 0, X b 1, X b 2]‖) :
    (molecule (m * 5 + m * 5) (m * 5) (nucleiOf m Z X)).groundEnergy ≤ m *
      ((∑ k ∈ Finset.range 5, ∫ x, gradSq (φ k) x) - 20 * (∫ x : Space, n ‖x‖ / ‖x‖) + coul φ) := by
  set P : ℕ → Space := fun a => !₂[X a 0, X a 1, X a 2] with hP
  have ho := many_orbitals (P := P) h sep
  --> ho : Orbitals (m * 5) (many φ P)
  have spec := occupy_spec ho ho rfl
  --> spec : Trial (occupy (m * 5 + m * 5) (m * 5) (many φ P) (many φ P)) ∧ Pauli (m * 5) (occupy (m * 5 + m * 5) (m * 5) (many φ P) (many φ P)) ∧ ∫ (x : Config (m * 5 + m * 5)), occupy (m * 5 + m * 5) (m * 5) (many φ P) (many φ P) x ^ 2 = 1
  refine (regular_molecule _ _ _).groundEnergy_le ((smoothable_pauli _).admits spec.1 spec.2.1) (by rw [spec.2.2]; norm_num) ?_
  --> ⊢ ….energy (occupy (m * 5 + m * 5) (m * 5) (many φ P) (many φ P)) ≤ … * ∫ (x : Config (m * 5 + m * 5)), occupy (m * 5 + m * 5) (m * 5) (many φ P) (many φ P) x ^ 2
  rw [spec.2.2, mul_one, ← form_self, (elements_molecule _ _ _).single ho ho rfl]
  refine le_of_eq ?_
  have rep : nuclearRepulsion (nucleiOf m Z X) = ∑ a ∈ Finset.range m, ∑ b ∈ Finset.range m, if a = b then 0 else 50 / ‖P a - P b‖ := by
    rw [nuclearRepulsion_nucleiOf]
    --> ⊢ ∑ a ∈ Finset.range m, ∑ b ∈ Finset.range a, Z a * Z b / √(∑ k ∈ Finset.range 3, (X a k - X b k) ^ 2) = …
    have e : ∀ a b : ℕ, √(∑ k ∈ Finset.range 3, (X a k - X b k) ^ 2) = ‖P a - P b‖ := by
      intro a b
      --> a b : ℕ
      simp [hP, EuclideanSpace.norm_eq, Fin.sum_univ_three, Finset.sum_range_succ]
    simp only [e]
    --> ⊢ ∑ x ∈ Finset.range m, ∑ x_1 ∈ Finset.range x, Z x * Z x_1 / ‖P x - P x_1‖ = …
    clear_value P
    have key : ∀ k ≤ m, ∑ a ∈ Finset.range k, ∑ b ∈ Finset.range a, Z a * Z b / ‖P a - P b‖ =
        ∑ a ∈ Finset.range k, ∑ b ∈ Finset.range k, if a = b then 0 else 50 / ‖P a - P b‖ := by
      intro k hk
      --> k : ℕ;  hk : k ≤ m
      induction k with
      --> hk : 0 ≤ m  ⊢ ∑ a ∈ Finset.range 0, … = ∑ a ∈ Finset.range 0, ∑ b ∈ Finset.range 0, …
      | zero => simp
      | succ k ih =>
        --> ih : k ≤ m → ∑ a ∈ Finset.range k, ∑ b ∈ Finset.range a, Z a * Z b / ‖P a - P b‖ = ∑ a ∈ Finset.range k, ∑ b ∈ Finset.range k, if a = b then 0 else 50 / ‖P a - P b‖
        --> hk : k + 1 ≤ m
        --> ⊢ ∑ a ∈ Finset.range (k + 1), … = ∑ a ∈ Finset.range (k + 1), ∑ b ∈ Finset.range (k + 1), …
        rw [Finset.sum_range_succ, ih (by omega), Finset.sum_range_succ _ k]
        --> ⊢ (∑ a ∈ Finset.range k, ∑ b ∈ Finset.range k, …) + ∑ b ∈ Finset.range k, Z k * Z b / ‖P k - P b‖ = (∑ x ∈ Finset.range k, ∑ b ∈ Finset.range (k + 1), if x = b then 0 else 50 / ‖P x - P b‖) + ∑ b ∈ Finset.range (k + 1), if k = b then 0 else 50 / ‖P k - P b‖
        simp only [Finset.sum_range_succ _ k, Finset.sum_add_distrib, if_true, add_zero]
        --> ⊢ … = ((∑ a ∈ Finset.range k, ∑ b ∈ Finset.range k, if a = b then 0 else 50 / ‖P a - P b‖) + ∑ x ∈ Finset.range k, if x = k then 0 else 50 / ‖P x - P k‖) + ∑ b ∈ Finset.range k, …
        rw [add_assoc]
        --> ⊢ … = … + ((∑ x ∈ Finset.range k, …) + …)
        refine congrArg (_ + ·) ?_
        --> ⊢ ∑ b ∈ Finset.range k, Z k * Z b / ‖P k - P b‖ = (∑ x ∈ Finset.range k, if x = k then 0 else 50 / ‖P x - P k‖) + ∑ b ∈ Finset.range k, if k = b then 0 else 50 / ‖P k - P b‖
        have : ∀ b ∈ Finset.range k, Z k * Z b / ‖P k - P b‖ = (if b = k then 0 else 50 / ‖P b - P k‖) + if k = b then 0 else 50 / ‖P k - P b‖ := by
          intro b hb
          --> b : ℕ;  hb : b ∈ Finset.range k
          have := Finset.mem_range.1 hb
          --> this : b < k
          rw [hZ _ (by omega), hZ _ (by omega), if_neg (by omega), if_neg (by omega), norm_sub_rev (P b) (P k)]
          --> ⊢ 10 * 10 / ‖P k - P b‖ = 50 / ‖P k - P b‖ + 50 / ‖P k - P b‖
          ring
        rw [Finset.sum_congr rfl this, Finset.sum_add_distrib]
    exact key m le_rfl
  have one : ∑ i ∈ Finset.range (m * 5), form₁ (fun y => -((nucleiOf m Z X).map fun n => n.1 / ‖y - n.2‖).sum) (many φ P i) (many φ P i) =
      m * ((∑ k ∈ Finset.range 5, ∫ x, gradSq (φ k) x) / 2 - 10 * (∫ x : Space, n ‖x‖ / ‖x‖)) -
        ∑ a ∈ Finset.range m, ∑ b ∈ Finset.range m, if a = b then 0 else 50 / ‖P a - P b‖ := by
    have w : Weight fun y : Space => -((nucleiOf m Z X).map fun n => n.1 / ‖y - n.2‖).sum := by
      simp only [sum_nucleiOf]; /-> ⊢ Weight fun y => -∑ x ∈ Finset.range m, Z x / ‖y - !₂[X x 0, X x 1, X x 2]‖ -/ fun_prop
    have f1 : ∀ a k, k < 5 → form₁ (fun y => -((nucleiOf m Z X).map fun n => n.1 / ‖y - n.2‖).sum) (fun x => φ k (x - P a)) (fun x => φ k (x - P a)) =
        (∫ x, gradSq (φ k) x) / 2 - ∑ b ∈ Finset.range m, 10 * ∫ y, φ k (y - P a) ^ 2 / ‖y - P b‖ := by
      intro a k hk
      --> a k : ℕ;  hk : k < 5
      have t := h.orb.trial k hk
      --> t : Trial (φ k)
      rw [form₁_self w (by fun_prop)]
      --> ⊢ (∫ (x : Space), gradSq (fun x => φ k (x - P a)) x) / 2 + ∫ (x : Space), -(List.map (fun n => n.1 / ‖x - n.2‖) (nucleiOf m Z X)).sum * φ k (x - P a) ^ 2 = …
      have g : (fun x => gradSq (fun x => φ k (x - P a)) x) = fun x => gradSq (φ k) (x - P a) := by
        funext x; /-> x : Space  ⊢ gradSq (fun x => φ k (x - P a)) x = gradSq (φ k) (x - P a) -/ simp only [gradSq, pd_translate]
      rw [show (∫ x, gradSq (fun x => φ k (x - P a)) x) = ∫ x, gradSq (φ k) (x - P a) from congrArg (fun f => ∫ x, f x) g,
        integral_sub_right_eq_self (gradSq (φ k)), sub_eq_add_neg]
      --> ⊢ (∫ (x : Space), gradSq (φ k) x ∂volume) / 2 + … = (∫ (x : Space), gradSq (φ k) x) / 2 + -…
      congr 1
      --> ⊢ ∫ (x : Space), -(List.map (fun n => n.1 / ‖x - n.2‖) (nucleiOf m Z X)).sum * φ k (x - P a) ^ 2 = -∑ b ∈ Finset.range m, 10 * ∫ (y : Space), φ k (y - P a) ^ 2 / ‖y - P b‖
      rw [← Finset.sum_neg_distrib]
      --> ⊢ … = ∑ x ∈ Finset.range m, -(10 * ∫ (y : Space), φ k (y - P a) ^ 2 / ‖y - P x‖)
      have : (fun y : Space => -((nucleiOf m Z X).map fun n => n.1 / ‖y - n.2‖).sum * φ k (y - P a) ^ 2) =
          fun y => ∑ b ∈ Finset.range m, (-10) * (1 / ‖y - P b‖ * (φ k (y - P a) * φ k (y - P a))) := by
        funext y
        --> y : Space
        --> ⊢ -(List.map (fun n => n.1 / ‖y - n.2‖) (nucleiOf m Z X)).sum * φ k (y - P a) ^ 2 = ∑ b ∈ Finset.range m, -10 * (1 / ‖y - P b‖ * (φ k (y - P a) * φ k (y - P a)))
        rw [sum_nucleiOf, ← Finset.sum_neg_distrib, Finset.sum_mul]
        --> ⊢ ∑ i ∈ Finset.range m, -((Z i, !₂[X i 0, X i 1, X i 2]).1 / ‖y - (Z i, !₂[X i 0, X i 1, X i 2]).2‖) * φ k (y - P a) ^ 2 = …
        refine Finset.sum_congr rfl fun b hb => ?_
        --> b : ℕ;  hb : b ∈ Finset.range m
        --> ⊢ -((Z b, !₂[X b 0, X b 1, X b 2]).1 / ‖y - (Z b, !₂[X b 0, X b 1, X b 2]).2‖) * φ k (y - P a) ^ 2 = …
        rw [hZ b (Finset.mem_range.1 hb)]; simp only [hP]; /-> ⊢ -(10 / ‖y - !₂[X b 0, X b 1, X b 2]‖) * φ k (y - !₂[X a 0, X a 1, X a 2]) ^ 2 = -10 * (1 / ‖y - !₂[X b 0, X b 1, X b 2]‖ * (φ k (y - !₂[X a 0, X a 1, X a 2]) * φ k (y - !₂[X a 0, X a 1, X a 2]))) -/ ring
      rw [this, integral_finsetSum _ fun b _ => by fun_prop]
      --> ⊢ ∑ i ∈ Finset.range m, ∫ (a_1 : Space), -10 * (1 / ‖a_1 - P i‖ * (φ k (a_1 - P a) * φ k (a_1 - P a))) = …
      refine Finset.sum_congr rfl fun b _ => ?_
      --> b : ℕ;  x✝ : b ∈ Finset.range m
      --> ⊢ ∫ (a_1 : Space), -10 * (1 / ‖a_1 - P b‖ * (φ k (a_1 - P a) * φ k (a_1 - P a))) = -(10 * ∫ (y : Space), φ k (y - P a) ^ 2 / ‖y - P b‖)
      rw [integral_const_mul, neg_mul]
      --> ⊢ -(10 * ∫ (a_1 : Space), 1 / ‖a_1 - P b‖ * (φ k (a_1 - P a) * φ k (a_1 - P a))) = …
      congr 3; funext y; /-> y : Space  ⊢ 1 / ‖y - P b‖ * (φ k (y - P a) * φ k (y - P a)) = φ k (y - P a) ^ 2 / ‖y - P b‖ -/ ring
    rw [show ∑ i ∈ Finset.range (m * 5), form₁ (fun y => -((nucleiOf m Z X).map fun n => n.1 / ‖y - n.2‖).sum) (many φ P i) (many φ P i) = _ from
      sum_split m fun a k => form₁ (fun y => -((nucleiOf m Z X).map fun n => n.1 / ‖y - n.2‖).sum) (fun x => φ k (x - P a)) (fun x => φ k (x - P a))]
    --> ⊢ (∑ a ∈ Finset.range m, ∑ k ∈ Finset.range 5, form₁ … (fun x => φ k (x - P a)) fun x => φ k (x - P a)) = …
    have f2 : ∀ a ∈ Finset.range m, ∑ k ∈ Finset.range 5, form₁ (fun y => -((nucleiOf m Z X).map fun n => n.1 / ‖y - n.2‖).sum) (fun x => φ k (x - P a)) (fun x => φ k (x - P a)) =
        ((∑ k ∈ Finset.range 5, ∫ x, gradSq (φ k) x) / 2 - 10 * (∫ x : Space, n ‖x‖ / ‖x‖)) - ∑ b ∈ Finset.range m, if a = b then 0 else 50 / ‖P a - P b‖ := by
      intro a ha
      --> a : ℕ;  ha : a ∈ Finset.range m
      rw [Finset.sum_congr rfl fun k hk => f1 a k (Finset.mem_range.1 hk), Finset.sum_sub_distrib, Finset.sum_comm, Finset.sum_div]
      --> ⊢ ∑ x ∈ Finset.range 5, (∫ (x_1 : Space), gradSq (φ x) x_1) / 2 - ∑ y ∈ Finset.range m, ∑ x ∈ Finset.range 5, 10 * ∫ (y_1 : Space), φ x (y_1 - P a) ^ 2 / ‖y_1 - P y‖ = (∑ i ∈ Finset.range 5, (∫ (x : Space), gradSq (φ i) x) / 2 - 10 * ∫ (x : Space), n ‖x‖ / ‖x‖) - …
      rw [sub_sub]
      --> ⊢ … = … - ((10 * ∫ (x : Space), n ‖x‖ / ‖x‖) + …)
      congr 1
      --> ⊢ … = (10 * ∫ (x : Space), n ‖x‖ / ‖x‖) + …
      have : ∀ b ∈ Finset.range m, ∑ k ∈ Finset.range 5, 10 * ∫ y, φ k (y - P a) ^ 2 / ‖y - P b‖ =
          (if a = b then 10 * (∫ x : Space, n ‖x‖ / ‖x‖) else 0) + if a = b then 0 else 50 / ‖P a - P b‖ := by
        intro b hb
        --> b : ℕ;  hb : b ∈ Finset.range m
        have : ∑ k ∈ Finset.range 5, 10 * ∫ y, φ k (y - P a) ^ 2 / ‖y - P b‖ = 10 * ∫ y, n ‖y - P a‖ / ‖y - P b‖ := by
          rw [← Finset.mul_sum, ← integral_finsetSum]
          --> ⊢ 10 * ∫ (a_1 : Space), ∑ i ∈ Finset.range 5, φ i (a_1 - P a) ^ 2 / ‖a_1 - P b‖ = …
          · simp only [← Finset.sum_div, h.dens]
          --> ⊢ ∀ i ∈ Finset.range 5, Integrable (fun y => φ i (y - P a) ^ 2 / ‖y - P b‖) volume
          · intro k hk
            --> k : ℕ;  hk : k ∈ Finset.range 5  ⊢ Integrable (fun y => φ k (y - P a) ^ 2 / ‖y - P b‖) volume
            have := h.orb.trial k (Finset.mem_range.1 hk)
            --> this : Trial (φ k)
            have : Integrable fun y => 1 / ‖y - P b‖ * (φ k (y - P a) * φ k (y - P a)) := by fun_prop
            refine this.congr (.of_forall fun y => ?_)
            --> y : Space
            --> ⊢ (fun y => 1 / ‖y - P b‖ * (φ k (y - P a) * φ k (y - P a))) y = (fun y => φ k (y - P a) ^ 2 / ‖y - P b‖) y
            simp only; /-> ⊢ 1 / ‖y - P b‖ * (φ k (y - P a) * φ k (y - P a)) = φ k (y - P a) ^ 2 / ‖y - P b‖ -/ ring
        rw [this]
        --> ⊢ 10 * ∫ (y : Space), n ‖y - P a‖ / ‖y - P b‖ = …
        by_cases hab : a = b
        --> hab : a = b
        · subst hab
          --> hb : a ∈ Finset.range m
          --> this : ∑ k ∈ Finset.range 5, 10 * ∫ (y : Space), φ k (y - P a) ^ 2 / ‖y - P a‖ = 10 * ∫ (y : Space), n ‖y - P a‖ / ‖y - P a‖
          --> ⊢ 10 * ∫ (y : Space), n ‖y - P a‖ / ‖y - P a‖ = (if a = a then 10 * ∫ (x : Space), n ‖x‖ / ‖x‖ else 0) + if a = a then 0 else 50 / ‖P a - P a‖
          rw [if_pos rfl, if_pos rfl, add_zero, integral_sub_right_eq_self fun y : Space => n ‖y‖ / ‖y‖]
        --> hab : ¬a = b
        · rw [if_neg hab, if_neg hab, zero_add, h.newton _ _ (by
            --> ⊢ R ≤ ‖P b - P a‖
            have := sep b (Finset.mem_range.1 hb) a (Finset.mem_range.1 ha) (Ne.symm hab)
            --> this : 2 * R ≤ ‖!₂[X b 0, X b 1, X b 2] - !₂[X a 0, X a 1, X a 2]‖
            have := h.pos
            --> this : 0 < R
            simp only [hP]; linarith), norm_sub_rev]
          --> ⊢ 10 * (5 / ‖P a - P b‖) = 50 / ‖P a - P b‖
          ring
      rw [Finset.sum_congr rfl this, Finset.sum_add_distrib, Finset.sum_ite_eq, if_pos ha]
    rw [Finset.sum_congr rfl f2, Finset.sum_sub_distrib, Finset.sum_const, Finset.card_range, nsmul_eq_mul]
  have two : ∑ i ∈ Finset.range (m * 5), ∑ j ∈ Finset.range (m * 5),
      ∫ y, ∫ z, (many φ P i * many φ P i) y * (many φ P j * many φ P j) z / ‖y - z‖ =
      m * (∑ k ∈ Finset.range 5, ∑ l ∈ Finset.range 5, ∫ y, ∫ z, (φ k * φ k) y * (φ l * φ l) z / ‖y - z‖) +
        ∑ a ∈ Finset.range m, ∑ b ∈ Finset.range m, if a = b then 0 else 25 / ‖P a - P b‖ := by
    rw [show ∑ i ∈ Finset.range (m * 5), ∑ j ∈ Finset.range (m * 5),
      ∫ y, ∫ z, (many φ P i * many φ P i) y * (many φ P j * many φ P j) z / ‖y - z‖ =
        ∑ a ∈ Finset.range m, ∑ k ∈ Finset.range 5, ∑ b ∈ Finset.range m, ∑ l ∈ Finset.range 5,
          ∫ y, ∫ z, (φ k (y - P a) * φ k (y - P a)) * (φ l (z - P b) * φ l (z - P b)) / ‖y - z‖ from by
      --> ⊢ … = ∑ a ∈ Finset.range m, ∑ k ∈ Finset.range 5, ∑ b ∈ Finset.range m, ∑ l ∈ Finset.range 5, ∫ (y : Space) (z : Space), φ k (y - P a) * φ k (y - P a) * (φ l (z - P b) * φ l (z - P b)) / ‖y - z‖
      rw [← sum_split m fun a k => ∑ b ∈ Finset.range m, ∑ l ∈ Finset.range 5,
          ∫ y, ∫ z, (φ k (y - P a) * φ k (y - P a)) * (φ l (z - P b) * φ l (z - P b)) / ‖y - z‖]
      --> ⊢ … = ∑ i ∈ Finset.range (m * 5), ∑ b ∈ Finset.range m, ∑ l ∈ Finset.range 5, ∫ (y : Space) (z : Space), φ (i % 5) (y - P (i / 5)) * φ (i % 5) (y - P (i / 5)) * (φ l (z - P b) * φ l (z - P b)) / ‖y - z‖
      refine Finset.sum_congr rfl fun i _ => ?_
      --> i : ℕ;  x✝ : i ∈ Finset.range (m * 5)
      --> ⊢ ∑ j ∈ Finset.range (m * 5), ∫ (y : Space) (z : Space), (many φ P i * many φ P i) y * (many φ P j * many φ P j) z / ‖y - z‖ = ∑ b ∈ Finset.range m, ∑ l ∈ Finset.range 5, ∫ (y : Space) (z : Space), φ (i % 5) (y - P (i / 5)) * φ (i % 5) (y - P (i / 5)) * (φ l (z - P b) * φ l (z - P b)) / ‖y - z‖
      exact sum_split m fun b l => ∫ y, ∫ z, (φ (i % 5) (y - P (i / 5)) * φ (i % 5) (y - P (i / 5))) * (φ l (z - P b) * φ l (z - P b)) / ‖y - z‖]
    --> ⊢ ∑ a ∈ Finset.range m, ∑ k ∈ Finset.range 5, ∑ b ∈ Finset.range m, ∑ l ∈ Finset.range 5, ∫ (y : Space) (z : Space), φ k (y - P a) * φ k (y - P a) * (φ l (z - P b) * φ l (z - P b)) / ‖y - z‖ = …
    have f : ∀ a ∈ Finset.range m, ∀ b ∈ Finset.range m, ∑ k ∈ Finset.range 5, ∑ l ∈ Finset.range 5,
        ∫ y, ∫ z, (φ k (y - P a) * φ k (y - P a)) * (φ l (z - P b) * φ l (z - P b)) / ‖y - z‖ =
        (if a = b then (∑ k ∈ Finset.range 5, ∑ l ∈ Finset.range 5, ∫ y, ∫ z, (φ k * φ k) y * (φ l * φ l) z / ‖y - z‖) else 0) +
          if a = b then 0 else 25 / ‖P a - P b‖ := by
      intro a ha b hb
      --> a : ℕ;  ha : a ∈ Finset.range m;  b : ℕ;  hb : b ∈ Finset.range m
      by_cases hab : a = b
      --> hab : a = b
      · subst hab
        --> hb : a ∈ Finset.range m
        --> ⊢ ∑ k ∈ Finset.range 5, ∑ l ∈ Finset.range 5, ∫ (y : Space) (z : Space), φ k (y - P a) * φ k (y - P a) * (φ l (z - P a) * φ l (z - P a)) / ‖y - z‖ = (if a = a then … else 0) + if a = a then 0 else 25 / ‖P a - P a‖
        rw [if_pos rfl, if_pos rfl, add_zero]
        --> ⊢ ∑ k ∈ Finset.range 5, ∑ l ∈ Finset.range 5, ∫ (y : Space) (z : Space), φ k (y - P a) * φ k (y - P a) * (φ l (z - P a) * φ l (z - P a)) / ‖y - z‖ = ∑ k ∈ Finset.range 5, ∑ l ∈ Finset.range 5, ∫ (y : Space) (z : Space), (φ k * φ k) y * (φ l * φ l) z / ‖y - z‖
        refine Finset.sum_congr rfl fun k _ => Finset.sum_congr rfl fun l _ => ?_
        --> k : ℕ;  x✝¹ : k ∈ Finset.range 5;  l : ℕ;  x✝ : l ∈ Finset.range 5
        --> ⊢ ∫ (y : Space) (z : Space), φ k (y - P a) * φ k (y - P a) * (φ l (z - P a) * φ l (z - P a)) / ‖y - z‖ = ∫ (y : Space) (z : Space), (φ k * φ k) y * (φ l * φ l) z / ‖y - z‖
        exact shift (φ k * φ k) (φ l * φ l) (P a)
      --> hab : ¬a = b
      · rw [if_neg hab, if_neg hab, zero_add, ← h.newton₂ _ _ (sep a (Finset.mem_range.1 ha) b (Finset.mem_range.1 hb) hab)]
        --> ⊢ … = ∫ (y : Space) (z : Space), n ‖y - !₂[X a 0, X a 1, X a 2]‖ * n ‖z - !₂[X b 0, X b 1, X b 2]‖ / ‖y - z‖
        have := repulsion_sums (I := Finset.range 5) (ρ := fun k y => φ k (y - P a) * φ k (y - P a)) (σ := fun k y => φ k (y - P b) * φ k (y - P b))
          (fun k hk => by have := h.orb.trial k (Finset.mem_range.1 hk); /-> k : ℕ;  hk : k ∈ Finset.range 5;  this : Trial (φ k)  ⊢ Rapid fun y => φ k (y - P a) * φ k (y - P a) -/ fun_prop)
          (fun k hk => by have := h.orb.trial k (Finset.mem_range.1 hk); /-> k : ℕ;  hk : k ∈ Finset.range 5;  this : Trial (φ k)  ⊢ Rapid fun y => φ k (y - P b) * φ k (y - P b) -/ fun_prop)
        --> this : ∫ (y : Space) (z : Space), ((∑ k ∈ Finset.range 5, φ k (y - P a) * φ k (y - P a)) * ∑ l ∈ Finset.range 5, φ l (z - P b) * φ l (z - P b)) / ‖y - z‖ = ∑ k ∈ Finset.range 5, ∑ l ∈ Finset.range 5, ∫ (y : Space) (z : Space), φ k (y - P a) * φ k (y - P a) * (φ l (z - P b) * φ l (z - P b)) / ‖y - z‖
        rw [← this]
        --> ⊢ ∫ (y : Space) (z : Space), ((∑ k ∈ Finset.range 5, φ k (y - P a) * φ k (y - P a)) * ∑ l ∈ Finset.range 5, φ l (z - P b) * φ l (z - P b)) / ‖y - z‖ = …
        simp only [← h.dens, sq]
        --> ⊢ … = ∫ (y : Space) (z : Space), ((∑ x ∈ Finset.range 5, φ x (y - !₂[X a 0, X a 1, X a 2]) * φ x (y - !₂[X a 0, X a 1, X a 2])) * ∑ x ∈ Finset.range 5, φ x (z - !₂[X b 0, X b 1, X b 2]) * φ x (z - !₂[X b 0, X b 1, X b 2])) / ‖y - z‖
        rfl
    rw [Finset.sum_congr rfl fun a _ => Finset.sum_comm, Finset.sum_congr rfl fun a ha => Finset.sum_congr rfl fun b hb => f a ha b hb]
    --> ⊢ ∑ a ∈ Finset.range m, ∑ b ∈ Finset.range m, ((if a = b then … else 0) + …) = (↑m * ∑ k ∈ Finset.range 5, ∑ l ∈ Finset.range 5, ∫ (y : Space) (z : Space), (φ k * φ k) y * (φ l * φ l) z / ‖y - z‖) + ∑ a ∈ Finset.range m, ∑ b ∈ Finset.range m, if a = b then 0 else 25 / ‖P a - P b‖
    simp only [Finset.sum_add_distrib, Finset.sum_ite_eq]
    --> ⊢ ((∑ x ∈ Finset.range m, if x ∈ Finset.range m then … else 0) + ∑ x ∈ Finset.range m, ∑ x_1 ∈ Finset.range m, if x = x_1 then 0 else 25 / ‖P x - P x_1‖) = … + ∑ x ∈ Finset.range m, ∑ x_1 ∈ Finset.range m, if x = x_1 then 0 else 25 / ‖P x - P x_1‖
    rw [Finset.sum_congr rfl fun a ha => if_pos ha, Finset.sum_const, Finset.card_range, nsmul_eq_mul]
  have exch : ∑ i ∈ Finset.range (m * 5), ∑ j ∈ Finset.range (m * 5),
      ∫ y, ∫ z, (many φ P i * many φ P j) y * (many φ P j * many φ P i) z / ‖y - z‖ =
      m * (∑ k ∈ Finset.range 5, ∑ l ∈ Finset.range 5, ∫ y, ∫ z, (φ k * φ l) y * (φ l * φ k) z / ‖y - z‖) := by
    rw [show ∑ i ∈ Finset.range (m * 5), ∑ j ∈ Finset.range (m * 5),
      ∫ y, ∫ z, (many φ P i * many φ P j) y * (many φ P j * many φ P i) z / ‖y - z‖ =
        ∑ a ∈ Finset.range m, ∑ k ∈ Finset.range 5, ∑ b ∈ Finset.range m, ∑ l ∈ Finset.range 5,
          ∫ y, ∫ z, (φ k (y - P a) * φ l (y - P b)) * (φ l (z - P b) * φ k (z - P a)) / ‖y - z‖ from by
      --> ⊢ … = ∑ a ∈ Finset.range m, ∑ k ∈ Finset.range 5, ∑ b ∈ Finset.range m, ∑ l ∈ Finset.range 5, ∫ (y : Space) (z : Space), φ k (y - P a) * φ l (y - P b) * (φ l (z - P b) * φ k (z - P a)) / ‖y - z‖
      rw [← sum_split m fun a k => ∑ b ∈ Finset.range m, ∑ l ∈ Finset.range 5,
          ∫ y, ∫ z, (φ k (y - P a) * φ l (y - P b)) * (φ l (z - P b) * φ k (z - P a)) / ‖y - z‖]
      --> ⊢ … = ∑ i ∈ Finset.range (m * 5), ∑ b ∈ Finset.range m, ∑ l ∈ Finset.range 5, ∫ (y : Space) (z : Space), φ (i % 5) (y - P (i / 5)) * φ l (y - P b) * (φ l (z - P b) * φ (i % 5) (z - P (i / 5))) / ‖y - z‖
      refine Finset.sum_congr rfl fun i _ => ?_
      --> i : ℕ;  x✝ : i ∈ Finset.range (m * 5)
      --> ⊢ ∑ j ∈ Finset.range (m * 5), ∫ (y : Space) (z : Space), (many φ P i * many φ P j) y * (many φ P j * many φ P i) z / ‖y - z‖ = ∑ b ∈ Finset.range m, ∑ l ∈ Finset.range 5, ∫ (y : Space) (z : Space), φ (i % 5) (y - P (i / 5)) * φ l (y - P b) * (φ l (z - P b) * φ (i % 5) (z - P (i / 5))) / ‖y - z‖
      exact sum_split m fun b l => ∫ y, ∫ z, (φ (i % 5) (y - P (i / 5)) * φ l (y - P b)) * (φ l (z - P b) * φ (i % 5) (z - P (i / 5))) / ‖y - z‖]
    --> ⊢ ∑ a ∈ Finset.range m, ∑ k ∈ Finset.range 5, ∑ b ∈ Finset.range m, ∑ l ∈ Finset.range 5, ∫ (y : Space) (z : Space), φ k (y - P a) * φ l (y - P b) * (φ l (z - P b) * φ k (z - P a)) / ‖y - z‖ = …
    have f : ∀ a ∈ Finset.range m, ∀ b ∈ Finset.range m, ∑ k ∈ Finset.range 5, ∑ l ∈ Finset.range 5,
        ∫ y, ∫ z, (φ k (y - P a) * φ l (y - P b)) * (φ l (z - P b) * φ k (z - P a)) / ‖y - z‖ =
        (if a = b then (∑ k ∈ Finset.range 5, ∑ l ∈ Finset.range 5, ∫ y, ∫ z, (φ k * φ l) y * (φ l * φ k) z / ‖y - z‖) else 0) := by
      intro a ha b hb
      --> a : ℕ;  ha : a ∈ Finset.range m;  b : ℕ;  hb : b ∈ Finset.range m
      by_cases hab : a = b
      --> hab : a = b
      · subst hab
        --> hb : a ∈ Finset.range m
        --> ⊢ ∑ k ∈ Finset.range 5, ∑ l ∈ Finset.range 5, ∫ (y : Space) (z : Space), φ k (y - P a) * φ l (y - P a) * (φ l (z - P a) * φ k (z - P a)) / ‖y - z‖ = if a = a then … else 0
        rw [if_pos rfl]
        --> ⊢ ∑ k ∈ Finset.range 5, ∑ l ∈ Finset.range 5, ∫ (y : Space) (z : Space), φ k (y - P a) * φ l (y - P a) * (φ l (z - P a) * φ k (z - P a)) / ‖y - z‖ = ∑ k ∈ Finset.range 5, ∑ l ∈ Finset.range 5, ∫ (y : Space) (z : Space), (φ k * φ l) y * (φ l * φ k) z / ‖y - z‖
        refine Finset.sum_congr rfl fun k _ => Finset.sum_congr rfl fun l _ => ?_
        --> k : ℕ;  x✝¹ : k ∈ Finset.range 5;  l : ℕ;  x✝ : l ∈ Finset.range 5
        --> ⊢ ∫ (y : Space) (z : Space), φ k (y - P a) * φ l (y - P a) * (φ l (z - P a) * φ k (z - P a)) / ‖y - z‖ = ∫ (y : Space) (z : Space), (φ k * φ l) y * (φ l * φ k) z / ‖y - z‖
        exact shift (φ k * φ l) (φ l * φ k) (P a)
      --> hab : ¬a = b
      · rw [if_neg hab]
        --> ⊢ ∑ k ∈ Finset.range 5, ∑ l ∈ Finset.range 5, ∫ (y : Space) (z : Space), φ k (y - P a) * φ l (y - P b) * (φ l (z - P b) * φ k (z - P a)) / ‖y - z‖ = 0
        simp only [many_mul (P := P) h sep (Finset.mem_range.1 ha) (Finset.mem_range.1 hb) hab, zero_mul, zero_div, integral_zero, Finset.sum_const_zero]
    rw [Finset.sum_congr rfl fun a _ => Finset.sum_comm, Finset.sum_congr rfl fun a ha => Finset.sum_congr rfl fun b hb => f a ha b hb]
    --> ⊢ (∑ a ∈ Finset.range m, ∑ b ∈ Finset.range m, if a = b then … else 0) = ↑m * ∑ k ∈ Finset.range 5, ∑ l ∈ Finset.range 5, ∫ (y : Space) (z : Space), (φ k * φ l) y * (φ l * φ k) z / ‖y - z‖
    simp only [Finset.sum_ite_eq]
    --> ⊢ (∑ x ∈ Finset.range m, if x ∈ Finset.range m then … else 0) = …
    rw [Finset.sum_congr rfl fun a ha => if_pos ha, Finset.sum_const, Finset.card_range, nsmul_eq_mul]
  have e25 : ∑ a ∈ Finset.range m, ∑ b ∈ Finset.range m, (if a = b then 0 else 50 / ‖P a - P b‖) =
    2 * ∑ a ∈ Finset.range m, ∑ b ∈ Finset.range m, if a = b then 0 else 25 / ‖P a - P b‖ := by
    simp only [Finset.mul_sum]
    --> ⊢ … = ∑ x ∈ Finset.range m, ∑ i ∈ Finset.range m, 2 * if x = i then 0 else 25 / ‖P x - P i‖
    refine Finset.sum_congr rfl fun a _ => Finset.sum_congr rfl fun b _ => ?_
    --> a : ℕ;  x✝¹ : a ∈ Finset.range m;  b : ℕ;  x✝ : b ∈ Finset.range m
    --> ⊢ (if a = b then 0 else 50 / ‖P a - P b‖) = 2 * if a = b then 0 else 25 / ‖P a - P b‖
    split_ifs <;> ring
  simp only [Finset.sum_sub_distrib, coul, one, two, exch, rep, e25, ← Finset.mul_sum]
  ring

end Up
end
end

-- Module UpAtom
section
open MeasureTheory Set Real QM
noncomputable section
namespace Up

theorem sh0 (x : Space) : solidHarmonic 0 0 x = (√(4 * π))⁻¹ := by
  simp [solidHarmonic, legendreFactor]
theorem sq3 : √3 / (√2 * √π * √2) = √3 * ((√π)⁻¹ * (1 / 2)) := by
  have : √2 * √π * √2 = 2 * √π := by 
    have := Real.mul_self_sqrt (show (0 : ℝ) ≤ 2 by norm_num)
    --> this : √2 * √2 = 2
    linear_combination √π * this
  rw [this]; /-> ⊢ √3 / (2 * √π) = √3 * ((√π)⁻¹ * (1 / 2)) -/ field_simp
theorem sh2 (x : Space) : solidHarmonic 1 0 x = √3 * (√(4 * π))⁻¹ * x 2 := by
  simp [solidHarmonic, legendreFactor]
  --> ⊢ √((2 + 1) / (4 * π)) = √3 * ((√π)⁻¹ * (√4)⁻¹) ∨ x.ofLp 2 = 0
  norm_num
  --> ⊢ √3 / (2 * √π) = √3 * ((√π)⁻¹ * (1 / 2)) ∨ x.ofLp 2 = 0
  left; field_simp
theorem sh3 (x : Space) : solidHarmonic 1 1 x = √3 * (√(4 * π))⁻¹ * x 0 := by
  simp [solidHarmonic, legendreFactor]
  --> ⊢ √((2 + 1) / (2 * π * 2)) = √3 * ((√π)⁻¹ * (√4)⁻¹) ∨ x.ofLp 0 = 0
  norm_num
  --> ⊢ √3 / (√2 * √π * √2) = √3 * ((√π)⁻¹ * (1 / 2)) ∨ x.ofLp 0 = 0
  left; /-> ⊢ √3 / (√2 * √π * √2) = √3 * ((√π)⁻¹ * (1 / 2)) -/ exact sq3
theorem sh1 (x : Space) : solidHarmonic 1 (-1) x = √3 * (√(4 * π))⁻¹ * x 1 := by
  simp [solidHarmonic, legendreFactor]
  --> ⊢ √((2 + 1) / (2 * π * 2)) = √3 * ((√π)⁻¹ * (√4)⁻¹) ∨ x.ofLp 1 = 0
  norm_num
  --> ⊢ √3 / (√2 * √π * √2) = √3 * ((√π)⁻¹ * (1 / 2)) ∨ x.ofLp 1 = 0
  left; exact sq3

/-- A basis of radial functions inside a ball. -/
structure Rad where
  R : ℝ
  pos : 0 < R
  m : ℕ
  e : ℕ → ℕ
  he : ∀ j, 2 ≤ e j
  c : ℕ → ℕ → ℝ

variable (A : Rad)

def Rad.f (k : ℕ) (r : ℝ) : ℝ := ∑ j ∈ Finset.range A.m, A.c k j * max (1 - r / A.R) 0 ^ A.e j
/-- `r f'` -/
def Rad.d (k : ℕ) (r : ℝ) : ℝ := ∑ j ∈ Finset.range A.m, A.c k j * (-(A.e j : ℝ) * (r / A.R) * max (1 - r / A.R) 0 ^ (A.e j - 1))

theorem hasDerivAt_maxpow (x : ℝ) (n : ℕ) (hn : 2 ≤ n) :
    HasDerivAt (fun x : ℝ => max x 0 ^ n) (n * max x 0 ^ (n - 1)) x := by
  rcases lt_trichotomy x 0 with h | h | h
  --> h : x < 0
  · have : (fun x : ℝ => max x 0 ^ n) =ᶠ[nhds x] fun _ => 0 := by
      filter_upwards [gt_mem_nhds h] with y hy
      --> y : ℝ;  hy : y < 0  ⊢ max y 0 ^ n = 0
      simp [max_eq_right hy.le, show n ≠ 0 by omega]
    --> this : (fun x => max x 0 ^ n) =ᶠ[nhds x] fun x => 0
    rw [max_eq_right h.le, zero_pow (by omega), mul_zero]
    --> ⊢ HasDerivAt (fun x => max x 0 ^ n) 0 x
    exact (hasDerivAt_const x 0).congr_of_eventuallyEq this
  --> h : x = 0
  · subst h
    --> ⊢ HasDerivAt (fun x => max x 0 ^ n) (↑n * max 0 0 ^ (n - 1)) 0
    simp only [max_self, zero_pow (show n - 1 ≠ 0 by omega), mul_zero]
    --> ⊢ HasDerivAt (fun x => max x 0 ^ n) 0 0
    rw [hasDerivAt_iff_isLittleO]
    --> ⊢ (fun x' => max x' 0 ^ n - max 0 0 ^ n - (x' - 0) • 0) =o[nhds 0] fun x' => x' - 0
    simp only [max_self, zero_pow (show n ≠ 0 by omega), sub_zero, smul_zero]
    --> ⊢ (fun x' => max x' 0 ^ n) =o[nhds 0] fun x' => x'
    have h1 : (fun x : ℝ => max x 0 ^ n) =O[nhds 0] fun x => x ^ n := by
      refine Asymptotics.isBigO_of_le _ fun y => ?_
      --> y : ℝ  ⊢ ‖max y 0 ^ n‖ ≤ ‖y ^ n‖
      rw [norm_pow, norm_pow]
      --> ⊢ ‖max y 0‖ ^ n ≤ ‖y‖ ^ n
      refine pow_le_pow_left₀ (norm_nonneg _) ?_ n
      --> ⊢ ‖max y 0‖ ≤ ‖y‖
      simp only [Real.norm_eq_abs]
      --> ⊢ |max y 0| ≤ |y|
      rcases le_total y 0 with h | h
      --> h : y ≤ 0
      · simp [max_eq_right h]
      --> h : 0 ≤ y
      · simp [max_eq_left h]
    refine h1.trans_isLittleO ?_
    --> ⊢ (fun x => x ^ n) =o[nhds 0] fun x' => x'
    simpa using Asymptotics.isLittleO_pow_id (𝕜 := ℝ) (n := n) (by omega)
  --> h : 0 < x
  · have : (fun x : ℝ => max x 0 ^ n) =ᶠ[nhds x] fun x => x ^ n := by
      filter_upwards [lt_mem_nhds h] with y hy
      --> y : ℝ;  hy : 0 < y  ⊢ max y 0 ^ n = y ^ n
      simp [max_eq_left hy.le]
    rw [max_eq_left h.le]
    --> ⊢ HasDerivAt (fun x => max x 0 ^ n) (↑n * x ^ (n - 1)) x
    exact (hasDerivAt_pow n x).congr_of_eventuallyEq this

theorem Rad.hasDerivAt (k : ℕ) {r : ℝ} (hr : r ≠ 0) : HasDerivAt (A.f k) (A.d k r / r) r := by
  have h1 : ∀ j, HasDerivAt (fun r => A.c k j * max (1 - r / A.R) 0 ^ A.e j)
      (A.c k j * (-(A.e j : ℝ) * (r / A.R) * max (1 - r / A.R) 0 ^ (A.e j - 1)) / r) r := by
    intro j
    --> j : ℕ
    have := ((hasDerivAt_maxpow (1 - r / A.R) _ (A.he j)).comp r (((hasDerivAt_id r).div_const A.R).const_sub 1)).const_mul (A.c k j)
    --> this : HasDerivAt (fun y => A.c k j * ((fun x => max x 0 ^ A.e j) ∘ fun x => 1 - id x / A.R) y) (A.c k j * (↑(A.e j) * max (1 - r / A.R) 0 ^ (A.e j - 1) * -(1 / A.R))) r
    refine this.congr_deriv ?_
    --> ⊢ A.c k j * (↑(A.e j) * max (1 - r / A.R) 0 ^ (A.e j - 1) * -(1 / A.R)) = … / r
    have := A.pos.ne'
    --> this : A.R ≠ 0
    field_simp
  have := HasDerivAt.fun_sum fun j (_ : j ∈ Finset.range A.m) => h1 j
  --> this : HasDerivAt (fun y => ∑ i ∈ Finset.range A.m, A.c k i * max (1 - y / A.R) 0 ^ A.e i) (∑ i ∈ Finset.range A.m, A.c k i * (-↑(A.e i) * (r / A.R) * max (1 - r / A.R) 0 ^ (A.e i - 1)) / r) r
  rw [Rad.d, Finset.sum_div]
  --> ⊢ HasDerivAt (A.f k) (∑ i ∈ Finset.range A.m, A.c k i * (-↑(A.e i) * (r / A.R) * max (1 - r / A.R) 0 ^ (A.e i - 1)) / r) r
  exact this

theorem Rad.zero (k : ℕ) {r : ℝ} (h : A.R ≤ r) : A.f k r = 0 := by
  refine Finset.sum_eq_zero fun j _ => ?_
  --> j : ℕ;  x✝ : j ∈ Finset.range A.m  ⊢ A.c k j * max (1 - r / A.R) 0 ^ A.e j = 0
  have := A.he j
  --> this : 2 ≤ A.e j
  rw [max_eq_right (by rw [sub_nonpos, one_le_div A.pos]; exact h), zero_pow (by omega), mul_zero]

def lq (i : ℕ) : ℕ := if i < 2 then 0 else 1
def mq (i : ℕ) : ℤ := if i < 3 then (if i < 2 then 0 else -1) else i - 3
def kq (i : ℕ) : ℕ := min i 2

/-- The orbitals 1s, 2s, 2p. -/
def Rad.orb (i : ℕ) (x : Space) : ℝ := A.f (kq i) ‖x‖ * solidHarmonic (lq i) (mq i) x

theorem exists_bump (R : ℝ) (hR : 0 < R) : ∃ χ : Space → ℝ, Test χ ∧ ∀ x, ‖x‖ < R → χ x = 1 := …  -- left out, as it's much like another proof

theorem Rad.trial_f (k : ℕ) : Trial fun x : Space => A.f k ‖x‖ := by
  obtain ⟨χ, hχ, h1⟩ := exists_bump A.R A.pos
  --> χ : Space → ℝ;  hχ : Test χ;  h1 : ∀ (x : Space), ‖x‖ < A.R → χ x = 1
  have : (fun x : Space => A.f k ‖x‖) = fun x => (∑ j ∈ Finset.range A.m, A.c k j * max (1 - ‖x‖ / A.R) 0 ^ A.e j) * χ x := by
    funext x
    --> x : Space  ⊢ A.f k ‖x‖ = (∑ j ∈ Finset.range A.m, A.c k j * max (1 - ‖x‖ / A.R) 0 ^ A.e j) * χ x
    rcases lt_or_ge ‖x‖ A.R with h | h
    --> h : ‖x‖ < A.R
    · rw [h1 x h, mul_one]; /-> ⊢ A.f k ‖x‖ = ∑ j ∈ Finset.range A.m, A.c k j * max (1 - ‖x‖ / A.R) 0 ^ A.e j -/ rfl
    --> h : A.R ≤ ‖x‖
    · rw [A.zero k h]
      --> ⊢ 0 = (∑ j ∈ Finset.range A.m, A.c k j * max (1 - ‖x‖ / A.R) 0 ^ A.e j) * χ x
      have := A.zero k h
      --> this : A.f k ‖x‖ = 0
      rw [Rad.f] at this
      --> this : ∑ j ∈ Finset.range A.m, A.c k j * max (1 - ‖x‖ / A.R) 0 ^ A.e j = 0
      rw [this, zero_mul]
  rw [this]
  --> ⊢ Trial fun x => (∑ j ∈ Finset.range A.m, A.c k j * max (1 - ‖x‖ / A.R) 0 ^ A.e j) * χ x
  fun_prop

theorem Rad.trial (i : ℕ) : Trial (A.orb i) := by
  have := A.trial_f (kq i)
  --> this : Trial fun x => A.f (kq i) ‖x‖
  unfold Rad.orb
  --> ⊢ Trial fun x => A.f (kq i) ‖x‖ * solidHarmonic (lq i) (mq i) x
  exact this.mul_tempered (by fun_prop)

/-- The product of two radial functions. -/
def Rad.w (k l : ℕ) (p : ℕ × ℕ) : ℝ := A.c k p.1 * A.c l p.2
def Rad.I : Finset (ℕ × ℕ) := Finset.range A.m ×ˢ Finset.range A.m

theorem Rad.mul_eq (k l h : ℕ) {r : ℝ} (hr : 0 < r) :
    r ^ h * (A.f k r * A.f l r) = cut A.R A.I (A.w k l) (fun _ => h) (fun p => A.e p.1 + A.e p.2) r := by
  unfold cut
  --> ⊢ r ^ h * (A.f k r * A.f l r) = if r < A.R then ∑ a ∈ A.I, A.w k l a * (r ^ (fun x => h) a * (1 - r / A.R) ^ (fun p => A.e p.1 + A.e p.2) a) else 0
  split_ifs with h1
  --> h1 : r < A.R  ⊢ r ^ h * (A.f k r * A.f l r) = …
  · rw [Rad.f, Rad.f, Finset.sum_mul_sum, ← Finset.sum_product', Finset.mul_sum]
    --> ⊢ ∑ i ∈ Finset.range A.m ×ˢ Finset.range A.m, r ^ h * (A.c k i.1 * max (1 - r / A.R) 0 ^ A.e i.1 * (A.c l i.2 * max (1 - r / A.R) 0 ^ A.e i.2)) = …
    refine Finset.sum_congr rfl fun p _ => ?_
    --> p : ℕ × ℕ;  x✝ : p ∈ A.I
    --> ⊢ r ^ h * (A.c k p.1 * max (1 - r / A.R) 0 ^ A.e p.1 * (A.c l p.2 * max (1 - r / A.R) 0 ^ A.e p.2)) = A.w k l p * (r ^ (fun x => h) p * (1 - r / A.R) ^ (fun p => A.e p.1 + A.e p.2) p)
    rw [max_eq_left (by rw [sub_nonneg, div_le_one A.pos]; exact h1.le), pow_add, Rad.w]; /-> ⊢ r ^ h * (A.c k p.1 * (1 - r / A.R) ^ A.e p.1 * (A.c l p.2 * (1 - r / A.R) ^ A.e p.2)) = A.c k p.1 * A.c l p.2 * (r ^ (fun x => h) p * ((1 - r / A.R) ^ A.e p.1 * (1 - r / A.R) ^ A.e p.2)) -/ ring
  --> h1 : ¬r < A.R  ⊢ r ^ h * (A.f k r * A.f l r) = 0
  · rw [A.zero k (not_lt.1 h1)]; /-> ⊢ r ^ h * (0 * A.f l r) = 0 -/ ring

theorem Rad.dd_eq (k l h : ℕ) {r : ℝ} (hr : 0 < r) :
    r ^ h * (A.d k r * A.d l r) = cut A.R A.I (fun p => A.w k l p * (A.e p.1 * A.e p.2 / A.R ^ 2)) (fun _ => h + 2)
      (fun p => A.e p.1 + A.e p.2 - 2) r := by
  unfold cut
  --> ⊢ r ^ h * (A.d k r * A.d l r) = if r < A.R then ∑ a ∈ A.I, … a * (r ^ (fun x => h + 2) a * (1 - r / A.R) ^ (fun p => A.e p.1 + A.e p.2 - 2) a) else 0
  split_ifs with h1
  --> h1 : r < A.R  ⊢ r ^ h * (A.d k r * A.d l r) = …
  · rw [Rad.d, Rad.d, Finset.sum_mul_sum, ← Finset.sum_product', Finset.mul_sum]
    --> ⊢ ∑ i ∈ Finset.range A.m ×ˢ Finset.range A.m, r ^ h * (A.c k i.1 * (-↑(A.e i.1) * (r / A.R) * max (1 - r / A.R) 0 ^ (A.e i.1 - 1)) * (A.c l i.2 * (-↑(A.e i.2) * (r / A.R) * max (1 - r / A.R) 0 ^ (A.e i.2 - 1)))) = …
    refine Finset.sum_congr rfl fun p _ => ?_
    --> p : ℕ × ℕ;  x✝ : p ∈ A.I
    --> ⊢ r ^ h * (A.c k p.1 * (-↑(A.e p.1) * (r / A.R) * max (1 - r / A.R) 0 ^ (A.e p.1 - 1)) * (A.c l p.2 * (-↑(A.e p.2) * (r / A.R) * max (1 - r / A.R) 0 ^ (A.e p.2 - 1)))) = … p * (r ^ (fun x => h + 2) p * (1 - r / A.R) ^ (fun p => A.e p.1 + A.e p.2 - 2) p)
    have := A.he p.1; have := A.he p.2
    --> this✝ : 2 ≤ A.e p.1;  this : 2 ≤ A.e p.2
    beta_reduce
    --> ⊢ … = … * (r ^ (h + 2) * (1 - r / A.R) ^ (A.e p.1 + A.e p.2 - 2))
    rw [max_eq_left (by rw [sub_nonneg, div_le_one A.pos]; /-> ⊢ r ≤ A.R -/ exact h1.le),
      show A.e p.1 + A.e p.2 - 2 = (A.e p.1 - 1) + (A.e p.2 - 1) by omega, pow_add, Rad.w]; /-> ⊢ r ^ h * (A.c k p.1 * (-↑(A.e p.1) * (r / A.R) * (1 - r / A.R) ^ (A.e p.1 - 1)) * (A.c l p.2 * (-↑(A.e p.2) * (r / A.R) * (1 - r / A.R) ^ (A.e p.2 - 1)))) = A.c k p.1 * A.c l p.2 * (↑(A.e p.1) * ↑(A.e p.2) / A.R ^ 2) * (r ^ h * r ^ 2 * (1 - r / A.R) ^ (A.e p.1 - 1 + (A.e p.2 - 1))) -/ ring
  --> h1 : ¬r < A.R  ⊢ r ^ h * (A.d k r * A.d l r) = 0
  · rw [Rad.d, Finset.sum_eq_zero, zero_mul, mul_zero]
    --> ⊢ ∀ x ∈ Finset.range A.m, A.c k x * (-↑(A.e x) * (r / A.R) * max (1 - r / A.R) 0 ^ (A.e x - 1)) = 0
    intro j _
    --> j : ℕ;  a✝ : j ∈ Finset.range A.m
    --> ⊢ A.c k j * (-↑(A.e j) * (r / A.R) * max (1 - r / A.R) 0 ^ (A.e j - 1)) = 0
    have := A.he j
    --> this : 2 ≤ A.e j
    rw [max_eq_right (by rw [sub_nonpos, one_le_div A.pos]; exact not_lt.1 h1), zero_pow (by omega)]; /-> ⊢ A.c k j * (-↑(A.e j) * (r / A.R) * 0) = 0 -/ ring

theorem Rad.fd_eq (k l h : ℕ) {r : ℝ} (hr : 0 < r) :
    r ^ h * (A.f k r * A.d l r) = cut A.R A.I (fun p => A.w k l p * (-(A.e p.2 : ℝ) / A.R)) (fun _ => h + 1)
      (fun p => A.e p.1 + A.e p.2 - 1) r := by
  unfold cut
  --> ⊢ r ^ h * (A.f k r * A.d l r) = if r < A.R then ∑ a ∈ A.I, … a * (r ^ (fun x => h + 1) a * (1 - r / A.R) ^ (fun p => A.e p.1 + A.e p.2 - 1) a) else 0
  split_ifs with h1
  --> h1 : r < A.R  ⊢ r ^ h * (A.f k r * A.d l r) = …
  · rw [Rad.f, Rad.d, Finset.sum_mul_sum, ← Finset.sum_product', Finset.mul_sum]
    --> ⊢ ∑ i ∈ Finset.range A.m ×ˢ Finset.range A.m, r ^ h * (A.c k i.1 * max (1 - r / A.R) 0 ^ A.e i.1 * (A.c l i.2 * (-↑(A.e i.2) * (r / A.R) * max (1 - r / A.R) 0 ^ (A.e i.2 - 1)))) = …
    refine Finset.sum_congr rfl fun p _ => ?_
    --> p : ℕ × ℕ;  x✝ : p ∈ A.I
    --> ⊢ r ^ h * (A.c k p.1 * max (1 - r / A.R) 0 ^ A.e p.1 * (A.c l p.2 * (-↑(A.e p.2) * (r / A.R) * max (1 - r / A.R) 0 ^ (A.e p.2 - 1)))) = … p * (r ^ (fun x => h + 1) p * (1 - r / A.R) ^ (fun p => A.e p.1 + A.e p.2 - 1) p)
    have := A.he p.1; have := A.he p.2
    --> this✝ : 2 ≤ A.e p.1;  this : 2 ≤ A.e p.2
    beta_reduce
    --> ⊢ … = A.w k l p * (-↑(A.e p.2) / A.R) * (r ^ (h + 1) * (1 - r / A.R) ^ (A.e p.1 + A.e p.2 - 1))
    rw [max_eq_left (by rw [sub_nonneg, div_le_one A.pos]; exact h1.le),
      show A.e p.1 + A.e p.2 - 1 = A.e p.1 + (A.e p.2 - 1) by omega, pow_add, Rad.w]; /-> ⊢ r ^ h * (A.c k p.1 * (1 - r / A.R) ^ A.e p.1 * (A.c l p.2 * (-↑(A.e p.2) * (r / A.R) * (1 - r / A.R) ^ (A.e p.2 - 1)))) = A.c k p.1 * A.c l p.2 * (-↑(A.e p.2) / A.R) * (r ^ h * r ^ 1 * (1 - r / A.R) ^ (A.e p.1 + (A.e p.2 - 1))) -/ ring
  --> h1 : ¬r < A.R  ⊢ r ^ h * (A.f k r * A.d l r) = 0
  · rw [A.zero k (not_lt.1 h1)]; /-> ⊢ r ^ h * (0 * A.d l r) = 0 -/ ring

/-- Radial overlaps. -/
def Rad.S (k l h : ℕ) : ℝ := ∑ p ∈ A.I, A.w k l p * Ig A.R h (A.e p.1 + A.e p.2)

theorem Rad.integral_S (k l h : ℕ) : ∫ r in Ioi 0, r ^ h * (A.f k r * A.f l r) = A.S k l h := by
  rw [setIntegral_congr_fun measurableSet_Ioi fun r hr => A.mul_eq k l h hr]
  --> ⊢ ∫ (x : ℝ) in Ioi 0, cut A.R A.I (A.w k l) (fun x => h) (fun p => A.e p.1 + A.e p.2) x = A.S k l h
  have := integral_cut A.pos A.I (A.w k l) (fun _ => h) (fun p => A.e p.1 + A.e p.2) 0
  --> this : ∫ (r : ℝ) in Ioi 0, r ^ 0 * cut A.R A.I (A.w k l) (fun x => h) (fun p => A.e p.1 + A.e p.2) r = ∑ a ∈ A.I, A.w k l a * Ig A.R (h + 0) (A.e a.1 + A.e a.2)
  simpa [Rad.S] using this

/-- Orthonormality of the coefficients. -/
structure Rad.Ortho : Prop where
  h00 : A.S 0 0 2 = 1
  h01 : A.S 0 1 2 = 0
  h11 : A.S 1 1 2 = 1
  h22 : A.S 2 2 4 = 1

theorem Rad.orb_eq {i : ℕ} (hi : i < 5) : A.orb i = timesHarmonic (fun r => r ^ lq i * A.f (kq i) r) (lq i) (mq i) := by
  funext x
  --> x : Space  ⊢ A.orb i x = timesHarmonic (fun r => r ^ lq i * A.f (kq i) r) (lq i) (mq i) x
  rw [timesHarmonic_pow_mul]; /-> ⊢ A.orb i x = A.f (kq i) ‖x‖ * solidHarmonic (lq i) (mq i) x -/ rfl
  --> ⊢ mq i ∈ Finset.Icc (-↑(lq i)) ↑(lq i)
  interval_cases i <;> simp [lq, mq]

theorem Rad.orbitals (h : A.Ortho) : Orbitals 5 A.orb where
  trial i _ := A.trial i
  overlap i hi j hj := by
    --> ⊢ ∫ (y : Space), A.orb i y * A.orb j y = if i = j then 1 else 0
    have ti := A.trial i
    --> ti : Trial (A.orb i)
    have tj := A.trial j
    --> tj : Trial (A.orb j)
    have int : Integrable fun x => A.orb i x * A.orb j x := by fun_prop
    rw [A.orb_eq hi, A.orb_eq hj] at int ⊢
    --> int : Integrable (fun x => timesHarmonic (fun r => r ^ lq i * A.f (kq i) r) (lq i) (mq i) x * timesHarmonic (fun r => r ^ lq j * A.f (kq j) r) (lq j) (mq j) x) volume
    --> ⊢ ∫ (y : Space), timesHarmonic (fun r => r ^ lq i * A.f (kq i) r) (lq i) (mq i) y * timesHarmonic (fun r => r ^ lq j * A.f (kq j) r) (lq j) (mq j) y = if i = j then 1 else 0
    rw [integral_timesHarmonic_mul_timesHarmonic (by interval_cases i <;> simp [lq, mq]) (by interval_cases j <;> simp [lq, mq]) int]
    --> ⊢ (if lq i = lq j ∧ mq i = mq j then ∫ (r : ℝ) in Ioi 0, r ^ 2 * (r ^ lq i * A.f (kq i) r * (r ^ lq j * A.f (kq j) r)) else 0) = if i = j then 1 else 0
    have c : A.S 1 0 2 = 0 := by
      rw [← h.h01, ← A.integral_S, ← A.integral_S]
      --> ⊢ ∫ (r : ℝ) in Ioi 0, r ^ 2 * (A.f 1 r * A.f 0 r) = ∫ (r : ℝ) in Ioi 0, r ^ 2 * (A.f 0 r * A.f 1 r)
      congr 1; funext r; /-> r : ℝ  ⊢ r ^ 2 * (A.f 1 r * A.f 0 r) = r ^ 2 * (A.f 0 r * A.f 1 r) -/ ring
    have e : ∀ k l a b, (∫ r in Ioi 0, r ^ 2 * (r ^ a * A.f k r * (r ^ b * A.f l r))) = A.S k l (2 + a + b) := by
      intro k l a b
      --> k l a b : ℕ
      rw [← A.integral_S]; congr 1; funext r; /-> r : ℝ  ⊢ r ^ 2 * (r ^ a * A.f k r * (r ^ b * A.f l r)) = r ^ (2 + a + b) * (A.f k r * A.f l r) -/ ring
    rw [e]
    --> ⊢ (if lq i = lq j ∧ mq i = mq j then A.S (kq i) (kq j) (2 + lq i + lq j) else 0) = if i = j then 1 else 0
    interval_cases i <;> interval_cases j <;> simp [lq, mq, kq, h.h00, h.h01, h.h11, h.h22, c]

def Rad.n (r : ℝ) : ℝ := (4 * π)⁻¹ * (A.f 0 r * A.f 0 r + A.f 1 r * A.f 1 r + 3 * (r ^ 2 * (A.f 2 r * A.f 2 r)))

theorem Rad.meas (k : ℕ) : Measurable (A.f k) := by unfold Rad.f; /-> ⊢ Measurable fun r => ∑ j ∈ Finset.range A.m, A.c k j * max (1 - r / A.R) 0 ^ A.e j -/ fun_prop

theorem norm3 (x : Space) : ‖x‖ ^ 2 = x 0 ^ 2 + x 1 ^ 2 + x 2 ^ 2 := by
  rw [EuclideanSpace.norm_sq_eq]; simp [Fin.sum_univ_three]

theorem s4 : (√(4 * π))⁻¹ ^ 2 = (4 * π)⁻¹ := by rw [inv_pow, Real.sq_sqrt (by positivity)]
theorem s3 : √3 ^ 2 = 3 := Real.sq_sqrt (by norm_num)

theorem Rad.atom (h : A.Ortho) : Atom A.R A.orb A.n where
  pos := A.pos
  orb := A.orbitals h
  zero i x hx := by rw [Rad.orb, A.zero _ hx, zero_mul]
  meas := by
    --> ⊢ Measurable A.n
    have := A.meas
    --> this : ∀ (k : ℕ), Measurable (A.f k)
    unfold Rad.n; /-> ⊢ Measurable fun r => (4 * π)⁻¹ * (A.f 0 r * A.f 0 r + A.f 1 r * A.f 1 r + 3 * (r ^ 2 * (A.f 2 r * A.f 2 r))) -/ fun_prop
  dens x := by
    --> ⊢ ∑ i ∈ Finset.range 5, A.orb i x ^ 2 = A.n ‖x‖
    simp only [Finset.sum_range_succ, Finset.sum_range_zero, Rad.orb, kq, lq, mq]
    norm_num
    --> ⊢ (A.f 0 ‖x‖ * solidHarmonic 0 0 x) ^ 2 + (A.f 1 ‖x‖ * solidHarmonic 0 0 x) ^ 2 + (A.f 2 ‖x‖ * solidHarmonic 1 (-1) x) ^ 2 + (A.f 2 ‖x‖ * solidHarmonic 1 0 x) ^ 2 + (A.f 2 ‖x‖ * solidHarmonic 1 1 x) ^ 2 = A.n ‖x‖
    simp only [sh0, sh1, sh2, sh3, Rad.n, norm3, ← s4]
    --> ⊢ (A.f 0 ‖x‖ * (√(4 * π))⁻¹) ^ 2 + (A.f 1 ‖x‖ * (√(4 * π))⁻¹) ^ 2 + (A.f 2 ‖x‖ * (√3 * (√(4 * π))⁻¹ * x.ofLp 1)) ^ 2 + (A.f 2 ‖x‖ * (√3 * (√(4 * π))⁻¹ * x.ofLp 2)) ^ 2 + (A.f 2 ‖x‖ * (√3 * (√(4 * π))⁻¹ * x.ofLp 0)) ^ 2 = (√(4 * π))⁻¹ ^ 2 * (A.f 0 ‖x‖ * A.f 0 ‖x‖ + A.f 1 ‖x‖ * A.f 1 ‖x‖ + 3 * ((x.ofLp 0 ^ 2 + x.ofLp 1 ^ 2 + x.ofLp 2 ^ 2) * (A.f 2 ‖x‖ * A.f 2 ‖x‖)))
    linear_combination A.f 2 ‖x‖ ^ 2 * (√(4 * π))⁻¹ ^ 2 * (x 0 ^ 2 + x 1 ^ 2 + x 2 ^ 2) * s3
  out r hr := by simp [Rad.n, A.zero _ hr]

end Up
end
end

-- Module UpEnergy
section
open MeasureTheory Set Real QM
noncomputable section
namespace Up
variable (A : Rad)

theorem integrable_cut {ι : Type*} {R : ℝ} (I : Finset ι) (w : ι → ℝ) (k e : ι → ℕ) : IntegrableOn (cut R I w k e) (Ioi 0) := by
  have h : IntegrableOn (fun r : ℝ => ∑ a ∈ I, w a * (r ^ k a * (1 - r / R) ^ e a)) (Icc 0 R) :=
    Continuous.integrableOn_Icc (by fun_prop)
  have h2 : IntegrableOn (cut R I w k e) (Ioo 0 R) :=
    (h.mono_set Ioo_subset_Icc_self).congr_fun (fun r hr => by simp [cut, hr.2]) measurableSet_Ioo
  have h3 : IntegrableOn (cut R I w k e) (Ici R) :=
    integrableOn_zero.congr_fun (fun r hr => by simp [cut, not_lt.2 (show R ≤ r from hr)]) measurableSet_Ici
  refine (h2.union h3).mono_set fun r hr => ?_
  --> r : ℝ;  hr : r ∈ Ioi 0  ⊢ r ∈ Ioo 0 R ∪ Ici R
  rcases lt_or_ge r R with h | h
  --> h : r < R
  · exact .inl ⟨hr, h⟩
  --> h : R ≤ r
  · exact .inr h

/-- `∫ r^h d d` -/
def Rad.D (k l h : ℕ) : ℝ := ∑ p ∈ A.I, A.w k l p * (A.e p.1 * A.e p.2 / A.R ^ 2) * Ig A.R (h + 2) (A.e p.1 + A.e p.2 - 2)
/-- `∫ r^h f d` -/
def Rad.F (k l h : ℕ) : ℝ := ∑ p ∈ A.I, A.w k l p * (-(A.e p.2 : ℝ) / A.R) * Ig A.R (h + 1) (A.e p.1 + A.e p.2 - 1)

theorem Rad.int_S (k l h : ℕ) : IntegrableOn (fun r => r ^ h * (A.f k r * A.f l r)) (Ioi 0) :=
  (integrable_cut _ _ _ _).congr_fun (fun r hr => (A.mul_eq k l h hr).symm) measurableSet_Ioi
theorem Rad.int_D (k l h : ℕ) : IntegrableOn (fun r => r ^ h * (A.d k r * A.d l r)) (Ioi 0) :=
  (integrable_cut _ _ _ _).congr_fun (fun r hr => (A.dd_eq k l h hr).symm) measurableSet_Ioi
theorem Rad.int_F (k l h : ℕ) : IntegrableOn (fun r => r ^ h * (A.f k r * A.d l r)) (Ioi 0) :=
  (integrable_cut _ _ _ _).congr_fun (fun r hr => (A.fd_eq k l h hr).symm) measurableSet_Ioi

theorem Rad.integral_D (k l h : ℕ) : ∫ r in Ioi 0, r ^ h * (A.d k r * A.d l r) = A.D k l h := by
  rw [setIntegral_congr_fun measurableSet_Ioi fun r hr => A.dd_eq k l h hr]
  --> ⊢ ∫ (x : ℝ) in Ioi 0, cut A.R A.I (fun p => A.w k l p * (↑(A.e p.1) * ↑(A.e p.2) / A.R ^ 2)) (fun x => h + 2) (fun p => A.e p.1 + A.e p.2 - 2) x = A.D k l h
  simpa [Rad.D] using integral_cut A.pos A.I (fun p => A.w k l p * (A.e p.1 * A.e p.2 / A.R ^ 2)) (fun _ => h + 2) (fun p => A.e p.1 + A.e p.2 - 2) 0
theorem Rad.integral_F (k l h : ℕ) : ∫ r in Ioi 0, r ^ h * (A.f k r * A.d l r) = A.F k l h := by
  rw [setIntegral_congr_fun measurableSet_Ioi fun r hr => A.fd_eq k l h hr]
  --> ⊢ ∫ (x : ℝ) in Ioi 0, cut A.R A.I (fun p => A.w k l p * (-↑(A.e p.2) / A.R)) (fun x => h + 1) (fun p => A.e p.1 + A.e p.2 - 1) x = A.F k l h
  simpa [Rad.F] using integral_cut A.pos A.I (fun p => A.w k l p * (-(A.e p.2 : ℝ) / A.R)) (fun _ => h + 1) (fun p => A.e p.1 + A.e p.2 - 1) 0

theorem Rad.pd_f (k : ℕ) (i : Fin 3) {x : Space} (hx : x ≠ 0) :
    pd (QM.unit i) (fun x : Space => A.f k ‖x‖) x = A.d k ‖x‖ / ‖x‖ ^ 2 * x i := by
  have hn : ‖x‖ ≠ 0 := norm_ne_zero_iff.2 hx
  rw [pd_comp (A.hasDerivAt k hn) (differentiableAt_id.norm ℝ hx)]
  --> ⊢ A.d k ‖x‖ / ‖x‖ * pd (QM.unit i) Norm.norm x = A.d k ‖x‖ / ‖x‖ ^ 2 * x.ofLp i
  have := pd_norm (c := 0) i hx
  --> this : pd (QM.unit i) (fun y => ‖y - 0‖) x = (x.ofLp i - WithLp.ofLp 0 i) / ‖x - 0‖
  simp only [sub_zero] at this
  --> this : pd (QM.unit i) (fun y => ‖y‖) x = (x.ofLp i - WithLp.ofLp 0 i) / ‖x‖
  rw [this]; simp only [PiLp.zero_apply, sub_zero]; /-> ⊢ A.d k ‖x‖ / ‖x‖ * (x.ofLp i / ‖x‖) = A.d k ‖x‖ / ‖x‖ ^ 2 * x.ofLp i -/ field_simp

theorem Rad.diff_f (k : ℕ) {x : Space} (hx : x ≠ 0) : DifferentiableAt ℝ (fun x : Space => A.f k ‖x‖) x :=
  (A.hasDerivAt k (norm_ne_zero_iff.2 hx)).differentiableAt.comp x (differentiableAt_id.norm ℝ hx)

theorem Rad.kin_pt {x : Space} (hx : x ≠ 0) : ∑ i ∈ Finset.range 5, gradSq (A.orb i) x =
    (4 * π)⁻¹ * ((A.d 0 ‖x‖ * A.d 0 ‖x‖ + A.d 1 ‖x‖ * A.d 1 ‖x‖) / ‖x‖ ^ 2 +
      3 * (3 * (A.f 2 ‖x‖ * A.f 2 ‖x‖) + 2 * (A.f 2 ‖x‖ * A.d 2 ‖x‖) + A.d 2 ‖x‖ * A.d 2 ‖x‖)) := by
  have hn : ‖x‖ ≠ 0 := norm_ne_zero_iff.2 hx
  have n3 := norm3 x
  --> n3 : ‖x‖ ^ 2 = x.ofLp 0 ^ 2 + x.ofLp 1 ^ 2 + x.ofLp 2 ^ 2
  have s0 : ∀ k (c : ℝ), gradSq (fun x => A.f k ‖x‖ * c) x = c ^ 2 * (A.d k ‖x‖ * A.d k ‖x‖ / ‖x‖ ^ 2) := by
    intro k c
    --> k : ℕ;  c : ℝ
    have : ∀ i : Fin 3, pd (QM.unit i) (fun x : Space => A.f k ‖x‖ * c) x = c * (A.d k ‖x‖ / ‖x‖ ^ 2 * x i) := by
      intro i
      --> i : Fin 3
      rw [pd_mul (A.diff_f k hx) (by fun_prop), pd_const, A.pd_f k i hx]; /-> ⊢ A.d k ‖x‖ / ‖x‖ ^ 2 * x.ofLp i * c + A.f k ‖x‖ * 0 = c * (A.d k ‖x‖ / ‖x‖ ^ 2 * x.ofLp i) -/ ring
    simp only [gradSq, this, Fin.sum_univ_three]
    --> ⊢ (c * (A.d k ‖x‖ / ‖x‖ ^ 2 * x.ofLp 0)) ^ 2 + (c * (A.d k ‖x‖ / ‖x‖ ^ 2 * x.ofLp 1)) ^ 2 + (c * (A.d k ‖x‖ / ‖x‖ ^ 2 * x.ofLp 2)) ^ 2 = …
    field_simp
    --> ⊢ c ^ 2 * A.d k ‖x‖ ^ 2 * (x.ofLp 0 ^ 2 + x.ofLp 1 ^ 2 + x.ofLp 2 ^ 2) = c ^ 2 * A.d k ‖x‖ ^ 2 * ‖x‖ ^ 2
    rw [n3]
    try ring
  have s1 : ∀ k (c : ℝ) (j : Fin 3), gradSq (fun x => A.f k ‖x‖ * (c * x j)) x =
      c ^ 2 * (A.f k ‖x‖ ^ 2 + x j ^ 2 / ‖x‖ ^ 2 * (2 * A.f k ‖x‖ * A.d k ‖x‖ + A.d k ‖x‖ ^ 2)) := by
    intro k c j
    --> k : ℕ;  c : ℝ;  j : Fin 3
    have : ∀ i : Fin 3, pd (QM.unit i) (fun x : Space => A.f k ‖x‖ * (c * x j)) x =
        c * (A.d k ‖x‖ / ‖x‖ ^ 2 * x i * x j + A.f k ‖x‖ * if j = i then 1 else 0) := by
      intro i
      --> i : Fin 3
      rw [pd_mul (A.diff_f k hx) (by fun_prop), pd_const_mul, A.pd_f k i hx, pd_coord]
      --> ⊢ A.d k ‖x‖ / ‖x‖ ^ 2 * x.ofLp i * (c * x.ofLp j) + A.f k ‖x‖ * (c * if j = i then 1 else 0) = …
      ring
    simp only [gradSq, this, Fin.sum_univ_three]
    --> ⊢ (c * (A.d k ‖x‖ / ‖x‖ ^ 2 * x.ofLp 0 * x.ofLp j + A.f k ‖x‖ * if j = 0 then 1 else 0)) ^ 2 + (c * (A.d k ‖x‖ / ‖x‖ ^ 2 * x.ofLp 1 * x.ofLp j + A.f k ‖x‖ * if j = 1 then 1 else 0)) ^ 2 + (c * (A.d k ‖x‖ / ‖x‖ ^ 2 * x.ofLp 2 * x.ofLp j + A.f k ‖x‖ * if j = 2 then 1 else 0)) ^ 2 = …
    fin_cases j <;> simp <;> field_simp <;> try (rw [n3]; ring)
  have oe : ∀ i, A.orb i = fun x => A.f (kq i) ‖x‖ * solidHarmonic (lq i) (mq i) x := fun _ => rfl
  simp only [Finset.sum_range_succ, Finset.sum_range_zero, oe, kq, lq, mq]
  norm_num
  --> ⊢ gradSq (fun x => A.f 0 ‖x‖ * solidHarmonic 0 0 x) x + gradSq (fun x => A.f 1 ‖x‖ * solidHarmonic 0 0 x) x + gradSq (fun x => A.f 2 ‖x‖ * solidHarmonic 1 (-1) x) x + gradSq (fun x => A.f 2 ‖x‖ * solidHarmonic 1 0 x) x + gradSq (fun x => A.f 2 ‖x‖ * solidHarmonic 1 1 x) x = π⁻¹ * (1 / 4) * …
  simp only [sh0, sh1, sh2, sh3, s0, s1, mul_pow, s3, s4]
  --> ⊢ (4 * π)⁻¹ * (A.d 0 ‖x‖ * A.d 0 ‖x‖ / ‖x‖ ^ 2) + (4 * π)⁻¹ * (A.d 1 ‖x‖ * A.d 1 ‖x‖ / ‖x‖ ^ 2) + 3 * (4 * π)⁻¹ * (A.f 2 ‖x‖ ^ 2 + x.ofLp 1 ^ 2 / ‖x‖ ^ 2 * (2 * A.f 2 ‖x‖ * A.d 2 ‖x‖ + A.d 2 ‖x‖ ^ 2)) + 3 * (4 * π)⁻¹ * (A.f 2 ‖x‖ ^ 2 + x.ofLp 2 ^ 2 / ‖x‖ ^ 2 * (2 * A.f 2 ‖x‖ * A.d 2 ‖x‖ + A.d 2 ‖x‖ ^ 2)) + 3 * (4 * π)⁻¹ * (A.f 2 ‖x‖ ^ 2 + x.ofLp 0 ^ 2 / ‖x‖ ^ 2 * (2 * A.f 2 ‖x‖ * A.d 2 ‖x‖ + A.d 2 ‖x‖ ^ 2)) = …
  field_simp
  --> ⊢ A.d 0 ‖x‖ ^ 2 + A.d 1 ‖x‖ ^ 2 + 3 * (‖x‖ ^ 2 * A.f 2 ‖x‖ ^ 2 + x.ofLp 1 ^ 2 * A.d 2 ‖x‖ * (A.f 2 ‖x‖ * 2 + A.d 2 ‖x‖)) + 3 * (‖x‖ ^ 2 * A.f 2 ‖x‖ ^ 2 + A.d 2 ‖x‖ * (A.f 2 ‖x‖ * 2 + A.d 2 ‖x‖) * x.ofLp 2 ^ 2) + 3 * (‖x‖ ^ 2 * A.f 2 ‖x‖ ^ 2 + A.d 2 ‖x‖ * (A.f 2 ‖x‖ * 2 + A.d 2 ‖x‖) * x.ofLp 0 ^ 2) = A.d 0 ‖x‖ ^ 2 + A.d 1 ‖x‖ ^ 2 + ‖x‖ ^ 2 * 3 * (A.f 2 ‖x‖ * (3 * A.f 2 ‖x‖ + 2 * A.d 2 ‖x‖) + A.d 2 ‖x‖ ^ 2)
  rw [n3]; /-> ⊢ A.d 0 ‖x‖ ^ 2 + A.d 1 ‖x‖ ^ 2 + 3 * ((x.ofLp 0 ^ 2 + x.ofLp 1 ^ 2 + x.ofLp 2 ^ 2) * A.f 2 ‖x‖ ^ 2 + …) + 3 * ((x.ofLp 0 ^ 2 + x.ofLp 1 ^ 2 + x.ofLp 2 ^ 2) * A.f 2 ‖x‖ ^ 2 + …) + 3 * ((x.ofLp 0 ^ 2 + x.ofLp 1 ^ 2 + x.ofLp 2 ^ 2) * A.f 2 ‖x‖ ^ 2 + …) = A.d 0 ‖x‖ ^ 2 + A.d 1 ‖x‖ ^ 2 + (x.ofLp 0 ^ 2 + x.ofLp 1 ^ 2 + x.ofLp 2 ^ 2) * 3 * … -/ ring

theorem lin3 {s : Set ℝ} {a b c : ℝ → ℝ} (ha : IntegrableOn a s) (hb : IntegrableOn b s) (hc : IntegrableOn c s) :
    ∫ r in s, a r + b r + 3 * c r = (∫ r in s, a r) + (∫ r in s, b r) + 3 * ∫ r in s, c r := by
  rw [integral_add (f := fun r => a r + b r) (ha.add hb) (Integrable.const_mul hc 3), integral_add ha hb, integral_const_mul]

theorem lin5 {s : Set ℝ} {a b c d e : ℝ → ℝ} (ha : IntegrableOn a s) (hb : IntegrableOn b s) (hc : IntegrableOn c s)
    (hd : IntegrableOn d s) (he : IntegrableOn e s) :
    ∫ r in s, a r + b r + 3 * (3 * c r + 2 * d r + e r) = (∫ r in s, a r) + (∫ r in s, b r) +
      3 * (3 * (∫ r in s, c r) + 2 * (∫ r in s, d r) + ∫ r in s, e r) := by
  have h := ((Integrable.const_mul hc 3).add (Integrable.const_mul hd 2)).add he
  --> h : Integrable (((fun x => 3 * c x) + fun x => 2 * d x) + e) (volume.restrict s)
  rw [lin3 (c := fun r => 3 * c r + 2 * d r + e r) ha hb h,
    integral_add (f := fun r => 3 * c r + 2 * d r) ((Integrable.const_mul hc 3).add (Integrable.const_mul hd 2)) he,
    integral_add (Integrable.const_mul hc 3) (Integrable.const_mul hd 2), integral_const_mul, integral_const_mul]

theorem Rad.kinetic : ∑ i ∈ Finset.range 5, ∫ x, gradSq (A.orb i) x =
    A.D 0 0 0 + A.D 1 1 0 + 3 * (3 * A.S 2 2 2 + 2 * A.F 2 2 2 + A.D 2 2 2) := by
  rw [← integral_finsetSum _ fun i _ => by have := A.trial i; /-> i : ℕ;  x✝ : i ∈ Finset.range 5;  this : Trial (A.orb i)  ⊢ Integrable (gradSq (A.orb i)) volume -/ fun_prop]
  --> ⊢ ∫ (a : Space), ∑ i ∈ Finset.range 5, gradSq (A.orb i) a = …
  have md : ∀ k, Measurable (A.d k) := fun k => by unfold Rad.d; /-> k : ℕ  ⊢ Measurable fun r => ∑ j ∈ Finset.range A.m, A.c k j * (-↑(A.e j) * (r / A.R) * max (1 - r / A.R) 0 ^ (A.e j - 1)) -/ fun_prop
  have mf := A.meas
  --> mf : ∀ (k : ℕ), Measurable (A.f k)
  have e : (fun x => ∑ i ∈ Finset.range 5, gradSq (A.orb i) x) =ᵐ[volume] fun x : Space =>
      (fun r => (4 * π)⁻¹ * ((A.d 0 r * A.d 0 r + A.d 1 r * A.d 1 r) / r ^ 2 +
      3 * (3 * (A.f 2 r * A.f 2 r) + 2 * (A.f 2 r * A.d 2 r) + A.d 2 r * A.d 2 r))) ‖x - 0‖ := by
    filter_upwards [volume.ae_ne (0 : Space)] with x hx
    --> x : Space;  hx : x ≠ 0
    --> ⊢ … = (4 * π)⁻¹ * ((A.d 0 ‖x - 0‖ * A.d 0 ‖x - 0‖ + A.d 1 ‖x - 0‖ * A.d 1 ‖x - 0‖) / ‖x - 0‖ ^ 2 + 3 * (3 * (A.f 2 ‖x - 0‖ * A.f 2 ‖x - 0‖) + 2 * (A.f 2 ‖x - 0‖ * A.d 2 ‖x - 0‖) + A.d 2 ‖x - 0‖ * A.d 2 ‖x - 0‖))
    rw [A.kin_pt hx, sub_zero]
  rw [integral_congr_ae e, (Transforms.radial 0 (fun r => (4 * π)⁻¹ * ((A.d 0 r * A.d 0 r + A.d 1 r * A.d 1 r) / r ^ 2 +
      3 * (3 * (A.f 2 r * A.f 2 r) + 2 * (A.f 2 r * A.d 2 r) + A.d 2 r * A.d 2 r))) (by fun_prop)).integral]
  --> ⊢ ∫ (p : ℝ) in Ioi 0, 4 * π * p ^ 2 * ((4 * π)⁻¹ * ((A.d 0 p * A.d 0 p + A.d 1 p * A.d 1 p) / p ^ 2 + 3 * (3 * (A.f 2 p * A.f 2 p) + 2 * (A.f 2 p * A.d 2 p) + A.d 2 p * A.d 2 p))) = …
  have e2 : ∀ r ∈ Ioi (0 : ℝ), 4 * π * r ^ 2 * ((4 * π)⁻¹ * ((A.d 0 r * A.d 0 r + A.d 1 r * A.d 1 r) / r ^ 2 +
      3 * (3 * (A.f 2 r * A.f 2 r) + 2 * (A.f 2 r * A.d 2 r) + A.d 2 r * A.d 2 r))) =
      r ^ 0 * (A.d 0 r * A.d 0 r) + r ^ 0 * (A.d 1 r * A.d 1 r) + 3 * (3 * (r ^ 2 * (A.f 2 r * A.f 2 r)) + 2 * (r ^ 2 * (A.f 2 r * A.d 2 r)) + r ^ 2 * (A.d 2 r * A.d 2 r)) := by
    intro r hr
    --> r : ℝ;  hr : r ∈ Ioi 0
    have : r ≠ 0 := ne_of_gt hr
    field_simp
    try ring
  rw [setIntegral_congr_fun measurableSet_Ioi e2]
  --> ⊢ ∫ (x : ℝ) in Ioi 0, x ^ 0 * (A.d 0 x * A.d 0 x) + x ^ 0 * (A.d 1 x * A.d 1 x) + 3 * (3 * (x ^ 2 * (A.f 2 x * A.f 2 x)) + 2 * (x ^ 2 * (A.f 2 x * A.d 2 x)) + x ^ 2 * (A.d 2 x * A.d 2 x)) ∂volume = …
  have i1 := A.int_S 2 2 2
  --> i1 : IntegrableOn (fun r => r ^ 2 * (A.f 2 r * A.f 2 r)) (Ioi 0) volume
  have i2 := A.int_F 2 2 2
  --> i2 : IntegrableOn (fun r => r ^ 2 * (A.f 2 r * A.d 2 r)) (Ioi 0) volume
  have i3 := A.int_D 2 2 2
  --> i3 : IntegrableOn (fun r => r ^ 2 * (A.d 2 r * A.d 2 r)) (Ioi 0) volume
  have i4 := A.int_D 0 0 0
  --> i4 : IntegrableOn (fun r => r ^ 0 * (A.d 0 r * A.d 0 r)) (Ioi 0) volume
  have i5 := A.int_D 1 1 0
  --> i5 : IntegrableOn (fun r => r ^ 0 * (A.d 1 r * A.d 1 r)) (Ioi 0) volume
  rw [lin5 i4 i5 i1 i2 i3]
  --> ⊢ ((∫ (r : ℝ) in Ioi 0, r ^ 0 * (A.d 0 r * A.d 0 r)) + ∫ (r : ℝ) in Ioi 0, r ^ 0 * (A.d 1 r * A.d 1 r)) + 3 * (((3 * ∫ (r : ℝ) in Ioi 0, r ^ 2 * (A.f 2 r * A.f 2 r)) + 2 * ∫ (r : ℝ) in Ioi 0, r ^ 2 * (A.f 2 r * A.d 2 r)) + ∫ (r : ℝ) in Ioi 0, r ^ 2 * (A.d 2 r * A.d 2 r)) = …
  simp only [A.integral_D, A.integral_S, A.integral_F]

theorem Rad.nuclear : ∫ x : Space, A.n ‖x‖ / ‖x‖ = A.S 0 0 1 + A.S 1 1 1 + 3 * A.S 2 2 3 := by
  have mf := A.meas
  --> mf : ∀ (k : ℕ), Measurable (A.f k)
  have := (Transforms.radial 0 (fun r => A.n r / r) (by unfold Rad.n; fun_prop)).integral
  --> this : ∫ (x : Space), A.n ‖x - 0‖ / ‖x - 0‖ = ∫ (p : ℝ) in Ioi 0, 4 * π * p ^ 2 * (A.n p / p)
  simp only [sub_zero] at this
  --> this : ∫ (x : Space), A.n ‖x‖ / ‖x‖ = ∫ (p : ℝ) in Ioi 0, 4 * π * p ^ 2 * (A.n p / p)
  rw [this]
  --> ⊢ ∫ (p : ℝ) in Ioi 0, 4 * π * p ^ 2 * (A.n p / p) = A.S 0 0 1 + A.S 1 1 1 + 3 * A.S 2 2 3
  have e2 : ∀ r ∈ Ioi (0 : ℝ), 4 * π * r ^ 2 * (A.n r / r) = r ^ 1 * (A.f 0 r * A.f 0 r) + r ^ 1 * (A.f 1 r * A.f 1 r) + 3 * (r ^ 3 * (A.f 2 r * A.f 2 r)) := by
    intro r hr
    --> r : ℝ;  hr : r ∈ Ioi 0
    have : r ≠ 0 := ne_of_gt hr
    unfold Rad.n
    --> ⊢ 4 * π * r ^ 2 * ((4 * π)⁻¹ * (A.f 0 r * A.f 0 r + A.f 1 r * A.f 1 r + 3 * (r ^ 2 * (A.f 2 r * A.f 2 r))) / r) = …
    field_simp
  rw [setIntegral_congr_fun measurableSet_Ioi e2]
  --> ⊢ ∫ (x : ℝ) in Ioi 0, x ^ 1 * (A.f 0 x * A.f 0 x) + x ^ 1 * (A.f 1 x * A.f 1 x) + 3 * (x ^ 3 * (A.f 2 x * A.f 2 x)) ∂volume = …
  have i1 := A.int_S 2 2 3
  --> i1 : IntegrableOn (fun r => r ^ 3 * (A.f 2 r * A.f 2 r)) (Ioi 0) volume
  have i4 := A.int_S 0 0 1
  --> i4 : IntegrableOn (fun r => r ^ 1 * (A.f 0 r * A.f 0 r)) (Ioi 0) volume
  have i5 := A.int_S 1 1 1
  --> i5 : IntegrableOn (fun r => r ^ 1 * (A.f 1 r * A.f 1 r)) (Ioi 0) volume
  rw [lin3 i4 i5 i1]
  --> ⊢ ((∫ (r : ℝ) in Ioi 0, r ^ 1 * (A.f 0 r * A.f 0 r)) + ∫ (r : ℝ) in Ioi 0, r ^ 1 * (A.f 1 r * A.f 1 r)) + 3 * ∫ (r : ℝ) in Ioi 0, r ^ 3 * (A.f 2 r * A.f 2 r) = …
  simp only [A.integral_S]

/-- Two-electron integrals. -/
def Rad.T (p q i j h a b g : ℕ) : ℝ := ∑ s ∈ A.I, A.w i j s * ∑ t ∈ A.I, A.w a b t *
  sq2 A.R p q (h + 1) (A.e s.1 + A.e s.2) (g + 1) (A.e t.1 + A.e t.2)

def Rad.C (k i j h a b g : ℕ) : ℝ := if k = 0 then 2 * A.T 1 0 i j h a b g else if k = 1 then 2 / 3 * A.T 3 0 i j h a b g
  else 2 / 3 * A.T 3 2 i j h a b g + 4 / 15 * A.T 5 0 i j h a b g

theorem ck_eq (k : ℕ) (hk : k < 3) (r s : ℝ) : ck k r s = if k = 0 then 2 * (min r s ^ 1 * max r s ^ 0) else if k = 1 then 2 / 3 * (min r s ^ 3 * max r s ^ 0)
  else 2 / 3 * (min r s ^ 3 * max r s ^ 2) + 4 / 15 * (min r s ^ 5 * max r s ^ 0) := by
  wlog h : r ≤ s generalizing r s
  --> this : ∀ (r s : ℝ), r ≤ s → ck k r s = if k = 0 then 2 * (min r s ^ 1 * max r s ^ 0) else if k = 1 then 2 / 3 * (min r s ^ 3 * max r s ^ 0) else 2 / 3 * (min r s ^ 3 * max r s ^ 2) + 4 / 15 * (min r s ^ 5 * max r s ^ 0)
  --> h : ¬r ≤ s
  · rw [ck_comm, this s r (le_of_not_ge h), min_comm, max_comm]
  --> h : r ≤ s
  interval_cases k
  --> hk : 0 < 3
  --> ⊢ ck 0 r s = if 0 = 0 then 2 * (min r s ^ 1 * max r s ^ 0) else if 0 = 1 then 2 / 3 * (min r s ^ 3 * max r s ^ 0) else …
  · simp [ck_zero h, h]
  --> hk : 1 < 3
  --> ⊢ ck 1 r s = if 1 = 0 then 2 * (min r s ^ 1 * max r s ^ 0) else if 1 = 1 then 2 / 3 * (min r s ^ 3 * max r s ^ 0) else …
  · simp [ck_one h, h]
  --> hk : 2 < 3
  --> ⊢ ck 2 r s = if 2 = 0 then 2 * (min r s ^ 1 * max r s ^ 0) else if 2 = 1 then 2 / 3 * (min r s ^ 3 * max r s ^ 0) else …
  · simp [ck_two h, h]; /-> ⊢ 2 / 3 * r ^ 3 * s ^ 2 = 2 / 3 * (r ^ 3 * s ^ 2) -/ ring


theorem cut_H {R : ℝ} (hR : 0 < R) {ι κ : Type*} (I : Finset ι) (w : ι → ℝ) (k e : ι → ℕ)
    (J : Finset κ) (v : κ → ℝ) (l d : κ → ℕ) (H : ℝ → ℝ → ℝ) :
    ∫ r in Ioi 0, ∫ s in Ioi 0, r * cut R I w k e r * (s * cut R J v l d s) * H r s =
      ∫ r in (0)..R, ∫ s in (0)..R, r * (∑ a ∈ I, w a * (r ^ k a * (1 - r / R) ^ e a)) * (s * (∑ a ∈ J, v a * (s ^ l a * (1 - s / R) ^ d a))) * H r s := by
  simp only [intervalIntegral.integral_of_le hR.le, integral_Ioc_eq_integral_Ioo, ← integral_indicator measurableSet_Ioi,
    ← integral_indicator measurableSet_Ioo]
  --> ⊢ ∫ (x : ℝ), (Ioi 0).indicator (fun r => ∫ (x : ℝ), (Ioi 0).indicator (fun s => …) x) x = ∫ (x : ℝ), (Ioo 0 R).indicator (fun r => ∫ (x : ℝ), (Ioo 0 R).indicator (fun s => …) x ∂volume) x ∂volume
  congr 1; funext r
  --> r : ℝ  ⊢ (Ioi 0).indicator … r = (Ioo 0 R).indicator … r
  simp only [indicator, mem_Ioi, mem_Ioo, cut]
  --> ⊢ (if 0 < r then ∫ (x : ℝ), if 0 < x then (r * if r < R then … else 0) * (x * if x < R then ∑ a ∈ J, v a * (x ^ l a * (1 - x / R) ^ d a) else 0) * H r x else 0 else 0) = if 0 < r ∧ r < R then ∫ (x : ℝ), if 0 < x ∧ x < R then (r * ∑ a ∈ I, w a * (r ^ k a * (1 - r / R) ^ e a)) * (x * ∑ a ∈ J, v a * (x ^ l a * (1 - x / R) ^ d a)) * H r x else 0 ∂volume else 0
  by_cases h0 : 0 < r <;> by_cases h1 : r < R <;> simp only [h0, h1, if_true, if_false, and_true, and_false, and_self, mul_zero, zero_mul]
  --> h0 : 0 < r;  h1 : r < R
  --> ⊢ (∫ (x : ℝ), if 0 < x then … * (x * if x < R then … else 0) * H r x else 0) = ∫ (x : ℝ), if 0 < x ∧ x < R then (r * ∑ a ∈ I, w a * (r ^ k a * (1 - r / R) ^ e a)) * (x * ∑ a ∈ J, v a * (x ^ l a * (1 - x / R) ^ d a)) * H r x else 0 ∂volume
  · congr 1; funext s
    --> s : ℝ
    --> ⊢ (if 0 < s then … * (s * if s < R then ∑ a ∈ J, v a * (s ^ l a * (1 - s / R) ^ d a) else 0) * H r s else 0) = if 0 < s ∧ s < R then … * (s * ∑ a ∈ J, v a * (s ^ l a * (1 - s / R) ^ d a)) * H r s else 0
    by_cases h0 : 0 < s <;> by_cases h1 : s < R <;> simp only [h0, h1, if_true, if_false, and_true, and_false, and_self, mul_zero, zero_mul]
  --> h0 : 0 < r;  h1 : ¬r < R  ⊢ (∫ (x : ℝ), if 0 < x then 0 else 0) = 0
  · simp

theorem cut_one {R : ℝ} (hR : 0 < R) {ι κ : Type*} (I : Finset ι) (w : ι → ℝ) (k e : ι → ℕ)
    (J : Finset κ) (v : κ → ℝ) (l d : κ → ℕ) (p q : ℕ) (α : ℝ) :
    ∫ r in Ioi 0, ∫ s in Ioi 0, r * cut R I w k e r * (s * cut R J v l d s) * (α * (min r s ^ p * max r s ^ q)) =
      α * ∑ a ∈ I, w a * ∑ b ∈ J, v b * sq2 R p q (k a + 1) (e a) (l b + 1) (d b) := by
  rw [← integral_cut_cut hR, ← integral_const_mul]
  --> ⊢ … = ∫ (a : ℝ) in Ioi 0, α * ∫ (s : ℝ) in Ioi 0, a * cut R I w k e a * (s * cut R J v l d s) * (min a s ^ p * max a s ^ q)
  congr 1; funext r
  --> r : ℝ
  --> ⊢ ∫ (s : ℝ) in Ioi 0, … = α * ∫ (s : ℝ) in Ioi 0, r * cut R I w k e r * (s * cut R J v l d s) * (min r s ^ p * max r s ^ q)
  rw [← integral_const_mul]
  --> ⊢ … = ∫ (a : ℝ) in Ioi 0, α * (r * cut R I w k e r * (a * cut R J v l d a) * (min r a ^ p * max r a ^ q))
  congr 1; funext s; /-> s : ℝ  ⊢ … = α * (r * cut R I w k e r * (s * cut R J v l d s) * (min r s ^ p * max r s ^ q)) -/ ring

theorem cut_two {R : ℝ} (hR : 0 < R) {ι κ : Type*} (I : Finset ι) (w : ι → ℝ) (k e : ι → ℕ)
    (J : Finset κ) (v : κ → ℝ) (l d : κ → ℕ) (p q p' q' : ℕ) (α β : ℝ) :
    ∫ r in Ioi 0, ∫ s in Ioi 0, r * cut R I w k e r * (s * cut R J v l d s) * (α * (min r s ^ p * max r s ^ q) + β * (min r s ^ p' * max r s ^ q')) =
      α * (∑ a ∈ I, w a * ∑ b ∈ J, v b * sq2 R p q (k a + 1) (e a) (l b + 1) (d b)) +
      β * (∑ a ∈ I, w a * ∑ b ∈ J, v b * sq2 R p' q' (k a + 1) (e a) (l b + 1) (d b)) := by
  rw [← cut_one hR, ← cut_one hR, cut_H hR, cut_H hR, cut_H hR]
  have c : ∀ (α : ℝ) (p q : ℕ), Continuous fun x : ℝ × ℝ => x.1 * (∑ a ∈ I, w a * (x.1 ^ k a * (1 - x.1 / R) ^ e a)) *
      (x.2 * (∑ a ∈ J, v a * (x.2 ^ l a * (1 - x.2 / R) ^ d a))) * (α * (min x.1 x.2 ^ p * max x.1 x.2 ^ q)) := by
    intro α p q; fun_prop
  have c2 : ∀ (α : ℝ) (p q : ℕ), Continuous fun r : ℝ => ∫ s in (0)..R, r * (∑ a ∈ I, w a * (r ^ k a * (1 - r / R) ^ e a)) *
      (s * (∑ a ∈ J, v a * (s ^ l a * (1 - s / R) ^ d a))) * (α * (min r s ^ p * max r s ^ q)) :=
    fun α p q => intervalIntegral.continuous_parametric_intervalIntegral_of_continuous' (by simpa [Function.uncurry_def] using c α p q) 0 R
  rw [← intervalIntegral.integral_add ((c2 α p q).intervalIntegrable _ _) ((c2 β p' q').intervalIntegrable _ _)]
  congr 1; funext r
  --> r : ℝ  ⊢ (long)
  rw [← intervalIntegral.integral_add (Continuous.intervalIntegrable (by fun_prop) _ _) (Continuous.intervalIntegrable (by fun_prop) _ _)]
  congr 1; funext s; /-> s : ℝ  ⊢ (r * ∑ a ∈ I, w a * (r ^ k a * (1 - r / R) ^ e a)) * (s * ∑ a ∈ J, v a * (s ^ l a * (1 - s / R) ^ d a)) * … = (r * ∑ a ∈ I, w a * (r ^ k a * (1 - r / R) ^ e a)) * (s * ∑ a ∈ J, v a * (s ^ l a * (1 - s / R) ^ d a)) * (α * (min r s ^ p * max r s ^ q)) + (r * ∑ a ∈ I, w a * (r ^ k a * (1 - r / R) ^ e a)) * (s * ∑ a ∈ J, v a * (s ^ l a * (1 - s / R) ^ d a)) * (β * (min r s ^ p' * max r s ^ q')) -/ ring

def Rad.W (k i j h a b g : ℕ) (x : Config 2) : ℝ :=
  (‖x 0‖ ^ h * (A.f i ‖x 0‖ * A.f j ‖x 0‖)) * (‖x 1‖ ^ g * (A.f a ‖x 1‖ * A.f b ‖x 1‖)) * inner ℝ (x 0) (x 1) ^ k / ‖x 0 - x 1‖

theorem Rad.int_W (k i j h a b g : ℕ) : Integrable (A.W k i j h a b g) := by
  have t : ∀ i j h, Trial fun x : Space => ‖x‖ ^ h * (A.f i ‖x‖ * A.f j ‖x‖) := by
    intro i j h
    have := A.trial_f i
    --> this : Trial fun x => A.f i ‖x‖
    have := (A.trial_f j).tempered
    --> this : Tempered fun x => A.f j ‖x‖
    exact Trial.tempered_mul (Trial.mul_tempered (A.trial_f i) this) (by fun_prop)
  have : ∀ f g : Space → ℝ, Trial f → Trial g → Integrable fun x : Config 2 => (f (x 0) * g (x 1)) * inner ℝ (x 0) (x 1) ^ k * (1 / ‖x 0 - x 1‖) := by
    intro f g hf hg
    --> f g : Space → ℝ;  hf : Trial f;  hg : Trial g
    fun_prop
  refine (this _ _ (t i j h) (t a b g)).congr (.of_forall fun x => ?_)
  --> x : Config 2
  --> ⊢ (fun x => ‖x 0‖ ^ h * (A.f i ‖x 0‖ * A.f j ‖x 0‖) * (‖x 1‖ ^ g * (A.f a ‖x 1‖ * A.f b ‖x 1‖)) * inner ℝ (x 0) (x 1) ^ k * (1 / ‖x 0 - x 1‖)) x = A.W k i j h a b g x
  simp only [Rad.W]; /-> ⊢ … = ‖x 0‖ ^ h * (A.f i ‖x 0‖ * A.f j ‖x 0‖) * (‖x 1‖ ^ g * (A.f a ‖x 1‖ * A.f b ‖x 1‖)) * inner ℝ (x 0) (x 1) ^ k / ‖x 0 - x 1‖ -/ ring

theorem Rad.integral_W (k i j h a b g : ℕ) (hk : k < 3) : ∫ x, A.W k i j h a b g x = 8 * π ^ 2 * A.C k i j h a b g := by
  have mf := A.meas
  --> mf : ∀ (k : ℕ), Measurable (A.f k)
  have := coulomb_radial (f := fun r => r ^ h * (A.f i r * A.f j r)) (g := fun r => r ^ g * (A.f a r * A.f b r)) (by fun_prop) (by fun_prop) k (A.int_W k i j h a b g)
  --> this : ∫ (x : Config 2), ‖x 0‖ ^ h * (A.f i ‖x 0‖ * A.f j ‖x 0‖) * (‖x 1‖ ^ g * (A.f a ‖x 1‖ * A.f b ‖x 1‖)) * inner ℝ (x 0) (x 1) ^ k / ‖x 0 - x 1‖ = 8 * π ^ 2 * ∫ (r : ℝ) (s : ℝ) in Ioi 0, r * (r ^ h * (A.f i r * A.f j r)) * (s * (s ^ g * (A.f a s * A.f b s))) * ck k r s
  refine this.trans ?_
  --> ⊢ 8 * π ^ 2 * ∫ (r : ℝ) (s : ℝ) in Ioi 0, r * (r ^ h * (A.f i r * A.f j r)) * (s * (s ^ g * (A.f a s * A.f b s))) * ck k r s = 8 * π ^ 2 * A.C k i j h a b g
  congr 1
  --> ⊢ … = A.C k i j h a b g
  have e : ∀ r ∈ Ioi (0 : ℝ), ∫ s in Ioi 0, r * (r ^ h * (A.f i r * A.f j r)) * (s * (s ^ g * (A.f a s * A.f b s))) * ck k r s =
      ∫ s in Ioi 0, r * cut A.R A.I (A.w i j) (fun _ => h) (fun p => A.e p.1 + A.e p.2) r *
        (s * cut A.R A.I (A.w a b) (fun _ => g) (fun p => A.e p.1 + A.e p.2) s) * ck k r s := by
    intro r hr
    --> r : ℝ;  hr : r ∈ Ioi 0
    refine setIntegral_congr_fun measurableSet_Ioi fun s hs => ?_
    --> s : ℝ;  hs : s ∈ Ioi 0
    --> ⊢ r * (r ^ h * (A.f i r * A.f j r)) * (s * (s ^ g * (A.f a s * A.f b s))) * ck k r s = r * cut A.R A.I (A.w i j) (fun x => h) (fun p => A.e p.1 + A.e p.2) r * (s * cut A.R A.I (A.w a b) (fun x => g) (fun p => A.e p.1 + A.e p.2) s) * ck k r s
    simp only [A.mul_eq _ _ _ hr, A.mul_eq _ _ _ hs]
  --> e : ∀ r ∈ Ioi 0, ∫ (s : ℝ) in Ioi 0, r * (r ^ h * (A.f i r * A.f j r)) * (s * (s ^ g * (A.f a s * A.f b s))) * ck k r s = ∫ (s : ℝ) in Ioi 0, r * cut A.R A.I (A.w i j) (fun x => h) (fun p => A.e p.1 + A.e p.2) r * (s * cut A.R A.I (A.w a b) (fun x => g) (fun p => A.e p.1 + A.e p.2) s) * ck k r s
  rw [setIntegral_congr_fun measurableSet_Ioi e]
  --> ⊢ ∫ (x : ℝ) in Ioi 0, ∫ (s : ℝ) in Ioi 0, x * cut A.R A.I (A.w i j) (fun x => h) (fun p => A.e p.1 + A.e p.2) x * (s * cut A.R A.I (A.w a b) (fun x => g) (fun p => A.e p.1 + A.e p.2) s) * ck k x s ∂volume = A.C k i j h a b g
  simp only [ck_eq k hk]
  --> ⊢ ∫ (x : ℝ) in Ioi 0, ∫ (s : ℝ) in Ioi 0, … * if k = 0 then 2 * (min x s ^ 1 * max x s ^ 0) else if k = 1 then 2 / 3 * (min x s ^ 3 * max x s ^ 0) else 2 / 3 * (min x s ^ 3 * max x s ^ 2) + 4 / 15 * (min x s ^ 5 * max x s ^ 0) ∂volume = A.C k i j h a b g
  unfold Rad.C
  --> ⊢ … = if k = 0 then 2 * A.T 1 0 i j h a b g else if k = 1 then 2 / 3 * A.T 3 0 i j h a b g else 2 / 3 * A.T 3 2 i j h a b g + 4 / 15 * A.T 5 0 i j h a b g
  interval_cases k
  --> hk : 0 < 3
  --> this : ∫ (x : Config 2), … * inner ℝ (x 0) (x 1) ^ 0 / ‖x 0 - x 1‖ = 8 * π ^ 2 * ∫ (r : ℝ) (s : ℝ) in Ioi 0, … * ck 0 r s
  --> e : ∀ r ∈ Ioi 0, ∫ (s : ℝ) in Ioi 0, … * ck 0 r s = ∫ (s : ℝ) in Ioi 0, … * ck 0 r s
  --> ⊢ ∫ (x : ℝ) in Ioi 0, ∫ (s : ℝ) in Ioi 0, … * if 0 = 0 then 2 * (min x s ^ 1 * max x s ^ 0) else if 0 = 1 then 2 / 3 * (min x s ^ 3 * max x s ^ 0) else … ∂volume = if 0 = 0 then 2 * A.T 1 0 i j h a b g else if 0 = 1 then 2 / 3 * A.T 3 0 i j h a b g else …
  · simp only [if_true]
    --> ⊢ ∫ (x : ℝ) in Ioi 0, ∫ (s : ℝ) in Ioi 0, … * (2 * (min x s ^ 1 * max x s ^ 0)) ∂volume = 2 * A.T 1 0 i j h a b g
    exact cut_one A.pos _ _ _ _ _ _ _ _ 1 0 2
  --> hk : 1 < 3
  --> this : ∫ (x : Config 2), … * inner ℝ (x 0) (x 1) ^ 1 / ‖x 0 - x 1‖ = 8 * π ^ 2 * ∫ (r : ℝ) (s : ℝ) in Ioi 0, … * ck 1 r s
  --> e : ∀ r ∈ Ioi 0, ∫ (s : ℝ) in Ioi 0, … * ck 1 r s = ∫ (s : ℝ) in Ioi 0, … * ck 1 r s
  --> ⊢ ∫ (x : ℝ) in Ioi 0, ∫ (s : ℝ) in Ioi 0, … * if 1 = 0 then 2 * (min x s ^ 1 * max x s ^ 0) else if 1 = 1 then 2 / 3 * (min x s ^ 3 * max x s ^ 0) else … ∂volume = if 1 = 0 then 2 * A.T 1 0 i j h a b g else if 1 = 1 then 2 / 3 * A.T 3 0 i j h a b g else …
  · simp only [one_ne_zero, if_false, if_true]
    --> ⊢ ∫ (x : ℝ) in Ioi 0, ∫ (s : ℝ) in Ioi 0, … * (2 / 3 * (min x s ^ 3 * max x s ^ 0)) ∂volume = 2 / 3 * A.T 3 0 i j h a b g
    exact cut_one A.pos _ _ _ _ _ _ _ _ 3 0 (2 / 3)
  --> hk : 2 < 3
  --> this : ∫ (x : Config 2), … * inner ℝ (x 0) (x 1) ^ 2 / ‖x 0 - x 1‖ = 8 * π ^ 2 * ∫ (r : ℝ) (s : ℝ) in Ioi 0, … * ck 2 r s
  --> e : ∀ r ∈ Ioi 0, ∫ (s : ℝ) in Ioi 0, … * ck 2 r s = ∫ (s : ℝ) in Ioi 0, … * ck 2 r s
  --> ⊢ ∫ (x : ℝ) in Ioi 0, ∫ (s : ℝ) in Ioi 0, … * if 2 = 0 then 2 * (min x s ^ 1 * max x s ^ 0) else if 2 = 1 then 2 / 3 * (min x s ^ 3 * max x s ^ 0) else … ∂volume = if 2 = 0 then 2 * A.T 1 0 i j h a b g else if 2 = 1 then 2 / 3 * A.T 3 0 i j h a b g else …
  · simp only [OfNat.ofNat_ne_zero, OfNat.ofNat_ne_one, if_false]
    --> ⊢ ∫ (x : ℝ) in Ioi 0, ∫ (s : ℝ) in Ioi 0, … * (2 / 3 * (min x s ^ 3 * max x s ^ 2) + …) ∂volume = …
    exact cut_two A.pos _ _ _ _ _ _ _ _ 3 2 5 0 _ _

theorem toConfig {F G : Space → ℝ} (hF : Rapid F) (hG : Rapid G) :
    Integrable (fun x : Config 2 => F (x 0) * G (x 1) / ‖x 0 - x 1‖) ∧
    ∫ y, ∫ z, F y * G z / ‖y - z‖ = ∫ x : Config 2, F (x 0) * G (x 1) / ‖x 0 - x 1‖ := by
  have : Integrable fun x : Config 2 => (F (x 0) * G (x 1)) * (1 / ‖x 0 - x 1‖) := by fun_prop
  have i : Integrable fun x : Config 2 => F (x 0) * G (x 1) / ‖x 0 - x 1‖ := by simpa [div_eq_mul_inv] using this
  exact ⟨i, by rw [(integral_two_particles i).1]; /-> ⊢ … = ∫ (y : Space) (z : Space), F (![y, z] 0) * G (![y, z] 1) / ‖![y, z] 0 - ![y, z] 1‖ -/ simp⟩

def Rad.V : ℝ :=
  (2 * (A.C 0 0 0 0 0 0 0 + A.C 0 1 1 0 1 1 0 + 9 * A.C 0 2 2 2 2 2 2 + (A.C 0 0 0 0 1 1 0 + A.C 0 1 1 0 0 0 0) + 3 * (A.C 0 0 0 0 2 2 2 + A.C 0 2 2 2 0 0 0) + 3 * (A.C 0 1 1 0 2 2 2 + A.C 0 2 2 2 1 1 0)) -
   (A.C 0 0 0 0 0 0 0 + 2 * A.C 0 0 1 0 0 1 0 + A.C 0 1 1 0 1 1 0 + 6 * A.C 1 0 2 0 0 2 0 + 6 * A.C 1 1 2 0 1 2 0 + 9 * A.C 2 2 2 0 2 2 0)) / 2

theorem coul_pt (x y : Space) : ∑ k ∈ Finset.range 5, ∑ l ∈ Finset.range 5,
    (2 * ((A.orb k x * A.orb k x) * (A.orb l y * A.orb l y)) - (A.orb k x * A.orb l x) * (A.orb l y * A.orb k y)) =
    2 * A.n ‖x‖ * A.n ‖y‖ - ((4 * π)⁻¹ * (A.f 0 ‖x‖ * A.f 0 ‖y‖ + A.f 1 ‖x‖ * A.f 1 ‖y‖ + 3 * inner ℝ x y * (A.f 2 ‖x‖ * A.f 2 ‖y‖))) ^ 2 := by
  have i : inner ℝ x y = x 0 * y 0 + x 1 * y 1 + x 2 * y 2 := by
    simp [PiLp.inner_apply, Fin.sum_univ_three]; /-> ⊢ y.ofLp 0 * x.ofLp 0 + y.ofLp 1 * x.ofLp 1 + y.ofLp 2 * x.ofLp 2 = … -/ ring
  have d : ∀ x, A.n ‖x‖ = ∑ i ∈ Finset.range 5, A.orb i x ^ 2 := by
    intro x
    --> i : inner ℝ x✝ y = x✝.ofLp 0 * y.ofLp 0 + x✝.ofLp 1 * y.ofLp 1 + x✝.ofLp 2 * y.ofLp 2
    simp only [Finset.sum_range_succ, Finset.sum_range_zero, Rad.orb, kq, lq, mq]
    norm_num
    --> ⊢ A.n ‖x‖ = (A.f 0 ‖x‖ * solidHarmonic 0 0 x) ^ 2 + (A.f 1 ‖x‖ * solidHarmonic 0 0 x) ^ 2 + (A.f 2 ‖x‖ * solidHarmonic 1 (-1) x) ^ 2 + (A.f 2 ‖x‖ * solidHarmonic 1 0 x) ^ 2 + (A.f 2 ‖x‖ * solidHarmonic 1 1 x) ^ 2
    simp only [sh0, sh1, sh2, sh3, Rad.n, norm3, ← s4]
    --> ⊢ (√(4 * π))⁻¹ ^ 2 * (A.f 0 ‖x‖ * A.f 0 ‖x‖ + A.f 1 ‖x‖ * A.f 1 ‖x‖ + 3 * ((x.ofLp 0 ^ 2 + x.ofLp 1 ^ 2 + x.ofLp 2 ^ 2) * (A.f 2 ‖x‖ * A.f 2 ‖x‖))) = (A.f 0 ‖x‖ * (√(4 * π))⁻¹) ^ 2 + (A.f 1 ‖x‖ * (√(4 * π))⁻¹) ^ 2 + (A.f 2 ‖x‖ * (√3 * (√(4 * π))⁻¹ * x.ofLp 1)) ^ 2 + (A.f 2 ‖x‖ * (√3 * (√(4 * π))⁻¹ * x.ofLp 2)) ^ 2 + (A.f 2 ‖x‖ * (√3 * (√(4 * π))⁻¹ * x.ofLp 0)) ^ 2
    linear_combination -A.f 2 ‖x‖ ^ 2 * (√(4 * π))⁻¹ ^ 2 * (x 0 ^ 2 + x 1 ^ 2 + x 2 ^ 2) * s3
  have g : (4 * π)⁻¹ * (A.f 0 ‖x‖ * A.f 0 ‖y‖ + A.f 1 ‖x‖ * A.f 1 ‖y‖ + 3 * inner ℝ x y * (A.f 2 ‖x‖ * A.f 2 ‖y‖)) =
      ∑ i ∈ Finset.range 5, A.orb i x * A.orb i y := by
    simp only [Finset.sum_range_succ, Finset.sum_range_zero, Rad.orb, kq, lq, mq]
    norm_num
    --> ⊢ π⁻¹ * (1 / 4) * … = A.f 0 ‖x‖ * solidHarmonic 0 0 x * (A.f 0 ‖y‖ * solidHarmonic 0 0 y) + A.f 1 ‖x‖ * solidHarmonic 0 0 x * (A.f 1 ‖y‖ * solidHarmonic 0 0 y) + A.f 2 ‖x‖ * solidHarmonic 1 (-1) x * (A.f 2 ‖y‖ * solidHarmonic 1 (-1) y) + A.f 2 ‖x‖ * solidHarmonic 1 0 x * (A.f 2 ‖y‖ * solidHarmonic 1 0 y) + A.f 2 ‖x‖ * solidHarmonic 1 1 x * (A.f 2 ‖y‖ * solidHarmonic 1 1 y)
    simp only [sh0, sh1, sh2, sh3, i]
    linear_combination -(A.f 0 ‖x‖ * A.f 0 ‖y‖ + A.f 1 ‖x‖ * A.f 1 ‖y‖ + 3 * (x 0 * y 0 + x 1 * y 1 + x 2 * y 2) * (A.f 2 ‖x‖ * A.f 2 ‖y‖)) * s4 - A.f 2 ‖x‖ * A.f 2 ‖y‖ * (√(4 * π))⁻¹ ^ 2 * (x 0 * y 0 + x 1 * y 1 + x 2 * y 2) * s3
  rw [g, d, d, sq, Finset.sum_mul_sum, mul_assoc, Finset.sum_mul_sum, Finset.mul_sum, ← Finset.sum_sub_distrib]
  --> ⊢ … = ∑ x_1 ∈ Finset.range 5, (2 * ∑ j ∈ Finset.range 5, A.orb x_1 x ^ 2 * A.orb j y ^ 2 - ∑ j ∈ Finset.range 5, A.orb x_1 x * A.orb x_1 y * (A.orb j x * A.orb j y))
  refine Finset.sum_congr rfl fun k _ => ?_
  --> k : ℕ;  x✝ : k ∈ Finset.range 5
  --> ⊢ … = 2 * ∑ j ∈ Finset.range 5, A.orb k x ^ 2 * A.orb j y ^ 2 - ∑ j ∈ Finset.range 5, A.orb k x * A.orb k y * (A.orb j x * A.orb j y)
  rw [Finset.mul_sum, ← Finset.sum_sub_distrib]
  --> ⊢ … = ∑ x_1 ∈ Finset.range 5, (2 * (A.orb k x ^ 2 * A.orb x_1 y ^ 2) - A.orb k x * A.orb k y * (A.orb x_1 x * A.orb x_1 y))
  refine Finset.sum_congr rfl fun l _ => by ring

theorem Rad.coul : coul A.orb = A.V := by
  have t := fun i => (A.trial i).rapid
  --> t : ∀ (i : ℕ), Rapid (A.orb i)
  have tt : ∀ k l, Rapid (A.orb k * A.orb l) := fun k l => by
    --> k l : ℕ  ⊢ Rapid (A.orb k * A.orb l)
    have := t k; have := t l
    --> this✝ : Rapid (A.orb k);  this : Rapid (A.orb l)
    show Rapid fun x => A.orb k x * A.orb l x
    fun_prop
  unfold Up.coul
  --> ⊢ ∑ k ∈ Finset.range 5, ∑ l ∈ Finset.range 5, ((2 * ∫ (y : Space) (z : Space), (A.orb k * A.orb k) y * (A.orb l * A.orb l) z / ‖y - z‖) - ∫ (y : Space) (z : Space), (A.orb k * A.orb l) y * (A.orb l * A.orb k) z / ‖y - z‖) = A.V
  have e : ∀ k l, 2 * (∫ y, ∫ z, (A.orb k * A.orb k) y * (A.orb l * A.orb l) z / ‖y - z‖) - ∫ y, ∫ z, (A.orb k * A.orb l) y * (A.orb l * A.orb k) z / ‖y - z‖ =
      ∫ x : Config 2, 2 * ((A.orb k * A.orb k) (x 0) * (A.orb l * A.orb l) (x 1) / ‖x 0 - x 1‖) - (A.orb k * A.orb l) (x 0) * (A.orb l * A.orb k) (x 1) / ‖x 0 - x 1‖ := by
    intro k l
    --> k l : ℕ
    have a := toConfig (tt k k) (tt l l)
    --> a : Integrable (fun x => (A.orb k * A.orb k) (x 0) * (A.orb l * A.orb l) (x 1) / ‖x 0 - x 1‖) volume ∧ ∫ (y : Space) (z : Space), (A.orb k * A.orb k) y * (A.orb l * A.orb l) z / ‖y - z‖ = ∫ (x : Config 2), (A.orb k * A.orb k) (x 0) * (A.orb l * A.orb l) (x 1) / ‖x 0 - x 1‖
    have b := toConfig (tt k l) (tt l k)
    --> b : Integrable (fun x => (A.orb k * A.orb l) (x 0) * (A.orb l * A.orb k) (x 1) / ‖x 0 - x 1‖) volume ∧ ∫ (y : Space) (z : Space), (A.orb k * A.orb l) y * (A.orb l * A.orb k) z / ‖y - z‖ = ∫ (x : Config 2), (A.orb k * A.orb l) (x 0) * (A.orb l * A.orb k) (x 1) / ‖x 0 - x 1‖
    rw [a.2, b.2, ← integral_const_mul, ← integral_sub (a.1.const_mul 2) b.1]
  have ei : ∀ k l, Integrable fun x : Config 2 => 2 * ((A.orb k * A.orb k) (x 0) * (A.orb l * A.orb l) (x 1) / ‖x 0 - x 1‖) - (A.orb k * A.orb l) (x 0) * (A.orb l * A.orb k) (x 1) / ‖x 0 - x 1‖ :=
    fun k l => ((toConfig (tt k k) (tt l l)).1.const_mul 2).sub (toConfig (tt k l) (tt l k)).1
  simp only [e]
  --> ⊢ ∑ x ∈ Finset.range 5, ∑ x_1 ∈ Finset.range 5, ∫ (x_2 : Config 2), 2 * ((A.orb x * A.orb x) (x_2 0) * (A.orb x_1 * A.orb x_1) (x_2 1) / ‖x_2 0 - x_2 1‖) - (A.orb x * A.orb x_1) (x_2 0) * (A.orb x_1 * A.orb x) (x_2 1) / ‖x_2 0 - x_2 1‖ = A.V
  rw [Finset.sum_congr rfl fun k _ => (integral_finsetSum _ fun l _ => ei k l).symm, ← integral_finsetSum _ fun k _ => integrable_finset_sum _ fun l _ => ei k l]
  --> ⊢ ∫ (a : Config 2), ∑ i ∈ Finset.range 5, ∑ i_1 ∈ Finset.range 5, (2 * ((A.orb i * A.orb i) (a 0) * (A.orb i_1 * A.orb i_1) (a 1) / ‖a 0 - a 1‖) - (A.orb i * A.orb i_1) (a 0) * (A.orb i_1 * A.orb i) (a 1) / ‖a 0 - a 1‖) ∂volume = A.V
  have p : ∀ x : Config 2, ∑ k ∈ Finset.range 5, ∑ l ∈ Finset.range 5, (2 * ((A.orb k * A.orb k) (x 0) * (A.orb l * A.orb l) (x 1) / ‖x 0 - x 1‖) - (A.orb k * A.orb l) (x 0) * (A.orb l * A.orb k) (x 1) / ‖x 0 - x 1‖) =
      ((4 * π)⁻¹ ^ 2) * (2 * (A.W 0 0 0 0 0 0 0 x + A.W 0 1 1 0 1 1 0 x + 9 * A.W 0 2 2 2 2 2 2 x + (A.W 0 0 0 0 1 1 0 x + A.W 0 1 1 0 0 0 0 x) + 3 * (A.W 0 0 0 0 2 2 2 x + A.W 0 2 2 2 0 0 0 x) + 3 * (A.W 0 1 1 0 2 2 2 x + A.W 0 2 2 2 1 1 0 x)) -
   (A.W 0 0 0 0 0 0 0 x + 2 * A.W 0 0 1 0 0 1 0 x + A.W 0 1 1 0 1 1 0 x + 6 * A.W 1 0 2 0 0 2 0 x + 6 * A.W 1 1 2 0 1 2 0 x + 9 * A.W 2 2 2 0 2 2 0 x)) := by
    intro x
    --> x : Config 2
    have := coul_pt A (x 0) (x 1)
    --> this : ∑ k ∈ Finset.range 5, ∑ l ∈ Finset.range 5, (2 * (A.orb k (x 0) * A.orb k (x 0) * (A.orb l (x 1) * A.orb l (x 1))) - A.orb k (x 0) * A.orb l (x 0) * (A.orb l (x 1) * A.orb k (x 1))) = 2 * A.n ‖x 0‖ * A.n ‖x 1‖ - ((4 * π)⁻¹ * (A.f 0 ‖x 0‖ * A.f 0 ‖x 1‖ + A.f 1 ‖x 0‖ * A.f 1 ‖x 1‖ + 3 * inner ℝ (x 0) (x 1) * (A.f 2 ‖x 0‖ * A.f 2 ‖x 1‖))) ^ 2
    simp only [Pi.mul_apply]
    --> ⊢ ∑ x_1 ∈ Finset.range 5, ∑ x_2 ∈ Finset.range 5, (2 * (A.orb x_1 (x 0) * A.orb x_1 (x 0) * (A.orb x_2 (x 1) * A.orb x_2 (x 1)) / ‖x 0 - x 1‖) - A.orb x_1 (x 0) * A.orb x_2 (x 0) * (A.orb x_2 (x 1) * A.orb x_1 (x 1)) / ‖x 0 - x 1‖) = …
    rw [show ∑ k ∈ Finset.range 5, ∑ l ∈ Finset.range 5, (2 * (A.orb k (x 0) * A.orb k (x 0) * (A.orb l (x 1) * A.orb l (x 1)) / ‖x 0 - x 1‖) - A.orb k (x 0) * A.orb l (x 0) * (A.orb l (x 1) * A.orb k (x 1)) / ‖x 0 - x 1‖) =
      (∑ k ∈ Finset.range 5, ∑ l ∈ Finset.range 5, (2 * ((A.orb k (x 0) * A.orb k (x 0)) * (A.orb l (x 1) * A.orb l (x 1))) - (A.orb k (x 0) * A.orb l (x 0)) * (A.orb l (x 1) * A.orb k (x 1)))) / ‖x 0 - x 1‖ by
      simp only [Finset.sum_div]
      --> ⊢ … = ∑ x_1 ∈ Finset.range 5, ∑ i ∈ Finset.range 5, (2 * (A.orb x_1 (x 0) * A.orb x_1 (x 0) * (A.orb i (x 1) * A.orb i (x 1))) - A.orb x_1 (x 0) * A.orb i (x 0) * (A.orb i (x 1) * A.orb x_1 (x 1))) / ‖x 0 - x 1‖
      refine Finset.sum_congr rfl fun k _ => Finset.sum_congr rfl fun l _ => by ring, this]
    --> ⊢ (2 * A.n ‖x 0‖ * A.n ‖x 1‖ - ((4 * π)⁻¹ * (A.f 0 ‖x 0‖ * A.f 0 ‖x 1‖ + A.f 1 ‖x 0‖ * A.f 1 ‖x 1‖ + 3 * inner ℝ (x 0) (x 1) * (A.f 2 ‖x 0‖ * A.f 2 ‖x 1‖))) ^ 2) / ‖x 0 - x 1‖ = …
    simp only [Rad.W, Rad.n]
    ring
  simp only [p]
  --> ⊢ ∫ (a : Config 2), (4 * π)⁻¹ ^ 2 * (2 * (A.W 0 0 0 0 0 0 0 a + A.W 0 1 1 0 1 1 0 a + 9 * A.W 0 2 2 2 2 2 2 a + (A.W 0 0 0 0 1 1 0 a + A.W 0 1 1 0 0 0 0 a) + 3 * (A.W 0 0 0 0 2 2 2 a + A.W 0 2 2 2 0 0 0 a) + 3 * (A.W 0 1 1 0 2 2 2 a + A.W 0 2 2 2 1 1 0 a)) - (A.W 0 0 0 0 0 0 0 a + 2 * A.W 0 0 1 0 0 1 0 a + A.W 0 1 1 0 1 1 0 a + 6 * A.W 1 0 2 0 0 2 0 a + 6 * A.W 1 1 2 0 1 2 0 a + 9 * A.W 2 2 2 0 2 2 0 a)) ∂volume = A.V
  have w := A.int_W
  --> w : ∀ (k i j h a b g : ℕ), Integrable (A.W k i j h a b g) volume
  simp (disch := fun_prop) only [integral_const_mul, integral_add, integral_sub]
  simp only [A.integral_W _ _ _ _ _ _ _ (show 0 < 3 by norm_num), A.integral_W _ _ _ _ _ _ _ (show 1 < 3 by norm_num), A.integral_W _ _ _ _ _ _ _ (show 2 < 3 by norm_num), Rad.V]
  field_simp
  ring

end Up
end
end

-- Module Upper
def Upper.Facts : Prop :=
  ((0 : ℝ) < Numerics.«up_g0») ∧
  ((0 : ℝ) < Numerics.«up_g1») ∧
  ((0 : ℝ) < Numerics.«up_g2») ∧
  (∀ «j» : ℕ, «j» < (Numerics.«up_m») → ((2 : ℕ) ≤ (Numerics.«up_e» «j»))) ∧
  (((13 : ℝ) * (Numerics.«up_total»)) < (-(1669.43869 : ℝ))) ∧
  True
section
open MeasureTheory Set Real QM
noncomputable section
namespace Up
open Numerics

theorem J_eq (c n : ℕ) : up_J c n = Ig 2.95 c n := by
  simp only [up_J, up_Ig, Ig, up_R]
  --> ⊢ ∑ j ∈ Finset.range (c + 1), (-1) ^ j * ↑(c.choose j) * 2.95 ^ (c + 1) / ↑(n + j + 1) = ∑ j ∈ Finset.range (c + 1), (-1) ^ j * ↑(c.choose j) * 2.95 ^ (c + 1) / (↑n + ↑j + 1)
  push_cast; /-> ⊢ ∑ x ∈ Finset.range (c + 1), (-1) ^ x * ↑(c.choose x) * 2.95 ^ (c + 1) / (↑n + ↑x + 1) = … -/ rfl

def A (h : Upper.Facts) : Rad where
  R := 2.95
  pos := by norm_num
  m := up_m
  e j := if j < up_m then up_e j else 2
  he j := by
    --> ⊢ 2 ≤ if j < up_m then up_e j else 2
    split_ifs with hj
    --> hj : j < up_m  ⊢ 2 ≤ up_e j
    · exact h.2.2.2.1 j hj
    --> hj : ¬j < up_m  ⊢ 2 ≤ 2
    · exact le_rfl
  c := up_c

variable (h : Upper.Facts)

theorem sum2 (f : ℕ → ℕ → ℕ → ℕ → ℝ) : ∑ p ∈ (A h).I, f p.1 p.2 ((A h).e p.1) ((A h).e p.2) =
    ∑ i ∈ Finset.range up_m, ∑ j ∈ Finset.range up_m, f i j (up_e i) (up_e j) := by
  rw [Rad.I, Finset.sum_product]
  --> ⊢ ∑ x ∈ Finset.range (A h).m, ∑ y ∈ Finset.range (A h).m, f (x, y).1 (x, y).2 ((A h).e (x, y).1) ((A h).e (x, y).2) = …
  refine Finset.sum_congr rfl fun i hi => Finset.sum_congr rfl fun j hj => ?_
  --> i : ℕ;  hi : i ∈ Finset.range up_m;  j : ℕ;  hj : j ∈ Finset.range up_m
  --> ⊢ f (i, j).1 (i, j).2 ((A h).e (i, j).1) ((A h).e (i, j).2) = f i j (up_e i) (up_e j)
  have hi' := Finset.mem_range.1 hi
  --> hi' : i < up_m
  have hj' := Finset.mem_range.1 hj
  --> hj' : j < up_m
  simp only [A] at hi' hj' ⊢
  --> ⊢ f i j (if i < up_m then up_e i else 2) (if j < up_m then up_e j else 2) = f i j (up_e i) (up_e j)
  simp only [hi', hj', if_true]

theorem S_eq (k l g : ℕ) : (A h).S k l g = up_S k l g := by
  simp only [up_S, J_eq]
  --> ⊢ (A h).S k l g = ∑ x ∈ Finset.range up_m, ∑ x_1 ∈ Finset.range up_m, up_c k x * up_c l x_1 * Ig 2.95 g (up_e x + up_e x_1)
  exact sum2 h fun i j a b => up_c k i * up_c l j * Ig 2.95 g (a + b)
theorem D_eq (k l g : ℕ) : (A h).D k l g = up_D k l g := by
  simp only [up_D, J_eq]
  --> ⊢ (A h).D k l g = ∑ x ∈ Finset.range up_m, ∑ x_1 ∈ Finset.range up_m, up_c k x * up_c l x_1 * (↑(up_e x) * ↑(up_e x_1) / up_R ^ 2) * Ig 2.95 (g + 2) (up_e x + up_e x_1 - 2)
  exact sum2 h fun i j a b => up_c k i * up_c l j * (a * b / 2.95 ^ 2) * Ig 2.95 (g + 2) (a + b - 2)
theorem F_eq (k l g : ℕ) : (A h).F k l g = up_F k l g := by
  simp only [up_F, J_eq]
  --> ⊢ (A h).F k l g = ∑ x ∈ Finset.range up_m, ∑ x_1 ∈ Finset.range up_m, up_c k x * up_c l x_1 * (-↑(up_e x_1) / up_R) * Ig 2.95 (g + 1) (up_e x + up_e x_1 - 1)
  exact sum2 h fun i j a b => up_c k i * up_c l j * (-b / 2.95) * Ig 2.95 (g + 1) (a + b - 1)

theorem sq_eq (p q a m b n : ℕ) : up_sq p q a m b n = sq2 2.95 p q a m b n := by
  simp only [up_sq, up_TT, J_eq, sq2, TT, up_R]
  push_cast; rfl

theorem T_eq (p q i j g a b l : ℕ) : (A h).T p q i j g a b l = up_T p q i j g a b l := by
  simp only [up_T, sq_eq]
  --> ⊢ (A h).T p q i j g a b l = ∑ x ∈ Finset.range up_m, ∑ x_1 ∈ Finset.range up_m, up_c i x * up_c j x_1 * ∑ x_2 ∈ Finset.range up_m, ∑ x_3 ∈ Finset.range up_m, up_c a x_2 * up_c b x_3 * sq2 2.95 p q (g + 1) (up_e x + up_e x_1) (l + 1) (up_e x_2 + up_e x_3)
  refine (sum2 h fun s t x y => up_c i s * up_c j t * ∑ r ∈ (A h).I, (A h).w a b r * sq2 2.95 p q (g + 1) (x + y) (l + 1) ((A h).e r.1 + (A h).e r.2)).trans ?_
  --> ⊢ ∑ i_1 ∈ Finset.range up_m, ∑ j_1 ∈ Finset.range up_m, up_c i i_1 * up_c j j_1 * ∑ r ∈ (A h).I, (A h).w a b r * sq2 2.95 p q (g + 1) (up_e i_1 + up_e j_1) (l + 1) ((A h).e r.1 + (A h).e r.2) = …
  refine Finset.sum_congr rfl fun s _ => Finset.sum_congr rfl fun t _ => ?_
  --> s : ℕ;  x✝¹ : s ∈ Finset.range up_m;  t : ℕ;  x✝ : t ∈ Finset.range up_m
  --> ⊢ up_c i s * up_c j t * ∑ r ∈ (A h).I, (A h).w a b r * sq2 2.95 p q (g + 1) (up_e s + up_e t) (l + 1) ((A h).e r.1 + (A h).e r.2) = up_c i s * up_c j t * ∑ x ∈ Finset.range up_m, ∑ x_1 ∈ Finset.range up_m, up_c a x * up_c b x_1 * sq2 2.95 p q (g + 1) (up_e s + up_e t) (l + 1) (up_e x + up_e x_1)
  congr 1
  --> ⊢ ∑ r ∈ (A h).I, (A h).w a b r * sq2 2.95 p q (g + 1) (up_e s + up_e t) (l + 1) ((A h).e r.1 + (A h).e r.2) = ∑ x ∈ Finset.range up_m, ∑ x_1 ∈ Finset.range up_m, up_c a x * up_c b x_1 * sq2 2.95 p q (g + 1) (up_e s + up_e t) (l + 1) (up_e x + up_e x_1)
  exact sum2 h fun u v x y => up_c a u * up_c b v * sq2 2.95 p q (g + 1) (up_e s + up_e t) (l + 1) (x + y)

theorem V_eq : (A h).V = up_V := by
  have : ∀ k i j g a b l, (A h).C k i j g a b l = up_C k i j g a b l := by
    intro k i j g a b l
    --> k i j g a b l : ℕ
    simp only [Rad.C, up_C, T_eq]
  simp only [Rad.V, up_V, this]

/-- The raw bilinear form. -/
def B (g : ℕ) (a b : ℕ → ℝ) : ℝ := ∑ i ∈ Finset.range up_m, ∑ j ∈ Finset.range up_m, a i * b j * up_J g (up_e i + up_e j)

theorem B_lin (g : ℕ) (a b c : ℕ → ℝ) (s t : ℝ) : B g a (fun j => s * b j + t * c j) = s * B g a b + t * B g a c := by
  simp only [B, Finset.mul_sum, ← Finset.sum_add_distrib]
  --> ⊢ ∑ x ∈ Finset.range up_m, ∑ x_1 ∈ Finset.range up_m, a x * (s * b x_1 + t * c x_1) * up_J g (up_e x + up_e x_1) = ∑ x ∈ Finset.range up_m, ∑ x_1 ∈ Finset.range up_m, (s * (a x * b x_1 * up_J g (up_e x + up_e x_1)) + t * (a x * c x_1 * up_J g (up_e x + up_e x_1)))
  refine Finset.sum_congr rfl fun _ _ => Finset.sum_congr rfl fun _ _ => by ring
theorem B_mul (g : ℕ) (a b : ℕ → ℝ) (s t : ℝ) : B g (fun j => s * a j) (fun j => t * b j) = s * t * B g a b := by
  simp only [B, Finset.mul_sum]
  --> ⊢ ∑ x ∈ Finset.range up_m, ∑ x_1 ∈ Finset.range up_m, s * a x * (t * b x_1) * up_J g (up_e x + up_e x_1) = ∑ x ∈ Finset.range up_m, ∑ i ∈ Finset.range up_m, s * t * (a x * b i * up_J g (up_e x + up_e i))
  refine Finset.sum_congr rfl fun _ _ => Finset.sum_congr rfl fun _ _ => by ring

theorem ortho : (A h).Ortho := by
  have g0 : up_g0 = B 2 (up_a 0) (up_a 0) := rfl
  have g1 : up_g1 = B 2 up_v up_v := rfl
  have g2 : up_g2 = B 4 (up_a 2) (up_a 2) := rfl
  have S : ∀ k l g, up_S k l g = B g (up_c k) (up_c l) := fun _ _ _ => rfl
  have c0 : up_c 0 = fun j => (√up_g0)⁻¹ * up_a 0 j := by funext j; simp [up_c]; /-> j : ℕ  ⊢ up_a 0 j / √up_g0 = (√up_g0)⁻¹ * up_a 0 j -/ ring
  have c1 : up_c 1 = fun j => (√up_g1)⁻¹ * up_v j := by funext j; simp [up_c]; /-> j : ℕ  ⊢ up_v j / √up_g1 = (√up_g1)⁻¹ * up_v j -/ ring
  have c2 : up_c 2 = fun j => (√up_g2)⁻¹ * up_a 2 j := by funext j; simp [up_c]; /-> j : ℕ  ⊢ up_a 2 j / √up_g2 = (√up_g2)⁻¹ * up_a 2 j -/ ring
  have inv : ∀ x : ℝ, 0 < x → (√x)⁻¹ * (√x)⁻¹ * x = 1 := by
    intro x hx
    --> x : ℝ;  hx : 0 < x
    rw [← mul_inv, Real.mul_self_sqrt hx.le, inv_mul_cancel₀ hx.ne']
  have v : up_v = fun j => 1 * up_a 1 j + (-up_o) * up_a 0 j := by funext j; simp only [up_v]; /-> j : ℕ  ⊢ up_a 1 j - up_o * up_a 0 j = 1 * up_a 1 j + -up_o * up_a 0 j -/ ring
  have o : up_o = B 2 (up_a 0) (up_a 1) / up_g0 := rfl
  constructor
  --> ⊢ (A h).S 0 0 2 = 1
  · rw [S_eq, S, c0, B_mul, ← g0, inv _ h.1]
  --> ⊢ (A h).S 0 1 2 = 0
  · rw [S_eq, S, c0, c1, B_mul, v, B_lin, ← g0, o]
    --> ⊢ (√up_g0)⁻¹ * (√up_g1)⁻¹ * (1 * B 2 (up_a 0) (up_a 1) + -(B 2 (up_a 0) (up_a 1) / up_g0) * up_g0) = 0
    have := h.1.ne'
    --> this : up_g0 ≠ 0
    field_simp
    --> ⊢ B 2 (up_a 0) (up_a 1) * (1 + -1) / (√up_g0 * √up_g1) = 0
    ring
  --> ⊢ (A h).S 1 1 2 = 1
  · rw [S_eq, S, c1, B_mul, ← g1, inv _ h.2.1]
  --> ⊢ (A h).S 2 2 4 = 1
  · rw [S_eq, S, c2, B_mul, ← g2, inv _ h.2.2.1]

include h in
theorem upper : quantity < -1669.43869 := by
  have c := cluster ((A h).atom (ortho h)) (m := 13) (Z := Geo.Z) (X := Geo.X) (fun _ _ => rfl)
    (fun a ha b hb hab => by
      --> a : ℕ;  ha : a < 13;  b : ℕ;  hb : b < 13;  hab : a ≠ b
      --> ⊢ 2 * (A h).R ≤ ‖!₂[Geo.X a 0, Geo.X a 1, Geo.X a 2] - !₂[Geo.X b 0, Geo.X b 1, Geo.X b 2]‖
      have := Geo.sep a ha b hb hab
      --> this : 5.9 ≤ ‖Geo.P a - Geo.P b‖
      have e : (A h).R = 2.95 := rfl
      rw [e]
      --> ⊢ 2 * 2.95 ≤ ‖!₂[Geo.X a 0, Geo.X a 1, Geo.X a 2] - !₂[Geo.X b 0, Geo.X b 1, Geo.X b 2]‖
      refine le_trans (by norm_num) this)
  --> c : (molecule (13 * 5 + 13 * 5) (13 * 5) (nucleiOf 13 Geo.Z Geo.X)).groundEnergy ≤ ↑13 * (((∑ k ∈ Finset.range 5, ∫ (x : Space), gradSq ((A h).orb k) x) - 20 * ∫ (x : Space), (A h).n ‖x‖ / ‖x‖) + coul (A h).orb)
  rw [← Geo.nuclei_eq, (A h).kinetic, (A h).nuclear, (A h).coul, V_eq] at c
  --> c : (molecule (13 * 5 + 13 * 5) (13 * 5) nuclei).groundEnergy ≤ ↑13 * ((A h).D 0 0 0 + (A h).D 1 1 0 + 3 * (3 * (A h).S 2 2 2 + 2 * (A h).F 2 2 2 + (A h).D 2 2 2) - 20 * ((A h).S 0 0 1 + (A h).S 1 1 1 + 3 * (A h).S 2 2 3) + up_V)
  simp only [S_eq, D_eq, F_eq] at c
  --> c : … ≤ ↑13 * (up_D 0 0 0 + up_D 1 1 0 + 3 * (3 * up_S 2 2 2 + 2 * up_F 2 2 2 + up_D 2 2 2) - 20 * (up_S 0 0 1 + up_S 1 1 1 + 3 * up_S 2 2 3) + up_V)
  have f := h.2.2.2.2.1
  --> f : 13 * up_total < -1669.43869
  unfold up_total at f
  --> f : 13 * (up_D 0 0 0 + up_D 1 1 0 + 3 * (3 * up_S 2 2 2 + 2 * up_F 2 2 2 + up_D 2 2 2) - 20 * (up_S 0 0 1 + up_S 1 1 1 + 3 * up_S 2 2 3) + up_V) < -1669.43869
  refine lt_of_le_of_lt c (lt_of_le_of_lt (le_of_eq ?_) f)
  --> ⊢ ↑13 * (up_D 0 0 0 + up_D 1 1 0 + 3 * (3 * up_S 2 2 2 + 2 * up_F 2 2 2 + up_D 2 2 2) - 20 * (up_S 0 0 1 + up_S 1 1 1 + 3 * up_S 2 2 3) + up_V) = 13 * (up_D 0 0 0 + up_D 1 1 0 + 3 * (3 * up_S 2 2 2 + 2 * up_F 2 2 2 + up_D 2 2 2) - 20 * (up_S 0 0 1 + up_S 1 1 1 + 3 * up_S 2 2 3) + up_V)
  norm_num

end Up
end
end

-- Module Final
def Final.Facts : Prop :=
  ((-(1707.2689 : ℝ)) ≤ (Numerics.«lo_total»)) ∧
  True
section

end

-- Module Main
theorem Facts.LowT (h : _root_.Facts) : LowT.Facts := …  -- left out, as it's much like another proof
theorem Facts.LowOne (h : _root_.Facts) : LowOne.Facts :=
  ⟨h.2.2.2.2.2.2.2.2.2.2.2.2.2.2.2.2.2.1, h.2.2.2.2.2.2.2.2.2.2.2.2.2.2.2.2.2.2.1, h.2.2.2.2.2.2.2.2.2.2.2.2.2.2.2.2.2.2.2.1, h.2.2.2.2.2.2.2.2.2.2.2.2.2.2.2.2.2.2.2.2.1, h.2.2.2.2.2.2.2.2.2.2.2.2.2.2.2.2.2.2.2.2.2.1, h.2.2.2.2.2.2.2.2.2.2.2.2.2.2.2.2.2.2.2.2.2.2.1, h.2.2.2.2.2.2.2.2.2.2.2.2.2.2.2.2.2.2.2.2.2.2.2.1, h.2.2.2.2.2.2.2.2.2.2.2.2.2.2.2.2.2.2.2.2.2.2.2.2.1, h.2.2.2.2.2.2.2.2.2.2.2.2.2.2.2.2.2.2.2.2.2.2.2.2.2.1, h.2.2.2.2.2.2.2.2.2.2.2.2.2.2.2.2.2.2.2.2.2.2.2.2.2.2.1, h.2.2.2.2.2.2.2.2.2.2.2.2.2.2.2.2.2.2.2.2.2.2.2.2.2.2.2.1, h.2.2.2.2.2.2.2.2.2.2.2.2.2.2.2.2.2.2.2.2.2.2.2.2.2.2.2.2.1, h.2.2.2.2.2.2.2.2.2.2.2.2.2.2.2.2.2.2.2.2.2.2.2.2.2.2.2.2.2.1, h.2.2.2.2.2.2.2.2.2.2.2.2.2.2.2.2.2.2.2.2.2.2.2.2.2.2.2.2.2.2.1, h.2.2.2.2.2.2.2.2.2.2.2.2.2.2.2.2.2.2.2.2.2.2.2.2.2.2.2.2.2.2.2.1, h.2.2.2.2.2.2.2.2.2.2.2.2.2.2.2.2.2.2.2.2.2.2.2.2.2.2.2.2.2.2.2.2.1, trivial⟩
theorem Facts.LowGau (h : _root_.Facts) : LowGau.Facts :=
  ⟨h.2.2.2.2.2.2.2.2.2.2.2.2.2.2.2.2.2.2.2.2.2.2.2.2.2.2.2.2.2.2.2.2.2.1, h.2.2.2.2.2.2.2.2.2.2.2.2.2.2.2.2.2.2.2.2.2.2.2.2.2.2.2.2.2.2.2.2.2.2.1, h.2.2.2.2.2.2.2.2.2.2.2.2.2.2.2.2.2.2.2.2.2.2.2.2.2.2.2.2.2.2.2.2.2.2.2.1, h.2.2.2.2.2.2.2.2.2.2.2.2.2.2.2.2.2.2.2.2.2.2.2.2.2.2.2.2.2.2.2.2.2.2.2.2.1, h.2.2.2.2.2.2.2.2.2.2.2.2.2.2.2.2.2.2.2.2.2.2.2.2.2.2.2.2.2.2.2.2.2.2.2.2.2.1, trivial⟩
theorem Facts.LowDual (h : _root_.Facts) : LowDual.Facts :=
  ⟨h.2.2.2.2.2.2.2.2.2.2.2.2.2.2.2.2.2.2.2.2.2.2.2.2.2.2.2.2.2.2.2.2.2.2.2.2.2.2.1, h.2.2.2.2.2.2.2.2.2.2.2.2.2.2.2.2.2.2.2.2.2.2.2.2.2.2.2.2.2.2.2.2.2.2.2.2.2.2.2.1, h.2.2.2.2.2.2.2.2.2.2.2.2.2.2.2.2.2.2.2.2.2.2.2.2.2.2.2.2.2.2.2.2.2.2.2.2.2.2.2.2.1, h.2.2.2.2.2.2.2.2.2.2.2.2.2.2.2.2.2.2.2.2.2.2.2.2.2.2.2.2.2.2.2.2.2.2.2.2.2.2.2.2.2.1, trivial⟩
theorem Facts.LowPair (h : _root_.Facts) : LowPair.Facts :=
  ⟨h.2.2.2.2.2.2.2.2.2.2.2.2.2.2.2.2.2.2.2.2.2.2.2.2.2.2.2.2.2.2.2.2.2.2.2.2.2.2.2.2.2.2.1, h.2.2.2.2.2.2.2.2.2.2.2.2.2.2.2.2.2.2.2.2.2.2.2.2.2.2.2.2.2.2.2.2.2.2.2.2.2.2.2.2.2.2.2.1, h.2.2.2.2.2.2.2.2.2.2.2.2.2.2.2.2.2.2.2.2.2.2.2.2.2.2.2.2.2.2.2.2.2.2.2.2.2.2.2.2.2.2.2.2.1, h.2.2.2.2.2.2.2.2.2.2.2.2.2.2.2.2.2.2.2.2.2.2.2.2.2.2.2.2.2.2.2.2.2.2.2.2.2.2.2.2.2.2.2.2.2.1, h.2.2.2.2.2.2.2.2.2.2.2.2.2.2.2.2.2.2.2.2.2.2.2.2.2.2.2.2.2.2.2.2.2.2.2.2.2.2.2.2.2.2.2.2.2.2.1, h.2.2.2.2.2.2.2.2.2.2.2.2.2.2.2.2.2.2.2.2.2.2.2.2.2.2.2.2.2.2.2.2.2.2.2.2.2.2.2.2.2.2.2.2.2.2.2.1, h.2.2.2.2.2.2.2.2.2.2.2.2.2.2.2.2.2.2.2.2.2.2.2.2.2.2.2.2.2.2.2.2.2.2.2.2.2.2.2.2.2.2.2.2.2.2.2.2.1, h.2.2.2.2.2.2.2.2.2.2.2.2.2.2.2.2.2.2.2.2.2.2.2.2.2.2.2.2.2.2.2.2.2.2.2.2.2.2.2.2.2.2.2.2.2.2.2.2.2.1, h.2.2.2.2.2.2.2.2.2.2.2.2.2.2.2.2.2.2.2.2.2.2.2.2.2.2.2.2.2.2.2.2.2.2.2.2.2.2.2.2.2.2.2.2.2.2.2.2.2.2.1, h.2.2.2.2.2.2.2.2.2.2.2.2.2.2.2.2.2.2.2.2.2.2.2.2.2.2.2.2.2.2.2.2.2.2.2.2.2.2.2.2.2.2.2.2.2.2.2.2.2.2.2.1, h.2.2.2.2.2.2.2.2.2.2.2.2.2.2.2.2.2.2.2.2.2.2.2.2.2.2.2.2.2.2.2.2.2.2.2.2.2.2.2.2.2.2.2.2.2.2.2.2.2.2.2.2.1, h.2.2.2.2.2.2.2.2.2.2.2.2.2.2.2.2.2.2.2.2.2.2.2.2.2.2.2.2.2.2.2.2.2.2.2.2.2.2.2.2.2.2.2.2.2.2.2.2.2.2.2.2.2.1, h.2.2.2.2.2.2.2.2.2.2.2.2.2.2.2.2.2.2.2.2.2.2.2.2.2.2.2.2.2.2.2.2.2.2.2.2.2.2.2.2.2.2.2.2.2.2.2.2.2.2.2.2.2.2.1, h.2.2.2.2.2.2.2.2.2.2.2.2.2.2.2.2.2.2.2.2.2.2.2.2.2.2.2.2.2.2.2.2.2.2.2.2.2.2.2.2.2.2.2.2.2.2.2.2.2.2.2.2.2.2.2.1, h.2.2.2.2.2.2.2.2.2.2.2.2.2.2.2.2.2.2.2.2.2.2.2.2.2.2.2.2.2.2.2.2.2.2.2.2.2.2.2.2.2.2.2.2.2.2.2.2.2.2.2.2.2.2.2.2.1, trivial⟩
theorem Facts.LowSum (h : _root_.Facts) : LowSum.Facts :=
  ⟨h.2.2.2.2.2.2.2.2.2.2.2.2.2.2.2.2.2.2.2.2.2.2.2.2.2.2.2.2.2.2.2.2.2.2.2.2.2.2.2.2.2.2.2.2.2.2.2.2.2.2.2.2.2.2.2.2.2.1, trivial⟩
theorem Facts.Upper (h : _root_.Facts) : Upper.Facts :=
  ⟨h.2.2.2.2.2.2.2.2.2.2.2.2.2.2.2.2.2.2.2.2.2.2.2.2.2.2.2.2.2.2.2.2.2.2.2.2.2.2.2.2.2.2.2.2.2.2.2.2.2.2.2.2.2.2.2.2.2.2.1, h.2.2.2.2.2.2.2.2.2.2.2.2.2.2.2.2.2.2.2.2.2.2.2.2.2.2.2.2.2.2.2.2.2.2.2.2.2.2.2.2.2.2.2.2.2.2.2.2.2.2.2.2.2.2.2.2.2.2.2.1, h.2.2.2.2.2.2.2.2.2.2.2.2.2.2.2.2.2.2.2.2.2.2.2.2.2.2.2.2.2.2.2.2.2.2.2.2.2.2.2.2.2.2.2.2.2.2.2.2.2.2.2.2.2.2.2.2.2.2.2.2.1, h.2.2.2.2.2.2.2.2.2.2.2.2.2.2.2.2.2.2.2.2.2.2.2.2.2.2.2.2.2.2.2.2.2.2.2.2.2.2.2.2.2.2.2.2.2.2.2.2.2.2.2.2.2.2.2.2.2.2.2.2.2.1, h.2.2.2.2.2.2.2.2.2.2.2.2.2.2.2.2.2.2.2.2.2.2.2.2.2.2.2.2.2.2.2.2.2.2.2.2.2.2.2.2.2.2.2.2.2.2.2.2.2.2.2.2.2.2.2.2.2.2.2.2.2.2.1, trivial⟩
theorem Facts.Final (h : _root_.Facts) : Final.Facts :=
  ⟨h.2.2.2.2.2.2.2.2.2.2.2.2.2.2.2.2.2.2.2.2.2.2.2.2.2.2.2.2.2.2.2.2.2.2.2.2.2.2.2.2.2.2.2.2.2.2.2.2.2.2.2.2.2.2.2.2.2.2.2.2.2.2.2.1, trivial⟩
section
theorem main : Facts → Claim (-1707.2689) ∧ ¬Claim (-1669.43869) := fun h =>
  ⟨h.Final.1.trans (Low.lower h.LowT h.LowOne h.LowDual h.LowGau h.LowPair h.LowSum), fun c => absurd (Up.upper h.Upper) (not_lt.2 c)⟩
end
```
